# A layer of dipolar bosons: a lower bound proved in Lean

## Problem

I want a rigorous lower bound on the ground-state energy per particle of bosons in a plane whose dipoles all point out of it, as for polar molecules in a flat trap, or excitons in a bilayer. In units in which ħ, the mass and the density are 1, the Hamiltonian is H = −Σᵢ Δᵢ/2 + Σ 8/|xᵢ − xⱼ|³, summed over the pairs. At this strength the bosons form a strongly correlated superfluid. There are n² of them in a square of side n with hard walls, in the limit of large n. The known value, from my own diffusion Monte Carlo calculation, is 48.6.

## Result

The exact value is at least 45.6897. That is below the reference value by 6% of that value's size.

## The claim in Lean 4

```lean
import Mathlib

open MeasureTheory

abbrev Space := EuclideanSpace ℝ (Fin 2)

/-- The dipolar length times the square root of the density. -/
noncomputable def strength : ℝ := 8

/-- The energy of two dipoles that are `r` apart. -/
noncomputable def pair (r : ℝ) : ℝ := strength / r ^ 3

/-- The potential energy of particles at `x`. -/
noncomputable def potential {N : ℕ} (x : Fin N → Space) : ℝ :=
  ∑ i, ∑ j ∈ Finset.Iio i, pair ‖x i - x j‖

/-- `ψ` is a normalised state of `N` bosons, with a finite potential energy. -/
def IsState (N : ℕ) (ψ : (Fin N → Space) → ℝ) : Prop :=
  ContDiff ℝ (⊤ : ℕ∞) ψ ∧ HasCompactSupport ψ ∧
    (∀ i j : Fin N, ∀ x, ψ (x ∘ Equiv.swap i j) = ψ x) ∧ (∫ x, ψ x ^ 2) = 1 ∧
    Integrable fun x => potential x * ψ x ^ 2

noncomputable def kinetic {N : ℕ} (ψ : (Fin N → Space) → ℝ) : ℝ :=
  1 / 2 * ∫ x, ∑ i, ∑ k, fderiv ℝ ψ x (Pi.single i (EuclideanSpace.single k 1)) ^ 2

/-- The mean energy of `ψ`, if particles at `x` have the potential energy `V x`. -/
noncomputable def energy {N : ℕ} (V ψ : (Fin N → Space) → ℝ) : ℝ :=
  kinetic ψ + ∫ x, V x * ψ x ^ 2

/-- The arrangements of `N` particles that lie in a box with the given sides. -/
def box (N : ℕ) (side : Space) : Set (Fin N → Space) :=
  {x | ∀ i k, x i k ∈ Set.Icc 0 (side k)}

/-- At every large enough size, every state's energy per particle is at least `bound`. -/
def Claim (bound : ℝ) : Prop :=
  ∀ᶠ n : ℕ in Filter.atTop, ∀ ψ, IsState (n ^ 2) ψ →
    Function.support ψ ⊆ box (n ^ 2) !₂[n, n] →
    n ^ 2 * bound ≤ energy potential ψ
```

## Numerical facts

These assertions were checked in ball arithmetic. The proof assumes them, as the proposition `Facts` about exact real numbers, with their definitions in the namespace `Numerics`. A body of `...` stands for an array in the certificate.

```python
# The certificate for a lower bound on the energy of dipolar bosons in a plane. solver/README.md explains it.
bits = 128
cpl = real(8)
goal = real(45.6897)

def ints(i: Nat) -> Nat: ...
def reals(i: Nat) -> Real: ...
nd = ints(0)  # marks per particle
nid = ints(1)  # identities among the marks
nw = ints(2)
smax = ints(3)
dg = ints(4)
kr = ints(5)
km = ints(6)
dy = ints(7)
dr = ints(8)
nk = ints(9)
deg = ints(10)
ntau = ints(11)
jend = ints(12)  # the last step of the sum rule
nv = ints(13)
rmax = reals(0)  # where the Voronoi cells are cut off
vsc = reals(1)
kin = reals(2)  # the share of the kinetic energy that the local inequality uses
enth = reals(3)
press = reals(4)
decay = reals(6)
kmid = reals(7)
omeg = reals(8)
def spin(p: Nat) -> Nat: ...
def perp(p: Nat) -> Nat: ...
def mate(p: Nat) -> Nat: ...
def turn(p: Nat) -> Real: ...
def zmax(p: Nat) -> Real: ...
def gmax(p: Nat) -> Real: ...
def umid(p: Nat) -> Real: ...
def uc(p: Nat) -> Real: ...
def wc(p: Nat, i: Nat) -> Real: ...
# These coefficients are each stored as a sum of three floats.
def gcs(w: Nat, p: Nat, i: Nat, j: Nat, c: Nat) -> Real: ...
def kcs(k: Nat, p: Nat, q: Nat, m: Nat, i: Nat, c: Nat) -> Real: ...
def ycs(i: Nat, j: Nat, c: Nat) -> Real: ...
def rcs(p: Nat, i: Nat, c: Nat) -> Real: ...
def idx(n: Nat, k: Nat) -> Nat: ...
def lamb(n: Nat, k: Nat) -> Real: ...
def wks(f: Nat, m: Nat, c: Nat) -> Real: ...
@table(2, nd, dg + 1, dg + 1)
def gc(w: Nat, p: Nat, i: Nat, j: Nat) -> Real:
    return sum(gcs(w, p, i, j, c) for c in range(3))
@table(2, nd, nd, km + 1, kr + 1)
def kc(k: Nat, p: Nat, q: Nat, m: Nat, i: Nat) -> Real:
    return sum(kcs(k, p, q, m, i, c) for c in range(3))
@table(dy + 1, dy + 1)
def yc(i: Nat, j: Nat) -> Real:
    return sum(ycs(i, j, c) for c in range(3))
@table(2 * nd + 1, dr + 1)
def rc(p: Nat, i: Nat) -> Real:
    return sum(rcs(p, i, c) for c in range(3))
@table(5 * jend + 5, nk + 1)
def wk(f: Nat, m: Nat) -> Real:
    return sum(wks(f, m, c) for c in range(3))

assert 0 < rmax and 0 < vsc and 0 < kin and 0 <= press and dr + 1 <= ntau and 2 < nd and 0 < decay and 0 < kmid and 0 < omeg and 0 < cpl  # signs
assert spin(0) == 1 and spin(1) == 1 and perp(0) == 0 and perp(1) == 1 and spin(2) == 0 and perp(2) == 0  # vel
assert uc(2) == 1 and all(wc(2, i) == 0 for i in range(nw))  # one
assert all(spin(p) <= smax and mate(p) < nd and mate(mate(p)) == p and spin(mate(p)) == spin(p) and turn(mate(p)) == -turn(p)
           and uc(mate(p)) == uc(p) and all(wc(mate(p), i) == wc(p, i) for i in range(nw)) and (2 <= p or mate(p) < 2) for p in range(nd))  # mate
assert all(2 <= p and spin(p) == 0 and perp(p) == 0 and turn(p) == 0 or perp(p) == 0 and perp(mate(p)) == 1 and turn(p) == 1
           or perp(p) == 1 and perp(mate(p)) == 0 and turn(p) == -1 for p in range(nd))  # kinds
assert all(spin(idx(n, 2)) == spin(idx(n, 0)) + spin(idx(n, 1)) and lamb(n, 0) + lamb(n, 1) + lamb(n, 2) == 0
           and all(idx(n, k) < nd and perp(idx(n, k)) == 0 and (2 <= idx(n, k) or lamb(n, k) == 0) for k in range(3)) for n in range(nid))  # ids
assert dr <= deg and 2 * nw + smax + 1 <= deg and kr + km + 2 <= deg and dg + smax + 6 <= deg and dy + 1 <= deg  # deg

# The functions that make up the certificate.
@table(nd)
def eps(p: Nat) -> Real:
    return 1 if perp(p) == 0 else -1
def ufun(p: Nat, r: Real) -> Real:
    return uc(p) / (2 * pi) + sum(wc(p, i) * r ** (2 * i + spin(p) + 2) / (2 * i + spin(p) + 2) for i in range(nw))
def gco(w: Nat, p: Nat, i: Nat, j: Nat) -> Real:
    return gc(w, p, i, j) if 2 <= p and (j + w + perp(p)) % 2 == 0 else 0
def gfun(w: Nat, p: Nat, a: Real, t: Real) -> Real:
    return (rmax ** 2 - (a ** 2 + t ** 2)) * sum(gco(w, p, i, j) * (a ** i * t ** j) for i in range(dg + 1) for j in range(dg + 1 - i))
def gda(w: Nat, p: Nat, a: Real, t: Real) -> Real:
    return sum(gco(w, p, i, j) * (((rmax ** 2 - (a ** 2 + t ** 2)) * i * a ** (i - 1) - 2 * a * a ** i) * t ** j) for i in range(dg + 1) for j in range(dg + 1 - i))
def gint(w: Nat, p: Nat, a: Real, t: Real) -> Real:
    return sum(gco(w, p, i, j) * (a ** i * ((rmax ** 2 - a ** 2) * (t ** (j + 1) / (j + 1)) - t ** (j + 3) / (j + 3))) for i in range(dg + 1) for j in range(dg + 1 - i))
def pint(w: Nat, p: Nat, a: Real, t: Real) -> Real:
    return sum(choose(spin(p), k) * cos((real(k) - perp(p)) * (pi / 2)) * sum(
        wc(p, i) * choose(i, j) * (-1) ** w * a ** (2 * (i - j) + (spin(p) - k) + (1 - w)) * (t ** (2 * j + k + w + 1) / (2 * j + k + w + 1))
        for i in range(nw) for j in range(i + 1)) for k in range(spin(p) + 1))
def kpol(k: Nat, p: Nat, q: Nat, m: Nat, r: Real) -> Real:
    return sum(kc(k, p, q, m, i) * (r - rmax) ** i for i in range(kr + 1))
def Kf(r: Real, e: Real, k: Nat, p: Nat, q: Nat) -> Real:
    return sum(kpol(k, p, q, m, r) * (sin(m * e) if perp(p) == perp(q) else cos(m * e)) for m in range(km + 1))
def Kfr(r: Real, e: Real, k: Nat, p: Nat, q: Nat) -> Real:
    return sum(sum(kc(k, p, q, m, i) * (i * (r - rmax) ** (i - 1)) for i in range(kr + 1)) * (sin(m * e) if perp(p) == perp(q) else cos(m * e)) for m in range(km + 1))
def Kfd(r: Real, e: Real, k: Nat, p: Nat, q: Nat) -> Real:
    return sum(kpol(k, p, q, m, r) * (m * (cos(m * e) if perp(p) == perp(q) else -sin(m * e))) for m in range(km + 1))
def Yf(a: Real, t: Real) -> Real:
    return sum(yc(i, j) * (a ** i * t ** j) for i in range(dy + 1) for j in range(dy + 1 - i))
# For p = nd the short-range potential. Before and after it, the multipliers of the marks' bounds in triangles and on rays.
def Bf(p: Nat, a: Real) -> Real:
    return sum(rc(p, i) * (2 * a / rmax - 1) ** i for i in range(dr + 1))

# The matrices of the quadratic forms. r is the circumradius, and e the angle between an edge and the ray to the circumcentre.
def idm(n: Nat, k: Nat, a: Nat, b: Nat, s: Real, r: Real, p: Nat, q: Nat) -> Real:
    return (lamb(n, k) * ufun(idx(n, k), r) if p == a and q == b else 0) + (s * turn(a) * turn(b) * lamb(n, k) * ufun(idx(n, k), r) if p == mate(a) and q == mate(b) else 0)
def shareM(r: Real, p: Nat, q: Nat) -> Real:
    return ((kin * vsc ** 2 / (4 * pi) if p == 0 and q == 0 else 0) + (kin * vsc ** 2 / (4 * pi) if p == 1 and q == 1 else 0) + (press * (r ** 2 / 2) - enth / (2 * pi) if p == 2 and q == 2 else 0)
            + sum(idm(n, 0, idx(n, 1), idx(n, 2), 1, r, p, q) + idm(n, 1, idx(n, 0), idx(n, 2), 1, r, p, q) + idm(n, 2, idx(n, 0), idx(n, 1), -1, r, p, q) for n in range(nid)))
def gone(c: Nat, p: Nat, r: Real, e: Real, y: Real, z: Real) -> Real:
    return (y / 2 * gfun(0, p, r * cos(e), r * sin(e)) + y * (r * cos(e)) / 4 * gda(0, p, r * cos(e), r * sin(e)) + spin(p) * z / 4 * gfun(1, p, r * cos(e), r * sin(e)) if c == 2 else
            y * (r * cos(e) * (vsc * cos(e) if c == 0 else vsc * sin(e) if c == 1 else 0 if c == 3 else -1 / 4) * gfun(0, p, r * cos(e), r * sin(e))
                 + (r * sin(e) / 4 if c == 4 else r * cos(e) * (-vsc * sin(e) if c == 0 else vsc * cos(e) if c == 1 else -1 / 4)) * gfun(1, p, r * cos(e), r * sin(e))))
def glin(c: Nat, r: Real, e: Real, p: Nat) -> Real:
    return gone(c, p, r, e, cos(spin(p) * e), sin(spin(p) * e)) - turn(p) * gone(c, mate(p), r, e, -sin(spin(p) * e), cos(spin(p) * e))
def ray0(r: Real, e: Real, p: Nat, q: Nat) -> Real:
    return (cos(e) * shareM(r, p, q) + r * (glin(2, r, e, p) if q == 2 else 0) + (Bf(nd + 1 + p, r * cos(e)) if p == q else 0) - r * sin(e) * Kfr(r, e, 0, p, q)
            - cos(e) * (Kfd(r, e, 0, p, q) - spin(p) * turn(p) * Kf(r, e, 0, mate(p), q) - spin(q) * turn(q) * Kf(r, e, 0, p, mate(q))))
def ray1(r: Real, e: Real, p: Nat, q: Nat) -> Real:
    return (r * (glin(0, r, e, p) if q == 0 else 0) + r * (glin(1, r, e, p) if q == 1 else 0) - r * sin(e) * (Kfr(r, e, 1, p, q) * eps(q))
            - cos(e) * (Kfd(r, e, 1, p, q) * eps(q) - spin(p) * turn(p) * (Kf(r, e, 1, mate(p), q) * eps(q)) + spin(q) * turn(q) * (Kf(r, e, 1, p, mate(q)) * eps(mate(q)))))
def sideM(r: Real, e: Real, k: Nat, p: Nat, q: Nat) -> Real:
    return (Kf(r, e, 0, p, q) + (glin(3, r, e, p) if q == 2 else 0) + (Bf(p, r * cos(e)) if p == q else 0)
            + ((Yf(r * cos(e), r * sin(e)) + Bf(nd, r * cos(e)) - 3 * sum(Bf(l, r * cos(e)) * zmax(l) ** 2 for l in range(nd))) / 2 if p == 2 and q == 2 else 0) if k == 0
            else Kf(r, e, 1, p, q) if k == 1 else (Bf(p, r * cos(e)) if p == q else 0) if k == 2 else glin(4, r, e, p) if q == 2 else 0)
def rayM(r: Real, e: Real, p: Nat, q: Nat) -> Real:
    return (ray0(r, e, p, q) if q < nd else ray1(r, e, p, q - nd)) if p < nd else ray1(r, -e, p - nd, q) if q < nd else ray0(r, -e, p - nd, q - nd)
def topM(e: Real, p: Nat, q: Nat) -> Real:
    return ((sideM(rmax, e, 0, p, q) if q < nd else sideM(rmax, e, 1, p, q - nd) * eps(q - nd)) if p < nd
            else eps(p - nd) * sideM(rmax, e, 1, p - nd, q) if q < nd else eps(p - nd) * (sideM(rmax, e, 0, p - nd, q - nd) * eps(q - nd)))
# Each particle has its own copy of the constant mark, and any multiple of their squared difference may be added.
big = real(1000000000000)
def pen(p: Nat, q: Nat) -> Real:
    return (big if p == 2 else -big if p == nd + 2 else 0) * (1 if q == 2 else -1 if q == nd + 2 else 0)
def rho(x: Real) -> Real:
    return rmax * (1 - cos(x)) / 2

# Every inequality is about trigonometric polynomials, which their values at these nodes determine.
def node(n: Nat, k: Nat) -> Real:
    return 2 * pi * k / (2 * n + 1)
def wave(n: Nat, p: Nat, m: Nat, c: Nat, x: Real) -> Real:
    return (1 if m == 0 else 2) * real(m) ** p * cos(m * x + p * pi / 2 + c * pi / 2) / (2 * n + 1)
def ker(n: Nat, p: Nat, k: Nat, x: Real) -> Real:
    return sum((1 if m == 0 else 2) * real(m) ** p * cos(m * (x - node(n, k)) + p * pi / 2) for m in range(n + 1)) / (2 * n + 1)

# 1. The long-range part, which is switched on in steps. After step j the Hamiltonian is mass(j + 1) times T + the potential vg(j, .).
# Weights 5 j to 5 j + 4 are those of the moments m3, m2, m1, m1 and m0 of the density response.
def fmom(m: Nat) -> Real:
    return 2 * pi * factorial(m + 1) / decay ** (m + 2)
def moment(f: Nat, n: Nat) -> Real:
    return sum(wk(f, m) * fmom(m + n) for m in range(nk + 1))
def mass(j: Nat) -> Real: ...
def vgs(j: Nat, n: Nat, c: Nat) -> Real: ...
def vg(j: Nat, n: Nat) -> Real:
    return (cpl if n == 0 else 0) if j == jend else sum(vgs(j, n, c) for c in range(3))
def gain(j: Nat) -> Real:
    return (2 * pi) ** 2 * wk(5 * j + 4, 0) - moment(5 * j + 4, 0) - moment(5 * j, 6) / 8 - (moment(5 * j + 2, 2) - 2 * moment(5 * j + 3, 2)) / 2
assert all(0 < mass(j) and 0 < vg(j, 0) and 0 < wk(5 * j + 4, 0) and moment(5 * j, 4) <= 1 / 5 and 1 / mass(j + 1) * mass(j) < 1 - 3 / 2 * moment(5 * j, 4) and 0 < mass(j + 1) for j in range(jend + 1))  # steps
assert mass(0) == kin and mass(jend + 1) == 1 and goal < show(enth - press + sum(mass(j + 1) * gain(j) for j in range(jend + 1)))  # bound
def kval(f: Nat, x: Real) -> Real:
    return sum(wk(f, m) * ((kmid * ((1 - cos(x)) / 2)) ** m * ((1 + cos(x)) / 2) ** (nk - m)) for m in range(nk + 1))
def coneF(k: Nat, p: Nat, q: Nat, x: Real, y: Real) -> Real:
    return omeg ** 2 * (k % 2 + 1) * kval(5 * (k // 2) + k % 2, x) if p + q == 0 else omeg * kval(5 * (k // 2) + (2 * (k % 2) + 1), x) if p + q == 1 else kval(5 * (k // 2) + (2 * (k % 2) + 2), x)

def conesize(i: Nat) -> Nat: ...
def conexs(k: Nat, i: Nat) -> Real: ...
def coneys(j: Nat) -> Real: ...
def coneP(k: Nat, p: Nat, q: Nat, i: Nat, r: Nat) -> Nat: ...
def coneO(k: Nat, p: Nat, q: Nat, o: Nat, i: Nat, r: Nat) -> Nat:
    return coneP(k, p, q, i, r)
conenx = conesize(0)
coneny = conesize(1)
conecx = conesize(2)
conecy = conesize(3)
conesx = conesize(4)
conesy = conesize(5)
assert 0 < conecx and 0 < conecy and 0 < conesx and 0 < conesy  # conepos
def coneX(k: Nat, i: Nat) -> Real:
    return pi * conexs(k, i)
def coneY(j: Nat) -> Real:
    return pi * coneys(j)
@table(2 * jend + 2, 2, 2, 2 * conenx + 1, 2 * coneny + 1)
def coneS(k: Nat, p: Nat, q: Nat, m: Nat, l: Nat) -> Real:
    return coneF(k, p, q, node(conenx, m), node(coneny, l))
@table(conenx + 1, 2, 2 * conenx + 1)
def coneCX(m: Nat, c: Nat, n: Nat) -> Real:
    return cos(m * node(conenx, n) + c * pi / 2)
@table(2 * jend + 2, 2, 2, 2 * coneny + 1, conenx + 1, 2)
def coneCo(k: Nat, p: Nat, q: Nat, l: Nat, m: Nat, c: Nat) -> Real:
    return sum(coneS(k, p, q, n, l) * coneCX(m, c, n) for n in range(2 * conenx + 1))
@table(1, conecx, conesize(6), conenx + 1, 2)
def coneKX(k: Nat, i: Nat, r: Nat, m: Nat, c: Nat) -> Real:
    return wave(conenx, r, m, c, coneX(k, i))
@table(conecy, conesize(6), 2 * coneny + 1)
def coneKY(j: Nat, s: Nat, l: Nat) -> Real:
    return ker(coneny, s, l, coneY(j))
@table(2 * jend + 2, 2, 2, conecx, conesize(6), 2 * coneny + 1)
def coneRow(k: Nat, p: Nat, q: Nat, i: Nat, r: Nat, l: Nat) -> Real:
    return sum(coneCo(k, p, q, l, m, c) * coneKX(0, i, r, m, c) for m in range(conenx + 1) for c in range(2))
@table(2 * jend + 2, 2, 2)
def coneAbs(k: Nat, p: Nat, q: Nat) -> Real:
    return sum(abs(coneS(k, p, q, m, l)) for l in range(2 * coneny + 1) for m in range(2 * conenx + 1))
@table(conecy, conesize(6))
def coneSY(j: Nat, s: Nat) -> Real:
    return (coneY(j + 1) - coneY(j)) ** s / factorial(s)
@table(1, conecx, conesize(6))
def coneSX(k: Nat, i: Nat, r: Nat) -> Real:
    return (coneX(k, i + 1) - coneX(k, i)) ** r / factorial(r)
def coneB(k: Nat, p: Nat, q: Nat, i: Nat, j: Nat, o: Nat) -> Real:
    u = o if o < 3 else 0
    v = o - 2
    n = coneO(k, p, q, o, i, 0)
    return sum((sum(abs(sum(coneRow(k, p, q, i, u + r, l) * coneKY(j, v + s, l) for l in range(2 * coneny + 1))) * coneSY(j, s) for s in range(coneO(k, p, q, o, i, r + 1)))
                + sum(abs(coneRow(k, p, q, i, u + r, l)) for l in range(2 * coneny + 1)) * (2 * real(coneny) ** (v + coneO(k, p, q, o, i, r + 1))) * coneSY(j, coneO(k, p, q, o, i, r + 1))) * coneSX(0, i, r) for r in range(n)
               ) + coneAbs(k, p, q) * (2 * real(conenx) ** (u + n)) * (2 * real(coneny) ** v) * coneSX(0, i, n)
@table(1, conecx, conesx + 1, conenx + 1, 2)
def coneFX(k: Nat, i: Nat, a: Nat, m: Nat, c: Nat) -> Real:
    return wave(conenx, 0, m, c, coneX(k, i) + a * ((coneX(k, i + 1) - coneX(k, i)) / conesx))
@table(2 * jend + 2, 2, 2, conecx, conesx + 1, 2 * coneny + 1)
def coneFine(k: Nat, p: Nat, q: Nat, i: Nat, a: Nat, l: Nat) -> Real:
    return sum(coneCo(k, p, q, l, m, c) * coneFX(0, i, a, m, c) for m in range(conenx + 1) for c in range(2))
@table(1, conecx, conesx + 1)
def coneHX(k: Nat, i: Nat, t: Nat) -> Real:
    return (t * ((coneX(k, i + 1) - coneX(k, i)) / conesx)) ** 2 / 8
@table(conecy, conesy + 1)
def coneHY(j: Nat, t: Nat) -> Real:
    return (t * ((coneY(j + 1) - coneY(j)) / conesy)) ** 2 / 8
@table(conecy, conesy + 1, 2 * coneny + 1)
def coneFY(j: Nat, b: Nat, l: Nat) -> Real:
    return ker(coneny, 0, l, coneY(j) + b * ((coneY(j + 1) - coneY(j)) / conesy))
def coneAt(k: Nat, p: Nat, q: Nat, i: Nat, a: Nat, j: Nat, b: Nat) -> Real:
    return sum(coneFine(k, p, q, i, a, l) * coneFY(j, b, l) for l in range(2 * coneny + 1))
def conet(k: Nat, i: Nat, j: Nat, c: Nat) -> Nat: ...
@table(2 * jend + 2, 2, 2, conecx, conecy, 2)
def coneB2(k: Nat, p: Nat, q: Nat, i: Nat, j: Nat, c: Nat) -> Real:
    return coneB(k, p, q, i, j, 2 + 2 * c)
@table(2 * jend + 2, conecx, conecy, 2, 2)
def coneRS(k: Nat, i: Nat, j: Nat, c: Nat, p: Nat) -> Real:
    return sum((coneB2(k, p, q, i, j, c) + coneB2(k, q, p, i, j, c)) / 2 for q in range(2))
assert all(conesx % conet(k, i, j, 0) == 0 and conesy % conet(k, i, j, 1) == 0 and all(
    psd(2, lambda p, q: coneAt(k, p, q, i, a * conet(k, i, j, 0), j, b * conet(k, i, j, 1)) - (coneHX(0, i, conet(k, i, j, 0)) * coneRS(k, i, j, 0, p) + coneHY(j, conet(k, i, j, 1)) * coneRS(k, i, j, 1, p) if p == q else 0) + 0)
    for a in range(conesx // conet(k, i, j, 0) + 1) for b in range(conesy // conet(k, i, j, 1) + 1)) for k in range(2 * jend + 2) for i in range(conecx) for j in range(conecy))  # conegrid

assert nk <= conenx and conexs(0, 0) == 0 and conexs(0, conecx) == 1 and coneys(0) == 0 and coneys(conecy) == 0  # cone

def leg(n: Nat, m: Nat, u: Real, a: Real, b: Real) -> Real:
    return a if n == 0 else leg(n - 1, m + 1, u, b, u ** 2 * ((2 * m + 5) * b - (m + 2) * a) / (m + 3))
def zsum(f: Nat, n: Nat, j: Nat, u: Real) -> Real:
    return sum(wk(f, m) * fmom(m + n) * leg(m + j, 0, u, 1, (3 * u ** 2 - 1) / 2) for m in range(nk + 1))
# The pair inequalities at distance decay * tan(x), with u = cos(x) and s = sin(x). Those with c = 1 are for short distances.
def rest(j: Nat, c: Nat, u: Real, s: Real) -> Real:
    a = u ** 2 * (moment(5 * j, 2) - u ** 3 * zsum(5 * j, 2, 2, u)) / decay ** 2
    b = ((u * s) ** 2 / 2 * moment(5 * j, 2) + u ** 7 * (zsum(5 * j, 2, 2, u) - 2 * zsum(5 * j, 2, 1, u) + zsum(5 * j, 2, 0, u))) / decay ** 2
    return vg(j, 0) / 2 * (s ** 4 - 15 * b + 3 * s ** 2 * a if c == 0 else 1 - 15 / 4 * moment(5 * j, 4)) + (s ** 4 if c == 0 else 1) * s ** 3 * (
        sum(vg(j, n + 1) / 2 * (u / decay) ** n * (1 - (n + 3) * (n + 5) * b + (n + 3) * a) for n in range(nv)) - decay ** 3 * zsum(5 * j + 4, 0, 0, u))
cflux = sum(zmax(q) * gmax(q) for q in range(nd))
def Bh(p: Nat, u: Real, s: Real) -> Real:
    return sum(rc(p, i) * ((decay * s / rmax - u) ** i * u ** (ntau - 1 - i)) for i in range(dr + 1))
def short(u: Real, s: Real) -> Real:
    return 2 * (decay * s) ** 2 * (decay * s / 2 * Bh(nd, u, s) + 2 * rmax * u * sum(Bh(nd + 1 + l, u, s) * zmax(l) ** 2 for l in range(nd)) + cflux * (u - decay * s / 2 / rmax) ** ntau)
# What step 0 leaves is positive (j = 0) and above the short-range potential (j = 1). What each later step leaves is above the previous potential.
def pairG(j: Nat, c: Nat, u: Real, s: Real) -> Real:
    return (rest(0, c, u, s) if j == 0 else mass(1) * u ** (ntau + 2) * rest(0, c, u, s) - (s ** 4 if c == 0 else 1) * short(u, s) if j == 1
            else mass(j) * rest(j - 1, c, u, s) - (s ** 4 if c == 0 else 1) * mass(j - 1) * (vg(j - 2, 0) / 2 + s ** 3 * sum(vg(j - 2, n + 1) / 2 * (u / decay) ** n for n in range(nv))))
def pairF(k: Nat, p: Nat, q: Nat, x: Real, y: Real) -> Real:
    return pairG(k // 2, k % 2, cos(x), sin(x))

def pairsize(i: Nat) -> Nat: ...
def pairxs(k: Nat, i: Nat) -> Real: ...
def pairys(j: Nat) -> Real: ...
def pairP(k: Nat, p: Nat, q: Nat, i: Nat, r: Nat) -> Nat: ...
def pairO(k: Nat, p: Nat, q: Nat, o: Nat, i: Nat, r: Nat) -> Nat:
    return pairP(k, p, q, i, r)
pairnx = pairsize(0)
pairny = pairsize(1)
paircx = pairsize(2)
paircy = pairsize(3)
pairsx = pairsize(4)
pairsy = pairsize(5)
assert 0 < paircx and 0 < paircy and 0 < pairsx and 0 < pairsy  # pairpos
def pairX(k: Nat, i: Nat) -> Real:
    return pi * pairxs(k, i)
def pairY(j: Nat) -> Real:
    return pi * pairys(j)
@table(2 * jend + 4, 1, 1, 2 * pairnx + 1, 2 * pairny + 1)
def pairS(k: Nat, p: Nat, q: Nat, m: Nat, l: Nat) -> Real:
    return pairF(k, p, q, node(pairnx, m), node(pairny, l))
@table(pairnx + 1, 2, 2 * pairnx + 1)
def pairCX(m: Nat, c: Nat, n: Nat) -> Real:
    return cos(m * node(pairnx, n) + c * pi / 2)
@table(2 * jend + 4, 1, 1, 2 * pairny + 1, pairnx + 1, 2)
def pairCo(k: Nat, p: Nat, q: Nat, l: Nat, m: Nat, c: Nat) -> Real:
    return sum(pairS(k, p, q, n, l) * pairCX(m, c, n) for n in range(2 * pairnx + 1))
@table(2 * jend + 4, paircx, pairsize(6), pairnx + 1, 2)
def pairKX(k: Nat, i: Nat, r: Nat, m: Nat, c: Nat) -> Real:
    return wave(pairnx, r, m, c, pairX(k, i))
@table(paircy, pairsize(6), 2 * pairny + 1)
def pairKY(j: Nat, s: Nat, l: Nat) -> Real:
    return ker(pairny, s, l, pairY(j))
@table(2 * jend + 4, 1, 1, paircx, pairsize(6), 2 * pairny + 1)
def pairRow(k: Nat, p: Nat, q: Nat, i: Nat, r: Nat, l: Nat) -> Real:
    return sum(pairCo(k, p, q, l, m, c) * pairKX(k, i, r, m, c) for m in range(pairnx + 1) for c in range(2))
@table(2 * jend + 4, 1, 1)
def pairAbs(k: Nat, p: Nat, q: Nat) -> Real:
    return sum(abs(pairS(k, p, q, m, l)) for l in range(2 * pairny + 1) for m in range(2 * pairnx + 1))
@table(paircy, pairsize(6))
def pairSY(j: Nat, s: Nat) -> Real:
    return (pairY(j + 1) - pairY(j)) ** s / factorial(s)
@table(2 * jend + 4, paircx, pairsize(6))
def pairSX(k: Nat, i: Nat, r: Nat) -> Real:
    return (pairX(k, i + 1) - pairX(k, i)) ** r / factorial(r)
def pairB(k: Nat, p: Nat, q: Nat, i: Nat, j: Nat, o: Nat) -> Real:
    u = o if o < 3 else 0
    v = o - 2
    n = pairO(k, p, q, o, i, 0)
    return sum((sum(abs(sum(pairRow(k, p, q, i, u + r, l) * pairKY(j, v + s, l) for l in range(2 * pairny + 1))) * pairSY(j, s) for s in range(pairO(k, p, q, o, i, r + 1)))
                + sum(abs(pairRow(k, p, q, i, u + r, l)) for l in range(2 * pairny + 1)) * (2 * real(pairny) ** (v + pairO(k, p, q, o, i, r + 1))) * pairSY(j, pairO(k, p, q, o, i, r + 1))) * pairSX(k, i, r) for r in range(n)
               ) + pairAbs(k, p, q) * (2 * real(pairnx) ** (u + n)) * (2 * real(pairny) ** v) * pairSX(k, i, n)
def pairFX(k: Nat, i: Nat, a: Nat, m: Nat, c: Nat) -> Real:
    return wave(pairnx, 0, m, c, pairX(k, i) + a * ((pairX(k, i + 1) - pairX(k, i)) / pairsx))
@table(2 * jend + 4, 1, 1, paircx, pairsx + 1, 2 * pairny + 1)
def pairFine(k: Nat, p: Nat, q: Nat, i: Nat, a: Nat, l: Nat) -> Real:
    return sum(pairCo(k, p, q, l, m, c) * pairFX(k, i, a, m, c) for m in range(pairnx + 1) for c in range(2))
@table(2 * jend + 4, paircx, pairsx + 1)
def pairHX(k: Nat, i: Nat, t: Nat) -> Real:
    return (t * ((pairX(k, i + 1) - pairX(k, i)) / pairsx)) ** 2 / 8
@table(paircy, pairsy + 1)
def pairHY(j: Nat, t: Nat) -> Real:
    return (t * ((pairY(j + 1) - pairY(j)) / pairsy)) ** 2 / 8
@table(paircy, pairsy + 1, 2 * pairny + 1)
def pairFY(j: Nat, b: Nat, l: Nat) -> Real:
    return ker(pairny, 0, l, pairY(j) + b * ((pairY(j + 1) - pairY(j)) / pairsy))
def pairAt(k: Nat, p: Nat, q: Nat, i: Nat, a: Nat, j: Nat, b: Nat) -> Real:
    return sum(pairFine(k, p, q, i, a, l) * pairFY(j, b, l) for l in range(2 * pairny + 1))
def pairt(k: Nat, i: Nat, j: Nat, c: Nat) -> Nat: ...
@table(2 * jend + 4, 1, 1, paircx, paircy, 2)
def pairB2(k: Nat, p: Nat, q: Nat, i: Nat, j: Nat, c: Nat) -> Real:
    return pairB(k, p, q, i, j, 2 + 2 * c)
@table(2 * jend + 4, paircx, paircy, 2, 1)
def pairRS(k: Nat, i: Nat, j: Nat, c: Nat, p: Nat) -> Real:
    return sum((pairB2(k, p, q, i, j, c) + pairB2(k, q, p, i, j, c)) / 2 for q in range(1))
assert all(pairsx % pairt(k, i, j, 0) == 0 and pairsy % pairt(k, i, j, 1) == 0 and all(
    psd(1, lambda p, q: pairAt(k, p, q, i, a * pairt(k, i, j, 0), j, b * pairt(k, i, j, 1)) - (pairHX(k, i, pairt(k, i, j, 0)) * pairRS(k, i, j, 0, p) + pairHY(j, pairt(k, i, j, 1)) * pairRS(k, i, j, 1, p) if p == q else 0) + 0)
    for a in range(pairsx // pairt(k, i, j, 0) + 1) for b in range(pairsy // pairt(k, i, j, 1) + 1)) for k in range(2 * jend + 4) for i in range(paircx) for j in range(paircy))  # pairgrid

assert 2 * nk + ntau + nv + 20 <= pairnx and pairys(0) == 0 and pairys(paircy) == 0 and arctan(2 * rmax / decay) <= pi * pairxs(2, paircx) and all(
    pairxs(2 * j + 1, 0) == 0 and pairxs(2 * j + 1, paircx) == pairxs(2 * j, 0) and (j == 1 or pairxs(2 * j, paircx) == 1 / 2) for j in range(jend + 2))  # pair

# 2. The marks are bounded, and the multipliers of those bounds are positive.
def markF(k: Nat, p: Nat, q: Nat, x: Real, y: Real) -> Real:
    return Bf(k // 4, rho(x)) if k % 4 == 0 else Bf(nd + 1 + k // 4, rho(x)) if k % 4 == 3 else zmax(k // 4) / (2 * pi) + (-1) ** (k % 4) * (ufun(k // 4, rho(x)) - spin(k // 4) * umid(k // 4))

def marksize(i: Nat) -> Nat: ...
def markxs(k: Nat, i: Nat) -> Real: ...
def markys(j: Nat) -> Real: ...
def markP(k: Nat, p: Nat, q: Nat, i: Nat, r: Nat) -> Nat: ...
def markO(k: Nat, p: Nat, q: Nat, o: Nat, i: Nat, r: Nat) -> Nat:
    return markP(k, p, q, i, r)
marknx = marksize(0)
markny = marksize(1)
markcx = marksize(2)
markcy = marksize(3)
marksx = marksize(4)
marksy = marksize(5)
assert 0 < markcx and 0 < markcy and 0 < marksx and 0 < marksy  # markpos
def markX(k: Nat, i: Nat) -> Real:
    return pi * markxs(k, i)
def markY(j: Nat) -> Real:
    return pi * markys(j)
@table(4 * nd, 1, 1, 2 * marknx + 1, 2 * markny + 1)
def markS(k: Nat, p: Nat, q: Nat, m: Nat, l: Nat) -> Real:
    return markF(k, p, q, node(marknx, m), node(markny, l))
@table(marknx + 1, 2, 2 * marknx + 1)
def markCX(m: Nat, c: Nat, n: Nat) -> Real:
    return cos(m * node(marknx, n) + c * pi / 2)
@table(4 * nd, 1, 1, 2 * markny + 1, marknx + 1, 2)
def markCo(k: Nat, p: Nat, q: Nat, l: Nat, m: Nat, c: Nat) -> Real:
    return sum(markS(k, p, q, n, l) * markCX(m, c, n) for n in range(2 * marknx + 1))
@table(1, markcx, marksize(6), marknx + 1, 2)
def markKX(k: Nat, i: Nat, r: Nat, m: Nat, c: Nat) -> Real:
    return wave(marknx, r, m, c, markX(k, i))
@table(markcy, marksize(6), 2 * markny + 1)
def markKY(j: Nat, s: Nat, l: Nat) -> Real:
    return ker(markny, s, l, markY(j))
@table(4 * nd, 1, 1, markcx, marksize(6), 2 * markny + 1)
def markRow(k: Nat, p: Nat, q: Nat, i: Nat, r: Nat, l: Nat) -> Real:
    return sum(markCo(k, p, q, l, m, c) * markKX(0, i, r, m, c) for m in range(marknx + 1) for c in range(2))
@table(4 * nd, 1, 1)
def markAbs(k: Nat, p: Nat, q: Nat) -> Real:
    return sum(abs(markS(k, p, q, m, l)) for l in range(2 * markny + 1) for m in range(2 * marknx + 1))
@table(markcy, marksize(6))
def markSY(j: Nat, s: Nat) -> Real:
    return (markY(j + 1) - markY(j)) ** s / factorial(s)
@table(1, markcx, marksize(6))
def markSX(k: Nat, i: Nat, r: Nat) -> Real:
    return (markX(k, i + 1) - markX(k, i)) ** r / factorial(r)
def markB(k: Nat, p: Nat, q: Nat, i: Nat, j: Nat, o: Nat) -> Real:
    u = o if o < 3 else 0
    v = o - 2
    n = markO(k, p, q, o, i, 0)
    return sum((sum(abs(sum(markRow(k, p, q, i, u + r, l) * markKY(j, v + s, l) for l in range(2 * markny + 1))) * markSY(j, s) for s in range(markO(k, p, q, o, i, r + 1)))
                + sum(abs(markRow(k, p, q, i, u + r, l)) for l in range(2 * markny + 1)) * (2 * real(markny) ** (v + markO(k, p, q, o, i, r + 1))) * markSY(j, markO(k, p, q, o, i, r + 1))) * markSX(0, i, r) for r in range(n)
               ) + markAbs(k, p, q) * (2 * real(marknx) ** (u + n)) * (2 * real(markny) ** v) * markSX(0, i, n)
@table(1, markcx, marksx + 1, marknx + 1, 2)
def markFX(k: Nat, i: Nat, a: Nat, m: Nat, c: Nat) -> Real:
    return wave(marknx, 0, m, c, markX(k, i) + a * ((markX(k, i + 1) - markX(k, i)) / marksx))
@table(4 * nd, 1, 1, markcx, marksx + 1, 2 * markny + 1)
def markFine(k: Nat, p: Nat, q: Nat, i: Nat, a: Nat, l: Nat) -> Real:
    return sum(markCo(k, p, q, l, m, c) * markFX(0, i, a, m, c) for m in range(marknx + 1) for c in range(2))
@table(1, markcx, marksx + 1)
def markHX(k: Nat, i: Nat, t: Nat) -> Real:
    return (t * ((markX(k, i + 1) - markX(k, i)) / marksx)) ** 2 / 8
@table(markcy, marksy + 1)
def markHY(j: Nat, t: Nat) -> Real:
    return (t * ((markY(j + 1) - markY(j)) / marksy)) ** 2 / 8
@table(markcy, marksy + 1, 2 * markny + 1)
def markFY(j: Nat, b: Nat, l: Nat) -> Real:
    return ker(markny, 0, l, markY(j) + b * ((markY(j + 1) - markY(j)) / marksy))
def markAt(k: Nat, p: Nat, q: Nat, i: Nat, a: Nat, j: Nat, b: Nat) -> Real:
    return sum(markFine(k, p, q, i, a, l) * markFY(j, b, l) for l in range(2 * markny + 1))
def markt(k: Nat, i: Nat, j: Nat, c: Nat) -> Nat: ...
@table(4 * nd, 1, 1, markcx, markcy, 2)
def markB2(k: Nat, p: Nat, q: Nat, i: Nat, j: Nat, c: Nat) -> Real:
    return markB(k, p, q, i, j, 2 + 2 * c)
@table(4 * nd, markcx, markcy, 2, 1)
def markRS(k: Nat, i: Nat, j: Nat, c: Nat, p: Nat) -> Real:
    return sum((markB2(k, p, q, i, j, c) + markB2(k, q, p, i, j, c)) / 2 for q in range(1))
assert all(marksx % markt(k, i, j, 0) == 0 and marksy % markt(k, i, j, 1) == 0 and all(
    psd(1, lambda p, q: markAt(k, p, q, i, a * markt(k, i, j, 0), j, b * markt(k, i, j, 1)) - (markHX(0, i, markt(k, i, j, 0)) * markRS(k, i, j, 0, p) + markHY(j, markt(k, i, j, 1)) * markRS(k, i, j, 1, p) if p == q else 0) + 0)
    for a in range(marksx // markt(k, i, j, 0) + 1) for b in range(marksy // markt(k, i, j, 1) + 1)) for k in range(4 * nd) for i in range(markcx) for j in range(markcy))  # markgrid

assert deg <= marknx and markxs(0, 0) == 0 and markxs(0, markcx) == 1 and markys(0) == 0 and markys(markcy) == 0  # mark
def speedF(k: Nat, p: Nat, q: Nat, x: Real, y: Real) -> Real:
    return gmax(k // 4) + (-1) ** (k % 2) * (rho(x) ** 2 * gfun(k // 2 % 2, k // 4, rho(x) * cos(y), rho(x) * sin(y)))

def speedsize(i: Nat) -> Nat: ...
def speedxs(k: Nat, i: Nat) -> Real: ...
def speedys(j: Nat) -> Real: ...
def speedP(k: Nat, p: Nat, q: Nat, i: Nat, r: Nat) -> Nat: ...
def speedO(k: Nat, p: Nat, q: Nat, o: Nat, i: Nat, r: Nat) -> Nat:
    return speedP(k, p, q, i, r)
speednx = speedsize(0)
speedny = speedsize(1)
speedcx = speedsize(2)
speedcy = speedsize(3)
speedsx = speedsize(4)
speedsy = speedsize(5)
assert 0 < speedcx and 0 < speedcy and 0 < speedsx and 0 < speedsy  # speedpos
def speedX(k: Nat, i: Nat) -> Real:
    return pi * speedxs(k, i)
def speedY(j: Nat) -> Real:
    return pi * speedys(j)
@table(4 * nd, 1, 1, 2 * speednx + 1, 2 * speedny + 1)
def speedS(k: Nat, p: Nat, q: Nat, m: Nat, l: Nat) -> Real:
    return speedF(k, p, q, node(speednx, m), node(speedny, l))
@table(speednx + 1, 2, 2 * speednx + 1)
def speedCX(m: Nat, c: Nat, n: Nat) -> Real:
    return cos(m * node(speednx, n) + c * pi / 2)
@table(4 * nd, 1, 1, 2 * speedny + 1, speednx + 1, 2)
def speedCo(k: Nat, p: Nat, q: Nat, l: Nat, m: Nat, c: Nat) -> Real:
    return sum(speedS(k, p, q, n, l) * speedCX(m, c, n) for n in range(2 * speednx + 1))
@table(1, speedcx, speedsize(6), speednx + 1, 2)
def speedKX(k: Nat, i: Nat, r: Nat, m: Nat, c: Nat) -> Real:
    return wave(speednx, r, m, c, speedX(k, i))
@table(speedcy, speedsize(6), 2 * speedny + 1)
def speedKY(j: Nat, s: Nat, l: Nat) -> Real:
    return ker(speedny, s, l, speedY(j))
@table(4 * nd, 1, 1, speedcx, speedsize(6), 2 * speedny + 1)
def speedRow(k: Nat, p: Nat, q: Nat, i: Nat, r: Nat, l: Nat) -> Real:
    return sum(speedCo(k, p, q, l, m, c) * speedKX(0, i, r, m, c) for m in range(speednx + 1) for c in range(2))
@table(4 * nd, 1, 1)
def speedAbs(k: Nat, p: Nat, q: Nat) -> Real:
    return sum(abs(speedS(k, p, q, m, l)) for l in range(2 * speedny + 1) for m in range(2 * speednx + 1))
@table(speedcy, speedsize(6))
def speedSY(j: Nat, s: Nat) -> Real:
    return (speedY(j + 1) - speedY(j)) ** s / factorial(s)
@table(1, speedcx, speedsize(6))
def speedSX(k: Nat, i: Nat, r: Nat) -> Real:
    return (speedX(k, i + 1) - speedX(k, i)) ** r / factorial(r)
def speedB(k: Nat, p: Nat, q: Nat, i: Nat, j: Nat, o: Nat) -> Real:
    u = o if o < 3 else 0
    v = o - 2
    n = speedO(k, p, q, o, i, 0)
    return sum((sum(abs(sum(speedRow(k, p, q, i, u + r, l) * speedKY(j, v + s, l) for l in range(2 * speedny + 1))) * speedSY(j, s) for s in range(speedO(k, p, q, o, i, r + 1)))
                + sum(abs(speedRow(k, p, q, i, u + r, l)) for l in range(2 * speedny + 1)) * (2 * real(speedny) ** (v + speedO(k, p, q, o, i, r + 1))) * speedSY(j, speedO(k, p, q, o, i, r + 1))) * speedSX(0, i, r) for r in range(n)
               ) + speedAbs(k, p, q) * (2 * real(speednx) ** (u + n)) * (2 * real(speedny) ** v) * speedSX(0, i, n)
@table(1, speedcx, speedsx + 1, speednx + 1, 2)
def speedFX(k: Nat, i: Nat, a: Nat, m: Nat, c: Nat) -> Real:
    return wave(speednx, 0, m, c, speedX(k, i) + a * ((speedX(k, i + 1) - speedX(k, i)) / speedsx))
@table(4 * nd, 1, 1, speedcx, speedsx + 1, 2 * speedny + 1)
def speedFine(k: Nat, p: Nat, q: Nat, i: Nat, a: Nat, l: Nat) -> Real:
    return sum(speedCo(k, p, q, l, m, c) * speedFX(0, i, a, m, c) for m in range(speednx + 1) for c in range(2))
@table(1, speedcx, speedsx + 1)
def speedHX(k: Nat, i: Nat, t: Nat) -> Real:
    return (t * ((speedX(k, i + 1) - speedX(k, i)) / speedsx)) ** 2 / 8
@table(speedcy, speedsy + 1)
def speedHY(j: Nat, t: Nat) -> Real:
    return (t * ((speedY(j + 1) - speedY(j)) / speedsy)) ** 2 / 8
@table(speedcy, speedsy + 1, 2 * speedny + 1)
def speedFY(j: Nat, b: Nat, l: Nat) -> Real:
    return ker(speedny, 0, l, speedY(j) + b * ((speedY(j + 1) - speedY(j)) / speedsy))
def speedAt(k: Nat, p: Nat, q: Nat, i: Nat, a: Nat, j: Nat, b: Nat) -> Real:
    return sum(speedFine(k, p, q, i, a, l) * speedFY(j, b, l) for l in range(2 * speedny + 1))
def speedt(k: Nat, i: Nat, j: Nat, c: Nat) -> Nat: ...
@table(4 * nd, 1, 1, speedcx, speedcy, 2)
def speedB2(k: Nat, p: Nat, q: Nat, i: Nat, j: Nat, c: Nat) -> Real:
    return speedB(k, p, q, i, j, 2 + 2 * c)
@table(4 * nd, speedcx, speedcy, 2, 1)
def speedRS(k: Nat, i: Nat, j: Nat, c: Nat, p: Nat) -> Real:
    return sum((speedB2(k, p, q, i, j, c) + speedB2(k, q, p, i, j, c)) / 2 for q in range(1))
assert all(speedsx % speedt(k, i, j, 0) == 0 and speedsy % speedt(k, i, j, 1) == 0 and all(
    psd(1, lambda p, q: speedAt(k, p, q, i, a * speedt(k, i, j, 0), j, b * speedt(k, i, j, 1)) - (speedHX(0, i, speedt(k, i, j, 0)) * speedRS(k, i, j, 0, p) + speedHY(j, speedt(k, i, j, 1)) * speedRS(k, i, j, 1, p) if p == q else 0) + 0)
    for a in range(speedsx // speedt(k, i, j, 0) + 1) for b in range(speedsy // speedt(k, i, j, 1) + 1)) for k in range(4 * nd) for i in range(speedcx) for j in range(speedcy))  # speedgrid

assert dg + 4 <= speednx and dg + 4 <= speedny and speedxs(0, 0) == 0 and speedxs(0, speedcx) == 1 and speedys(0) == -(1 / 2) and speedys(speedcy) == 1 / 2  # speed
assert all(4 * pi * cflux <= kin * vsc * zmax(p) for p in range(2))  # vmax

# 3. Rays that reach the cutoff, edges that reach it, and rays that end on an edge.
assert psd(nd, lambda p, q: shareM(rmax, p, q))  # arc
def topF(k: Nat, p: Nat, q: Nat, x: Real, y: Real) -> Real:
    return topM(x, p, q) + topM(x, q, p) if p < q else topM(x, p, q) if p == q else 0

def topsize(i: Nat) -> Nat: ...
def topxs(k: Nat, i: Nat) -> Real: ...
def topys(j: Nat) -> Real: ...
def topP(k: Nat, p: Nat, q: Nat, i: Nat, r: Nat) -> Nat: ...
def topO(k: Nat, p: Nat, q: Nat, o: Nat, i: Nat, r: Nat) -> Nat:
    return topP(k, p, q, i, r)
topnx = topsize(0)
topny = topsize(1)
topcx = topsize(2)
topcy = topsize(3)
topsx = topsize(4)
topsy = topsize(5)
assert 0 < topcx and 0 < topcy and 0 < topsx and 0 < topsy  # toppos
def topX(k: Nat, i: Nat) -> Real:
    return pi * topxs(k, i)
def topY(j: Nat) -> Real:
    return pi * topys(j)
@table(1, nd + nd, nd + nd, 2 * topnx + 1, 2 * topny + 1)
def topS(k: Nat, p: Nat, q: Nat, m: Nat, l: Nat) -> Real:
    return topF(k, p, q, node(topnx, m), node(topny, l))
@table(topnx + 1, 2, 2 * topnx + 1)
def topCX(m: Nat, c: Nat, n: Nat) -> Real:
    return cos(m * node(topnx, n) + c * pi / 2)
@table(1, nd + nd, nd + nd, 2 * topny + 1, topnx + 1, 2)
def topCo(k: Nat, p: Nat, q: Nat, l: Nat, m: Nat, c: Nat) -> Real:
    return sum(topS(k, p, q, n, l) * topCX(m, c, n) for n in range(2 * topnx + 1))
@table(1, topcx, topsize(6), topnx + 1, 2)
def topKX(k: Nat, i: Nat, r: Nat, m: Nat, c: Nat) -> Real:
    return wave(topnx, r, m, c, topX(k, i))
@table(topcy, topsize(6), 2 * topny + 1)
def topKY(j: Nat, s: Nat, l: Nat) -> Real:
    return ker(topny, s, l, topY(j))
@table(1, nd + nd, nd + nd, topcx, topsize(6), 2 * topny + 1)
def topRow(k: Nat, p: Nat, q: Nat, i: Nat, r: Nat, l: Nat) -> Real:
    return sum(topCo(k, p, q, l, m, c) * topKX(0, i, r, m, c) for m in range(topnx + 1) for c in range(2))
@table(1, nd + nd, nd + nd)
def topAbs(k: Nat, p: Nat, q: Nat) -> Real:
    return sum(abs(topS(k, p, q, m, l)) for l in range(2 * topny + 1) for m in range(2 * topnx + 1))
@table(topcy, topsize(6))
def topSY(j: Nat, s: Nat) -> Real:
    return (topY(j + 1) - topY(j)) ** s / factorial(s)
@table(1, topcx, topsize(6))
def topSX(k: Nat, i: Nat, r: Nat) -> Real:
    return (topX(k, i + 1) - topX(k, i)) ** r / factorial(r)
def topB(k: Nat, p: Nat, q: Nat, i: Nat, j: Nat, o: Nat) -> Real:
    u = o if o < 3 else 0
    v = o - 2
    n = topO(k, p, q, o, i, 0)
    return sum((sum(abs(sum(topRow(k, p, q, i, u + r, l) * topKY(j, v + s, l) for l in range(2 * topny + 1))) * topSY(j, s) for s in range(topO(k, p, q, o, i, r + 1)))
                + sum(abs(topRow(k, p, q, i, u + r, l)) for l in range(2 * topny + 1)) * (2 * real(topny) ** (v + topO(k, p, q, o, i, r + 1))) * topSY(j, topO(k, p, q, o, i, r + 1))) * topSX(0, i, r) for r in range(n)
               ) + topAbs(k, p, q) * (2 * real(topnx) ** (u + n)) * (2 * real(topny) ** v) * topSX(0, i, n)
@table(1, topcx, topsx + 1, topnx + 1, 2)
def topFX(k: Nat, i: Nat, a: Nat, m: Nat, c: Nat) -> Real:
    return wave(topnx, 0, m, c, topX(k, i) + a * ((topX(k, i + 1) - topX(k, i)) / topsx))
@table(1, nd + nd, nd + nd, topcx, topsx + 1, 2 * topny + 1)
def topFine(k: Nat, p: Nat, q: Nat, i: Nat, a: Nat, l: Nat) -> Real:
    return sum(topCo(k, p, q, l, m, c) * topFX(0, i, a, m, c) for m in range(topnx + 1) for c in range(2))
@table(1, topcx, topsx + 1)
def topHX(k: Nat, i: Nat, t: Nat) -> Real:
    return (t * ((topX(k, i + 1) - topX(k, i)) / topsx)) ** 2 / 8
@table(topcy, topsy + 1)
def topHY(j: Nat, t: Nat) -> Real:
    return (t * ((topY(j + 1) - topY(j)) / topsy)) ** 2 / 8
@table(topcy, topsy + 1, 2 * topny + 1)
def topFY(j: Nat, b: Nat, l: Nat) -> Real:
    return ker(topny, 0, l, topY(j) + b * ((topY(j + 1) - topY(j)) / topsy))
def topAt(k: Nat, p: Nat, q: Nat, i: Nat, a: Nat, j: Nat, b: Nat) -> Real:
    return sum(topFine(k, p, q, i, a, l) * topFY(j, b, l) for l in range(2 * topny + 1))
def topt(k: Nat, i: Nat, j: Nat, c: Nat) -> Nat: ...
@table(1, nd + nd, nd + nd, topcx, topcy, 2)
def topB2(k: Nat, p: Nat, q: Nat, i: Nat, j: Nat, c: Nat) -> Real:
    return topB(k, p, q, i, j, 2 + 2 * c)
@table(1, topcx, topcy, 2, nd + nd)
def topRS(k: Nat, i: Nat, j: Nat, c: Nat, p: Nat) -> Real:
    return sum((topB2(k, p, q, i, j, c) + topB2(k, q, p, i, j, c)) / 2 for q in range(nd + nd))
assert all(topsx % topt(k, i, j, 0) == 0 and topsy % topt(k, i, j, 1) == 0 and all(
    psd(nd + nd, lambda p, q: topAt(k, p, q, i, a * topt(k, i, j, 0), j, b * topt(k, i, j, 1)) - (topHX(0, i, topt(k, i, j, 0)) * topRS(k, i, j, 0, p) + topHY(j, topt(k, i, j, 1)) * topRS(k, i, j, 1, p) if p == q else 0) + pen(p, q))
    for a in range(topsx // topt(k, i, j, 0) + 1) for b in range(topsy // topt(k, i, j, 1) + 1)) for k in range(1) for i in range(topcx) for j in range(topcy))  # topgrid

assert deg <= topnx and topxs(0, 0) == 0 and topxs(0, topcx) == 1 / 2 and topys(0) == 0 and topys(topcy) == 0  # top
def rayF(k: Nat, p: Nat, q: Nat, x: Real, y: Real) -> Real:
    return rayM(rho(x), y, p, q) + rayM(rho(x), y, q, p) if p < q else rayM(rho(x), y, p, q) if p == q else 0

def raysize(i: Nat) -> Nat: ...
def rayxs(k: Nat, i: Nat) -> Real: ...
def rayys(j: Nat) -> Real: ...
def rayP(k: Nat, p: Nat, q: Nat, i: Nat, r: Nat) -> Nat: ...
def rayO(k: Nat, p: Nat, q: Nat, o: Nat, i: Nat, r: Nat) -> Nat:
    return rayP(k, p, q, i, r)
raynx = raysize(0)
rayny = raysize(1)
raycx = raysize(2)
raycy = raysize(3)
raysx = raysize(4)
raysy = raysize(5)
assert 0 < raycx and 0 < raycy and 0 < raysx and 0 < raysy  # raypos
def rayX(k: Nat, i: Nat) -> Real:
    return pi * rayxs(k, i)
def rayY(j: Nat) -> Real:
    return pi * rayys(j)
@table(1, nd + nd, nd + nd, 2 * raynx + 1, 2 * rayny + 1)
def rayS(k: Nat, p: Nat, q: Nat, m: Nat, l: Nat) -> Real:
    return rayF(k, p, q, node(raynx, m), node(rayny, l))
@table(raynx + 1, 2, 2 * raynx + 1)
def rayCX(m: Nat, c: Nat, n: Nat) -> Real:
    return cos(m * node(raynx, n) + c * pi / 2)
@table(1, nd + nd, nd + nd, 2 * rayny + 1, raynx + 1, 2)
def rayCo(k: Nat, p: Nat, q: Nat, l: Nat, m: Nat, c: Nat) -> Real:
    return sum(rayS(k, p, q, n, l) * rayCX(m, c, n) for n in range(2 * raynx + 1))
@table(1, raycx, raysize(6), raynx + 1, 2)
def rayKX(k: Nat, i: Nat, r: Nat, m: Nat, c: Nat) -> Real:
    return wave(raynx, r, m, c, rayX(k, i))
@table(raycy, raysize(6), 2 * rayny + 1)
def rayKY(j: Nat, s: Nat, l: Nat) -> Real:
    return ker(rayny, s, l, rayY(j))
@table(1, nd + nd, nd + nd, raycx, raysize(6), 2 * rayny + 1)
def rayRow(k: Nat, p: Nat, q: Nat, i: Nat, r: Nat, l: Nat) -> Real:
    return sum(rayCo(k, p, q, l, m, c) * rayKX(0, i, r, m, c) for m in range(raynx + 1) for c in range(2))
@table(1, nd + nd, nd + nd)
def rayAbs(k: Nat, p: Nat, q: Nat) -> Real:
    return sum(abs(rayS(k, p, q, m, l)) for l in range(2 * rayny + 1) for m in range(2 * raynx + 1))
@table(raycy, raysize(6))
def raySY(j: Nat, s: Nat) -> Real:
    return (rayY(j + 1) - rayY(j)) ** s / factorial(s)
@table(1, raycx, raysize(6))
def raySX(k: Nat, i: Nat, r: Nat) -> Real:
    return (rayX(k, i + 1) - rayX(k, i)) ** r / factorial(r)
def rayB(k: Nat, p: Nat, q: Nat, i: Nat, j: Nat, o: Nat) -> Real:
    u = o if o < 3 else 0
    v = o - 2
    n = rayO(k, p, q, o, i, 0)
    return sum((sum(abs(sum(rayRow(k, p, q, i, u + r, l) * rayKY(j, v + s, l) for l in range(2 * rayny + 1))) * raySY(j, s) for s in range(rayO(k, p, q, o, i, r + 1)))
                + sum(abs(rayRow(k, p, q, i, u + r, l)) for l in range(2 * rayny + 1)) * (2 * real(rayny) ** (v + rayO(k, p, q, o, i, r + 1))) * raySY(j, rayO(k, p, q, o, i, r + 1))) * raySX(0, i, r) for r in range(n)
               ) + rayAbs(k, p, q) * (2 * real(raynx) ** (u + n)) * (2 * real(rayny) ** v) * raySX(0, i, n)
@table(1, raycx, raysx + 1, raynx + 1, 2)
def rayFX(k: Nat, i: Nat, a: Nat, m: Nat, c: Nat) -> Real:
    return wave(raynx, 0, m, c, rayX(k, i) + a * ((rayX(k, i + 1) - rayX(k, i)) / raysx))
@table(1, nd + nd, nd + nd, raycx, raysx + 1, 2 * rayny + 1)
def rayFine(k: Nat, p: Nat, q: Nat, i: Nat, a: Nat, l: Nat) -> Real:
    return sum(rayCo(k, p, q, l, m, c) * rayFX(0, i, a, m, c) for m in range(raynx + 1) for c in range(2))
@table(1, raycx, raysx + 1)
def rayHX(k: Nat, i: Nat, t: Nat) -> Real:
    return (t * ((rayX(k, i + 1) - rayX(k, i)) / raysx)) ** 2 / 8
@table(raycy, raysy + 1)
def rayHY(j: Nat, t: Nat) -> Real:
    return (t * ((rayY(j + 1) - rayY(j)) / raysy)) ** 2 / 8
@table(raycy, raysy + 1, 2 * rayny + 1)
def rayFY(j: Nat, b: Nat, l: Nat) -> Real:
    return ker(rayny, 0, l, rayY(j) + b * ((rayY(j + 1) - rayY(j)) / raysy))
def rayAt(k: Nat, p: Nat, q: Nat, i: Nat, a: Nat, j: Nat, b: Nat) -> Real:
    return sum(rayFine(k, p, q, i, a, l) * rayFY(j, b, l) for l in range(2 * rayny + 1))
def rayt(k: Nat, i: Nat, j: Nat, c: Nat) -> Nat: ...
@table(1, nd + nd, nd + nd, raycx, raycy, 2)
def rayB2(k: Nat, p: Nat, q: Nat, i: Nat, j: Nat, c: Nat) -> Real:
    return rayB(k, p, q, i, j, 2 + 2 * c)
@table(1, raycx, raycy, 2, nd + nd)
def rayRS(k: Nat, i: Nat, j: Nat, c: Nat, p: Nat) -> Real:
    return sum((rayB2(k, p, q, i, j, c) + rayB2(k, q, p, i, j, c)) / 2 for q in range(nd + nd))
assert all(raysx % rayt(k, i, j, 0) == 0 and raysy % rayt(k, i, j, 1) == 0 and all(
    psd(nd + nd, lambda p, q: rayAt(k, p, q, i, a * rayt(k, i, j, 0), j, b * rayt(k, i, j, 1)) - (rayHX(0, i, rayt(k, i, j, 0)) * rayRS(k, i, j, 0, p) + rayHY(j, rayt(k, i, j, 1)) * rayRS(k, i, j, 1, p) if p == q else 0) + pen(p, q))
    for a in range(raysx // rayt(k, i, j, 0) + 1) for b in range(raysy // rayt(k, i, j, 1) + 1)) for k in range(1) for i in range(raycx) for j in range(raycy))  # raygrid

assert deg <= raynx and deg <= rayny and rayxs(0, 0) == 0 and rayxs(0, raycx) == 1 and rayys(0) == 0 and rayys(raycy) == 1 / 2  # ray

# 4. Whole edges: the part of the divergence that comes from moving a neighbour's marks.
def edgeF(k: Nat, w: Nat, p: Nat, x: Real, y: Real) -> Real:
    return (gint(w, p, rmax * cos(x), -rmax * sin(x) * cos(y)) if k == 0 else pint(w, p, rmax * cos(x), -rmax * sin(x) * cos(y)) if k == 1
            else Yf(rmax * cos(x), (-1) ** k * (-rmax * sin(x) * cos(y))) if w == 0 and p == 0 else 0)

def edgesize(i: Nat) -> Nat: ...
def edgexs(k: Nat, i: Nat) -> Real: ...
def edgeys(j: Nat) -> Real: ...
def edgeP(k: Nat, p: Nat, q: Nat, i: Nat, r: Nat) -> Nat: ...
def edgeO(k: Nat, p: Nat, q: Nat, o: Nat, i: Nat, r: Nat) -> Nat:
    return edgeP(k, p, q, i, r)
edgenx = edgesize(0)
edgeny = edgesize(1)
edgecx = edgesize(2)
edgecy = edgesize(3)
edgesx = edgesize(4)
edgesy = edgesize(5)
assert 0 < edgecx and 0 < edgecy and 0 < edgesx and 0 < edgesy  # edgepos
def edgeX(k: Nat, i: Nat) -> Real:
    return pi * edgexs(k, i)
def edgeY(j: Nat) -> Real:
    return pi * edgeys(j)
@table(4, 2, nd, 2 * edgenx + 1, 2 * edgeny + 1)
def edgeS(k: Nat, p: Nat, q: Nat, m: Nat, l: Nat) -> Real:
    return edgeF(k, p, q, node(edgenx, m), node(edgeny, l))
@table(edgenx + 1, 2, 2 * edgenx + 1)
def edgeCX(m: Nat, c: Nat, n: Nat) -> Real:
    return cos(m * node(edgenx, n) + c * pi / 2)
@table(4, 2, nd, 2 * edgeny + 1, edgenx + 1, 2)
def edgeCo(k: Nat, p: Nat, q: Nat, l: Nat, m: Nat, c: Nat) -> Real:
    return sum(edgeS(k, p, q, n, l) * edgeCX(m, c, n) for n in range(2 * edgenx + 1))
@table(1, edgecx, edgesize(6), edgenx + 1, 2)
def edgeKX(k: Nat, i: Nat, r: Nat, m: Nat, c: Nat) -> Real:
    return wave(edgenx, r, m, c, edgeX(k, i))
@table(edgecy, edgesize(6), 2 * edgeny + 1)
def edgeKY(j: Nat, s: Nat, l: Nat) -> Real:
    return ker(edgeny, s, l, edgeY(j))
@table(4, 2, nd, edgecx, edgesize(6), 2 * edgeny + 1)
def edgeRow(k: Nat, p: Nat, q: Nat, i: Nat, r: Nat, l: Nat) -> Real:
    return sum(edgeCo(k, p, q, l, m, c) * edgeKX(0, i, r, m, c) for m in range(edgenx + 1) for c in range(2))
@table(4, 2, nd)
def edgeAbs(k: Nat, p: Nat, q: Nat) -> Real:
    return sum(abs(edgeS(k, p, q, m, l)) for l in range(2 * edgeny + 1) for m in range(2 * edgenx + 1))
@table(edgecy, edgesize(6))
def edgeSY(j: Nat, s: Nat) -> Real:
    return (edgeY(j + 1) - edgeY(j)) ** s / factorial(s)
@table(1, edgecx, edgesize(6))
def edgeSX(k: Nat, i: Nat, r: Nat) -> Real:
    return (edgeX(k, i + 1) - edgeX(k, i)) ** r / factorial(r)
@table(4, 2, nd, edgecx, edgecy, 5)
def edgeB(k: Nat, p: Nat, q: Nat, i: Nat, j: Nat, o: Nat) -> Real:
    u = o if o < 3 else 0
    v = o - 2
    n = edgeO(k, p, q, o, i, 0)
    return sum((sum(abs(sum(edgeRow(k, p, q, i, u + r, l) * edgeKY(j, v + s, l) for l in range(2 * edgeny + 1))) * edgeSY(j, s) for s in range(edgeO(k, p, q, o, i, r + 1)))
                + sum(abs(edgeRow(k, p, q, i, u + r, l)) for l in range(2 * edgeny + 1)) * (2 * real(edgeny) ** (v + edgeO(k, p, q, o, i, r + 1))) * edgeSY(j, edgeO(k, p, q, o, i, r + 1))) * edgeSX(0, i, r) for r in range(n)
               ) + edgeAbs(k, p, q) * (2 * real(edgenx) ** (u + n)) * (2 * real(edgeny) ** v) * edgeSX(0, i, n)
@table(1, edgecx, edgesx + 1, edgenx + 1, 2)
def edgeFX(k: Nat, i: Nat, a: Nat, m: Nat, c: Nat) -> Real:
    return wave(edgenx, 0, m, c, edgeX(k, i) + a * ((edgeX(k, i + 1) - edgeX(k, i)) / edgesx))
@table(4, 2, nd, edgecx, edgesx + 1, 2 * edgeny + 1)
def edgeFine(k: Nat, p: Nat, q: Nat, i: Nat, a: Nat, l: Nat) -> Real:
    return sum(edgeCo(k, p, q, l, m, c) * edgeFX(0, i, a, m, c) for m in range(edgenx + 1) for c in range(2))
@table(1, edgecx, edgesx + 1)
def edgeHX(k: Nat, i: Nat, t: Nat) -> Real:
    return (t * ((edgeX(k, i + 1) - edgeX(k, i)) / edgesx)) ** 2 / 8
@table(edgecy, edgesy + 1)
def edgeHY(j: Nat, t: Nat) -> Real:
    return (t * ((edgeY(j + 1) - edgeY(j)) / edgesy)) ** 2 / 8
@table(edgecy, edgesy + 1, 2 * edgeny + 1)
def edgeFY(j: Nat, b: Nat, l: Nat) -> Real:
    return ker(edgeny, 0, l, edgeY(j) + b * ((edgeY(j + 1) - edgeY(j)) / edgesy))
def edgeAt(k: Nat, p: Nat, q: Nat, i: Nat, a: Nat, j: Nat, b: Nat) -> Real:
    return sum(edgeFine(k, p, q, i, a, l) * edgeFY(j, b, l) for l in range(2 * edgeny + 1))
def edget(k: Nat, i: Nat, j: Nat, c: Nat) -> Nat: ...

@table(edgecx, edgesx + 1, edgecy, edgesy + 1, 2, nd, 4)
def edgeV(i: Nat, a: Nat, j: Nat, b: Nat, w: Nat, p: Nat, k: Nat) -> Real:
    return edgeAt(k, w, p, i, a, j, b)
def edgeD(i: Nat, j: Nat, l: Nat, c: Nat, w: Nat, p: Nat, k: Nat, m: Nat, o: Nat) -> Real:
    return edgeB(k, w, p, i, j, o) + edgeB(m, w, p, i, l, o) if o == 0 or c == 0 else edgeB(k, w, p, i, j, o + 2) if c == 1 else edgeB(m, w, p, i, l, o + 2)
@table(edgecx, edgecy, edgecy, 3)
def edgeE(i: Nat, j: Nat, l: Nat, c: Nat) -> Real:
    return sum((edgeD(i, j, l, c, w, p, 0, 0, 2) * edgeD(i, j, l, c, w, p, 1, 1, 0) + edgeD(i, j, l, c, w, p, 0, 0, 0) * edgeD(i, j, l, c, w, p, 1, 1, 2)) / 2
               + edgeD(i, j, l, c, w, p, 0, 0, 1) * edgeD(i, j, l, c, w, p, 1, 1, 1) + edgeD(i, j, l, c, w, p, 2, 3, 2) for w in range(2) for p in range(nd))
def edgeG(i: Nat, a: Nat, j: Nat, b: Nat, l: Nat, c: Nat) -> Real:
    return sum((edgeV(i, a, j, b, w, p, 0) - edgeV(i, a, l, c, w, p, 0)) * (edgeV(i, a, j, b, w, p, 1) - edgeV(i, a, l, c, w, p, 1)) / 2
               - (edgeV(i, a, j, b, w, p, 2) + edgeV(i, a, l, c, w, p, 3)) for w in range(2) for p in range(nd))
assert all(edgesx % edget(i, j, l, 0) == 0 and edgesy % edget(i, j, l, 1) == 0 and edgesy % edget(i, j, l, 2) == 0 and all(
    edgeHX(0, i, edget(i, j, l, 0)) * edgeE(i, j, l, 0) + edgeHY(j, edget(i, j, l, 1)) * edgeE(i, j, l, 1) + edgeHY(l, edget(i, j, l, 2)) * edgeE(i, j, l, 2)
    <= edgeG(i, a * edget(i, j, l, 0), j, b * edget(i, j, l, 1), l, c * edget(i, j, l, 2))
    for a in range(edgesx // edget(i, j, l, 0) + 1) for b in range(edgesy // edget(i, j, l, 1) + 1) for c in range(edgesy // edget(i, j, l, 2) + 1))
    for i in range(edgecx) for j in range(edgecy) for l in range(j + 1))  # edgegrid
assert deg <= edgenx and deg <= edgeny and edgexs(0, 0) == 0 and edgexs(0, edgecx) == 1 / 2 and edgeys(0) == 0 and edgeys(edgecy) == 1  # edge

# 5. Delaunay triangles. Side e runs from vertex e to vertex e + 1.
def triF(k: Nat, p: Nat, q: Nat, x: Real, y: Real) -> Real:
    return sideM(rho(x), y, k, p, q)

def trisize(i: Nat) -> Nat: ...
def trixs(k: Nat, i: Nat) -> Real: ...
def triys(j: Nat) -> Real: ...
def triP(k: Nat, p: Nat, q: Nat, i: Nat, r: Nat) -> Nat: ...
def triO(k: Nat, p: Nat, q: Nat, o: Nat, i: Nat, r: Nat) -> Nat:
    return triP(k, p, q, i, r) if k == 3 or o == 2 or o == 4 else 0  # The others aren't used.
trinx = trisize(0)
triny = trisize(1)
tricx = trisize(2)
tricy = trisize(3)
trisx = trisize(4)
trisy = trisize(5)
assert 0 < tricx and 0 < tricy and 0 < trisx and 0 < trisy  # tripos
def triX(k: Nat, i: Nat) -> Real:
    return pi * trixs(k, i)
def triY(j: Nat) -> Real:
    return pi * (j / tricy - 1 / 2)
@table(4, nd, nd, 2 * trinx + 1, 2 * triny + 1)
def triS(k: Nat, p: Nat, q: Nat, m: Nat, l: Nat) -> Real:
    return triF(k, p, q, node(trinx, m), node(triny, l))
@table(trinx + 1, 2, 2 * trinx + 1)
def triCX(m: Nat, c: Nat, n: Nat) -> Real:
    return cos(m * node(trinx, n) + c * pi / 2)
@table(4, nd, nd, 2 * triny + 1, trinx + 1, 2)
def triCo(k: Nat, p: Nat, q: Nat, l: Nat, m: Nat, c: Nat) -> Real:
    return sum(triS(k, p, q, n, l) * triCX(m, c, n) for n in range(2 * trinx + 1))
@table(1, tricx, trisize(6), trinx + 1, 2)
def triKX(k: Nat, i: Nat, r: Nat, m: Nat, c: Nat) -> Real:
    return wave(trinx, r, m, c, triX(k, i))
@table(tricy, trisize(6), 2 * triny + 1)
def triKY(j: Nat, s: Nat, l: Nat) -> Real:
    return ker(triny, s, l, triY(j))
@table(4, nd, nd, tricx, trisize(6), 2 * triny + 1)
def triRow(k: Nat, p: Nat, q: Nat, i: Nat, r: Nat, l: Nat) -> Real:
    return sum(triCo(k, p, q, l, m, c) * triKX(0, i, r, m, c) for m in range(trinx + 1) for c in range(2))
@table(4, nd, nd)
def triAbs(k: Nat, p: Nat, q: Nat) -> Real:
    return sum(abs(triS(k, p, q, m, l)) for l in range(2 * triny + 1) for m in range(2 * trinx + 1))
@table(tricy, trisize(6))
def triSY(j: Nat, s: Nat) -> Real:
    return (triY(j + 1) - triY(j)) ** s / factorial(s)
@table(1, tricx, trisize(6))
def triSX(k: Nat, i: Nat, r: Nat) -> Real:
    return (triX(k, i + 1) - triX(k, i)) ** r / factorial(r)
@table(4, nd, nd, tricx, tricy, 5)
def triB(k: Nat, p: Nat, q: Nat, i: Nat, j: Nat, o: Nat) -> Real:
    u = o if o < 3 else 0
    v = o - 2
    n = triO(k, p, q, o, i, 0)
    return sum((sum(abs(sum(triRow(k, p, q, i, u + r, l) * triKY(j, v + s, l) for l in range(2 * triny + 1))) * triSY(j, s) for s in range(triO(k, p, q, o, i, r + 1)))
                + sum(abs(triRow(k, p, q, i, u + r, l)) for l in range(2 * triny + 1)) * (2 * real(triny) ** (v + triO(k, p, q, o, i, r + 1))) * triSY(j, triO(k, p, q, o, i, r + 1))) * triSX(0, i, r) for r in range(n)
               ) + triAbs(k, p, q) * (2 * real(trinx) ** (u + n)) * (2 * real(triny) ** v) * triSX(0, i, n)
@table(1, tricx, trisx + 1, trinx + 1, 2)
def triFX(k: Nat, i: Nat, a: Nat, m: Nat, c: Nat) -> Real:
    return wave(trinx, 0, m, c, triX(k, i) + a * ((triX(k, i + 1) - triX(k, i)) / trisx))
@table(4, nd, nd, tricx, trisx + 1, 2 * triny + 1)
def triFine(k: Nat, p: Nat, q: Nat, i: Nat, a: Nat, l: Nat) -> Real:
    return sum(triCo(k, p, q, l, m, c) * triFX(0, i, a, m, c) for m in range(trinx + 1) for c in range(2))
@table(1, tricx, trisx + 1)
def triHX(k: Nat, i: Nat, t: Nat) -> Real:
    return (t * ((triX(k, i + 1) - triX(k, i)) / trisx)) ** 2 / 8
@table(tricy, trisy + 1)
def triHY(j: Nat, t: Nat) -> Real:
    return (t * ((triY(j + 1) - triY(j)) / trisy)) ** 2 / 8
@table(tricy, trisy + 1, 2 * triny + 1)
def triFY(j: Nat, b: Nat, l: Nat) -> Real:
    return ker(triny, 0, l, triY(j) + b * ((triY(j + 1) - triY(j)) / trisy))
def triAt(k: Nat, p: Nat, q: Nat, i: Nat, a: Nat, j: Nat, b: Nat) -> Real:
    return sum(triFine(k, p, q, i, a, l) * triFY(j, b, l) for l in range(2 * triny + 1))
def trit(k: Nat, i: Nat, j: Nat, c: Nat) -> Nat: ...

def tau(y: Real) -> Real:
    return sin(y) * sum((1 - cos(y)) ** n for n in range(ntau))
def tauF(k: Nat, p: Nat, q: Nat, x: Real, y: Real) -> Real:
    return tau(y)

def tausize(i: Nat) -> Nat: ...
def tauxs(k: Nat, i: Nat) -> Real: ...
def tauys(j: Nat) -> Real: ...
def tauP(k: Nat, p: Nat, q: Nat, i: Nat, r: Nat) -> Nat: ...
def tauO(k: Nat, p: Nat, q: Nat, o: Nat, i: Nat, r: Nat) -> Nat:
    return tauP(k, p, q, i, r)
taunx = tausize(0)
tauny = tausize(1)
taucx = tausize(2)
taucy = tausize(3)
tausx = tausize(4)
tausy = tausize(5)
assert 0 < taucx and 0 < taucy and 0 < tausx and 0 < tausy  # taupos
def tauX(k: Nat, i: Nat) -> Real:
    return pi * tauxs(k, i)
def tauY(j: Nat) -> Real:
    return pi * (j / tricy - 1 / 2)
@table(1, 1, 1, 2 * taunx + 1, 2 * tauny + 1)
def tauS(k: Nat, p: Nat, q: Nat, m: Nat, l: Nat) -> Real:
    return tauF(k, p, q, node(taunx, m), node(tauny, l))
@table(taunx + 1, 2, 2 * taunx + 1)
def tauCX(m: Nat, c: Nat, n: Nat) -> Real:
    return cos(m * node(taunx, n) + c * pi / 2)
@table(1, 1, 1, 2 * tauny + 1, taunx + 1, 2)
def tauCo(k: Nat, p: Nat, q: Nat, l: Nat, m: Nat, c: Nat) -> Real:
    return sum(tauS(k, p, q, n, l) * tauCX(m, c, n) for n in range(2 * taunx + 1))
@table(1, taucx, tausize(6), taunx + 1, 2)
def tauKX(k: Nat, i: Nat, r: Nat, m: Nat, c: Nat) -> Real:
    return wave(taunx, r, m, c, tauX(k, i))
@table(taucy, tausize(6), 2 * tauny + 1)
def tauKY(j: Nat, s: Nat, l: Nat) -> Real:
    return ker(tauny, s, l, tauY(j))
@table(1, 1, 1, taucx, tausize(6), 2 * tauny + 1)
def tauRow(k: Nat, p: Nat, q: Nat, i: Nat, r: Nat, l: Nat) -> Real:
    return sum(tauCo(k, p, q, l, m, c) * tauKX(0, i, r, m, c) for m in range(taunx + 1) for c in range(2))
@table(1, 1, 1)
def tauAbs(k: Nat, p: Nat, q: Nat) -> Real:
    return sum(abs(tauS(k, p, q, m, l)) for l in range(2 * tauny + 1) for m in range(2 * taunx + 1))
@table(taucy, tausize(6))
def tauSY(j: Nat, s: Nat) -> Real:
    return (tauY(j + 1) - tauY(j)) ** s / factorial(s)
@table(1, taucx, tausize(6))
def tauSX(k: Nat, i: Nat, r: Nat) -> Real:
    return (tauX(k, i + 1) - tauX(k, i)) ** r / factorial(r)
@table(1, 1, 1, taucx, taucy, 5)
def tauB(k: Nat, p: Nat, q: Nat, i: Nat, j: Nat, o: Nat) -> Real:
    u = o if o < 3 else 0
    v = o - 2
    n = tauO(k, p, q, o, i, 0)
    return sum((sum(abs(sum(tauRow(k, p, q, i, u + r, l) * tauKY(j, v + s, l) for l in range(2 * tauny + 1))) * tauSY(j, s) for s in range(tauO(k, p, q, o, i, r + 1)))
                + sum(abs(tauRow(k, p, q, i, u + r, l)) for l in range(2 * tauny + 1)) * (2 * real(tauny) ** (v + tauO(k, p, q, o, i, r + 1))) * tauSY(j, tauO(k, p, q, o, i, r + 1))) * tauSX(0, i, r) for r in range(n)
               ) + tauAbs(k, p, q) * (2 * real(taunx) ** (u + n)) * (2 * real(tauny) ** v) * tauSX(0, i, n)
@table(1, taucx, tausx + 1, taunx + 1, 2)
def tauFX(k: Nat, i: Nat, a: Nat, m: Nat, c: Nat) -> Real:
    return wave(taunx, 0, m, c, tauX(k, i) + a * ((tauX(k, i + 1) - tauX(k, i)) / tausx))
@table(1, 1, 1, taucx, tausx + 1, 2 * tauny + 1)
def tauFine(k: Nat, p: Nat, q: Nat, i: Nat, a: Nat, l: Nat) -> Real:
    return sum(tauCo(k, p, q, l, m, c) * tauFX(0, i, a, m, c) for m in range(taunx + 1) for c in range(2))
@table(1, taucx, tausx + 1)
def tauHX(k: Nat, i: Nat, t: Nat) -> Real:
    return (t * ((tauX(k, i + 1) - tauX(k, i)) / tausx)) ** 2 / 8
@table(taucy, tausy + 1)
def tauHY(j: Nat, t: Nat) -> Real:
    return (t * ((tauY(j + 1) - tauY(j)) / tausy)) ** 2 / 8
@table(taucy, tausy + 1, 2 * tauny + 1)
def tauFY(j: Nat, b: Nat, l: Nat) -> Real:
    return ker(tauny, 0, l, tauY(j) + b * ((tauY(j + 1) - tauY(j)) / tausy))
def tauAt(k: Nat, p: Nat, q: Nat, i: Nat, a: Nat, j: Nat, b: Nat) -> Real:
    return sum(tauFine(k, p, q, i, a, l) * tauFY(j, b, l) for l in range(2 * tauny + 1))
def taut(k: Nat, i: Nat, j: Nat, c: Nat) -> Nat: ...

def angl(n: Nat) -> Real:
    return pi * (n / (tricy * trisy) - 1 / 2)
@table(tricy * trisy + 1, 2 * triny + 1)
def triK(n: Nat, l: Nat) -> Real:
    return ker(triny, 0, l, angl(n))
@table(tricx, trisx + 1, tricy * trisy + 1, 4, nd, nd)
def triV(i: Nat, a: Nat, n: Nat, k: Nat, p: Nat, q: Nat) -> Real:
    return 0 if triAbs(k, p, q) <= 0 else sum(triFine(k, p, q, i, a, l) * triK(n, l) for l in range(2 * triny + 1))
@table(tricy * trisy + 1)
def triW(n: Nat) -> Real:
    return tau(angl(n))
@table(tricx, tricy, 5, 4, nd)
def triRS(i: Nat, j: Nat, o: Nat, k: Nat, p: Nat) -> Real:
    return sum((triB(k, p, q, i, j, o) + triB(k, q, p, i, j, o)) / 2 for q in range(nd))
def cellof(j: Nat, l: Nat, e: Nat) -> Nat:
    return j if e == 0 else l if e == 1 else 2 * tricy - 2 - j - l
def moves(c: Nat, e: Nat) -> Real:
    return 1 if c == e + 1 or 0 < c and e == 2 else 0
def tau2(j: Nat, l: Nat, e: Nat, o: Nat) -> Real:
    return max(tauB(0, 0, 0, 0, cellof(j, l, e), o), tauB(0, 0, 0, 0, cellof(j, l, e) + e // 2, o))
def rs2(i: Nat, j: Nat, l: Nat, e: Nat, o: Nat, k: Nat, p: Nat) -> Real:
    return max(triRS(i, cellof(j, l, e), o, k, p), triRS(i, cellof(j, l, e) + e // 2, o, k, p))
def triD(i: Nat, j: Nat, l: Nat, c: Nat, e: Nat, o: Nat, k: Nat, p: Nat) -> Real:
    return rs2(i, j, l, e, o, k, p) if c == 0 else moves(c, e) * rs2(i, j, l, e, o + 2, k, p)
def triFlux(i: Nat, j: Nat, l: Nat, c: Nat, e: Nat, f: Nat, p: Nat) -> Real:
    return moves(c, f) * (tau2(j, l, f, 4) * rs2(i, j, l, e, 0, 3, p) + 2 * tau2(j, l, f, 3) * triD(i, j, l, c, e, 1, 3, p)) + tau2(j, l, f, 0) * triD(i, j, l, c, e, 2, 3, p)
def triE(i: Nat, j: Nat, l: Nat, c: Nat, u: Nat, p: Nat) -> Real:
    return (triD(i, j, l, c, u, 2, 0, p) + triD(i, j, l, c, u, 2, 1, p) + triFlux(i, j, l, c, u, (u + 1) % 3, p) + triD(i, j, l, c, (u + 1) % 3, 2, 2, p)
            + triD(i, j, l, c, (u + 2) % 3, 2, 0, p) + triD(i, j, l, c, (u + 2) % 3, 2, 1, p) + triFlux(i, j, l, c, (u + 2) % 3, (u + 1) % 3, p))
@table(tricx, tricy, tricy, 3, nd)
def margin(i: Nat, j: Nat, l: Nat, u: Nat, p: Nat) -> Real:
    return 0 if j < l or j + 2 * l + 3 < 2 * tricy else (triHX(0, i, trit(i, j, l, 0)) * triE(i, j, l, 0, u, p)
        + triHY(j, trit(i, j, l, 1)) * triE(i, j, l, 1, u, p) + triHY(l, trit(i, j, l, 2)) * triE(i, j, l, 2, u, p))
def corner(i: Nat, a: Nat, n: Nat, m: Nat, l: Nat, c: Nat, p: Nat, q: Nat) -> Real:
    return (triV(i, a, n, 0, p, q) + triW(m) * triV(i, a, n, 3, p, q) + triV(i, a, m, 2, p, q) + eps(p) * ((triV(i, a, l, 0, p, q) + triW(m) * triV(i, a, l, 3, p, q)) * eps(q)) if c == 0
            else triV(i, a, n, 1, p, q) * eps(q) if c == 1 else eps(p) * triV(i, a, l, 1, p, q))
def triM(i: Nat, j: Nat, l: Nat, a: Nat, n: Nat, m: Nat, u: Nat, v: Nat, p: Nat, q: Nat) -> Real:
    o = 2 * (tricy * trisy) - n - m
    s = corner(i, a, n, m, o, v, p, q) if u == 0 else corner(i, a, m, o, n, (v + 2) % 3, p, q) if u == 1 else corner(i, a, o, n, m, (v + 1) % 3, p, q)
    return s + ((3 * (big if p == 2 else 0) - margin(i, j, l, u, p) if u == v else 0) - (big if p == 2 else 0)) if p == q else s
assert all(j + 2 * l + 3 < 2 * tricy or trisx % trit(i, j, l, 0) == 0 and trisy % trit(i, j, l, 1) == 0 and trisy % trit(i, j, l, 2) == 0 and all(
    psd(3 * nd, lambda p, q: triM(i, j, l, a * trit(i, j, l, 0), j * trisy + b * trit(i, j, l, 1), l * trisy + c * trit(i, j, l, 2), p // nd, q // nd, p % nd, q % nd))
    for a in range(trisx // trit(i, j, l, 0) + 1) for b in range(trisy // trit(i, j, l, 1) + 1) for c in range(trisy // trit(i, j, l, 2) + 1))
    for i in range(tricx) for j in range(tricy) for l in range(j + 1))  # trigrid
assert deg <= trinx and deg <= triny and trixs(0, 0) == 0 and trixs(0, tricx) == 1 and ntau <= tauny and tauxs(0, 0) == 0 and tauxs(0, 1) == 0  # tri
```

The certificate's arrays, by value or by size: ints = [8, 10, 15, 2, 14, 12, 9, 15, 24, 26, 33, 64, 3, 23]; reals = [1.2, 9.0, 0.9692446897061524, 28.97369350775593, 19.810066865798735, 0.0, 2.2, 15.363636363636362, 24.627416997969522]; spin = [1, 1, 0, 0, 1, 1, 2, 2]; perp = [0, 1, 0, 0, 0, 1, 0, 1]; mate = [1, 0, 2, 3, 5, 4, 7, 6]; turn = [1.0, -1.0, 0.0, 0.0, 1.0, -1.0, 1.0, -1.0]; zmax: 8; umid = [0.0, 0.0, 0.0, -2.4660288876099274, -2.110089902286944, -2.110089902286944, -1.5381830961369953, -1.5381830961369953]; gmax = [1e-12, 1e-12, 12.000000000001, 1.000000000001, 3.000000000001, 3.000000000001, 1.000000000001, 1.000000000001]; wc: 8 × 15; uc = [0.0, 0.0, 1.0, -28.14091521004147, -26.51617174183675, -26.51617174183675, -38.658757718313545, -38.658757718313545]; gcs: 2 × 8 × 15 × 15 × 3; kcs: 2 × 8 × 8 × 10 × 13 × 3; ycs: 16 × 16 × 3; rcs: 17 × 25 × 3; idx = [[0, 2, 4], [0, 3, 4], [0, 4, 6], [2, 2, 3], [2, 3, 3], [2, 4, 4], [2, 6, 6], [3, 4, 4], [3, 6, 6], [4, 4, 6]]; lamb: 10 × 3; wks: 20 × 27 × 3; vgs: 4 × 24 × 3; mass = [0.9692446897061524, 0.9767925072309752, 0.9844355842792085, 0.991895012207419, 1.0]; pairsize = [159, 0, 96, 1, 120, 1, 75]; pairxs: 10 × 97; pairys = [0.0, 0.0]; pairP: 10 × 1 × 1 × 96 × 81; pairt: 10 × 96 × 1 × 2; conesize = [26, 0, 100, 1, 2000, 1, 27]; conexs: 1 × 101; coneys = [0.0, 0.0]; coneP: 8 × 2 × 2 × 100 × 81; conet: 8 × 100 × 1 × 2; trisize = [33, 33, 40, 60, 12, 24, 43]; trixs: 1 × 41; triys: 61; triP: 4 × 8 × 8 × 40 × 81; trit: 40 × 60 × 60 × 3; edgesize = [33, 33, 24, 40, 48, 24, 32]; edgexs: 1 × 25; edgeys: 41; edgeP: 4 × 2 × 8 × 24 × 81; edget: 24 × 40 × 40 × 3; raysize = [33, 33, 40, 30, 96, 96, 42]; rayxs: 1 × 41; rayys: 31; rayP: 1 × 16 × 16 × 40 × 81; rayt: 1 × 40 × 30 × 2; topsize = [33, 0, 72, 1, 60, 1, 28]; topxs: 1 × 73; topys = [0.0, 0.0]; topP: 1 × 16 × 16 × 72 × 81; topt: 1 × 72 × 1 × 2; speedsize = [18, 18, 24, 24, 48, 48, 30]; speedxs: 1 × 25; speedys: 25; speedP: 32 × 1 × 1 × 24 × 81; speedt: 32 × 24 × 24 × 2; marksize = [33, 0, 100, 1, 240, 1, 17]; markxs: 1 × 101; markys = [0.0, 0.0]; markP: 32 × 1 × 1 × 100 × 81; markt: 32 × 100 × 1 × 2; tausize = [0, 64, 1, 60, 1, 1, 45]; tauxs = [[0.0, 0.0]]; tauys: 61; tauP: 1 × 1 × 1 × 1 × 81; taut = [[[[1]]]].

The calls to `show` printed:

```text
[45.68980194011368531296287 +/- 7.90e-25]
```

## Proof

Comments that start with `-->` or `/->` are Lean's own output: what is new in the first goal and its hypotheses before the next tactic, apart from very long entries. In them, … is a subterm that hasn't changed since that goal or hypothesis was last shown.

```lean
set_option maxHeartbeats 1000000
/-! # Trigonometric polynomials: interpolation, local bounds on derivatives, and grids -/
noncomputable section
namespace Dip
open Real Finset

/-- `f` is a trigonometric polynomial of degree at most `n`. -/
inductive TP (n : ℕ) : (ℝ → ℝ) → Prop
  | basic (m : ℕ) (h : m ≤ n) (c φ : ℝ) : TP n fun x => c * cos (m * x + φ)
  | plus {f g : ℝ → ℝ} : TP n f → TP n g → TP n fun x => f x + g x

namespace TP
variable {n m : ℕ} {f g : ℝ → ℝ}
theorem congr (h : TP n f) (e : ∀ x, g x = f x) : TP n g := by rwa [funext e]
theorem mono (h : TP n f) (e : n ≤ m) : TP m f := by
  induction h with
  --> k : ℕ;  h : k ≤ n;  c φ : ℝ  ⊢ TP m fun x => c * cos (↑k * x + φ)
  | basic k h c φ => exact basic k (h.trans e) c φ
  --> a✝¹ : TP n f✝;  a✝ : TP n g✝;  a : TP m f✝;  b : TP m g✝  ⊢ TP m fun x => f✝ x + g✝ x
  | plus _ _ a b => exact a.plus b
theorem const (c : ℝ) : TP 0 fun _ => c := (basic 0 le_rfl c 0).congr (by simp)
theorem const' (c : ℝ) : TP n fun _ => c := (const c).mono n.zero_le
theorem cosm {k : ℕ} (h : k ≤ n) (φ : ℝ) : TP n fun x => Real.cos (k * (φ - x)) :=
  (basic k h 1 (-(k * φ))).congr fun x => by rw [one_mul, ← cos_neg]; /-> ⊢ cos (-(↑k * (φ - x))) = cos (↑k * x + -(↑k * φ)) -/ ring_nf
theorem sinm {k : ℕ} (h : k ≤ n) (φ : ℝ) : TP n fun x => Real.sin (k * (φ - x)) :=
  (basic k h 1 (π / 2 - k * φ)).congr fun x => by rw [one_mul, ← cos_pi_div_two_sub]; /-> ⊢ cos (π / 2 - ↑k * (φ - x)) = cos (↑k * x + (π / 2 - ↑k * φ)) -/ ring_nf
theorem cos : TP 1 fun x => Real.cos x := (basic 1 le_rfl 1 0).congr (by simp)
theorem sin : TP 1 fun x => Real.sin x := (cosm le_rfl (π / 2)).congr (by simp [cos_pi_div_two_sub])
theorem add (a : TP n f) (b : TP m g) : TP (max n m) fun x => f x + g x :=
  (a.mono (le_max_left _ _)).plus (b.mono (le_max_right _ _))
theorem mul (a : TP n f) (b : TP m g) : TP (n + m) fun x => f x * g x := by
  have key : ∀ k l : ℕ, l ≤ k → k + l ≤ n + m → ∀ c φ ψ : ℝ,
      TP (n + m) fun x => c * (Real.cos (k * x + φ) * Real.cos (l * x + ψ)) := fun k l h1 h2 c φ ψ =>
    ((basic (k + l) h2 (c / 2) (φ + ψ)).plus (basic (k - l) (by omega) (c / 2) (φ - ψ))).congr fun x => by
      --> k l : ℕ;  h1 : l ≤ k;  h2 : k + l ≤ n + m;  c φ ψ x : ℝ
      --> ⊢ c * (Real.cos (↑k * x + φ) * Real.cos (↑l * x + ψ)) = c / 2 * Real.cos (↑(k + l) * x + (φ + ψ)) + c / 2 * Real.cos (↑(k - l) * x + (φ - ψ))
      rw [show ((k + l : ℕ) : ℝ) * x + (φ + ψ) = (k * x + φ) + (l * x + ψ) by push_cast; /-> ⊢ (↑k + ↑l) * x + (φ + ψ) = ↑k * x + φ + (↑l * x + ψ) -/ ring,
        show ((k - l : ℕ) : ℝ) * x + (φ - ψ) = (k * x + φ) - (l * x + ψ) by push_cast [h1]; /-> ⊢ (↑k - ↑l) * x + (φ - ψ) = ↑k * x + φ - (↑l * x + ψ) -/ ring,
        cos_add (k * x + φ), cos_sub]; /-> ⊢ … = c / 2 * (Real.cos (↑k * x + φ) * Real.cos (↑l * x + ψ) - Real.sin (↑k * x + φ) * Real.sin (↑l * x + ψ)) + c / 2 * (Real.cos (↑k * x + φ) * Real.cos (↑l * x + ψ) + Real.sin (↑k * x + φ) * Real.sin (↑l * x + ψ)) -/ ring
  induction a with
  | basic k h c φ =>
    --> k : ℕ;  h : k ≤ n;  c φ : ℝ  ⊢ TP (n + m) fun x => (fun x => c * Real.cos (↑k * x + φ)) x * g x
    induction b with
    | basic l h' d ψ =>
      --> l : ℕ;  h' : l ≤ m;  d ψ : ℝ
      --> ⊢ TP (n + m) fun x => (fun x => c * Real.cos (↑k * x + φ)) x * (fun x => d * Real.cos (↑l * x + ψ)) x
      rcases le_total l k with e | e
      --> e : l ≤ k
      · exact (key k l e (by omega) (c * d) φ ψ).congr fun x => by ring
      --> e : k ≤ l
      · exact (key l k e (by omega) (c * d) ψ φ).congr fun x => by ring
    --> a✝¹ : TP m f✝;  a✝ : TP m g✝;  a : TP (n + m) fun x => (fun x => c * Real.cos (↑k * x + φ)) x * f✝ x
    --> b : TP (n + m) fun x => (fun x => c * Real.cos (↑k * x + φ)) x * g✝ x
    --> ⊢ TP (n + m) fun x => (fun x => c * Real.cos (↑k * x + φ)) x * (fun x => f✝ x + g✝ x) x
    | plus _ _ a b => exact (a.plus b).congr fun x => by ring
  --> a✝¹ : TP n f✝;  a✝ : TP n g✝;  a : TP (n + m) fun x => f✝ x * g x;  b : TP (n + m) fun x => g✝ x * g x
  --> ⊢ TP (n + m) fun x => (fun x => f✝ x + g✝ x) x * g x
  | plus _ _ a b => exact (a.plus b).congr fun x => by ring
theorem cmul (c : ℝ) (a : TP n f) : TP n fun x => c * f x := ((const c).mul a).mono (by omega)
theorem neg (a : TP n f) : TP n fun x => -f x := (a.cmul (-1)).congr (by simp)
theorem div (c : ℝ) (a : TP n f) : TP n fun x => f x / c := (a.cmul c⁻¹).congr fun x => by ring
theorem sub (a : TP n f) (b : TP m g) : TP (max n m) fun x => f x - g x := (a.add b.neg).congr fun x => by ring
theorem pow (k : ℕ) (a : TP n f) : TP (n * k) fun x => f x ^ k := by
  induction k with
  --> ⊢ TP (n * 0) fun x => f x ^ 0
  | zero => simpa using const 1
  --> ih : TP (n * k) fun x => f x ^ k  ⊢ TP (n * (k + 1)) fun x => f x ^ (k + 1)
  | succ k ih => exact (ih.mul a).congr fun x => by ring
theorem powle {k l : ℕ} (h : k ≤ l) (a : TP n f) : TP (n * l) fun x => f x ^ k := (a.pow k).mono (by gcongr)
theorem sum {k : ℕ} {F : ℕ → ℝ → ℝ} (h : ∀ i < k, TP n fun x => F i x) : TP n fun x => ∑ i ∈ range k, F i x := by
  induction k with
  --> h : ∀ i < 0, TP n fun x => F i x  ⊢ TP n fun x => ∑ i ∈ range 0, F i x
  | zero => simpa using const' 0
  --> ih : (∀ i < k, TP n fun x => F i x) → TP n fun x => ∑ i ∈ range k, F i x
  --> h : ∀ i < k + 1, TP n fun x => F i x  ⊢ TP n fun x => ∑ i ∈ range (k + 1), F i x
  | succ k ih => simpa [sum_range_succ] using (ih fun i hi => h i (by omega)).plus (h k (by omega))
theorem ite (p : Prop) [Decidable p] (a : TP n f) (b : TP m g) : TP (max n m) fun x => if p then f x else g x := by
  split_ifs
  --> h✝ : p  ⊢ TP (max n m) fun x => f x
  exacts [a.mono (le_max_left _ _), b.mono (le_max_right _ _)]
end TP

def node (n k : ℕ) : ℝ := 2 * π * k / (2 * n + 1 : ℕ)
/-- The `p`th derivative of the Dirichlet kernel centred at a node. -/
def ker (n p k : ℕ) (x : ℝ) : ℝ :=
  (∑ m ∈ range (n + 1), ((if m = 0 then 1 else 2 : ℕ) : ℝ) * (m : ℝ) ^ p * cos (m * (x - node n k) + p * π / 2)) / (2 * n + 1 : ℕ)

theorem sum_cos_node (n : ℕ) (j : ℤ) (hj : |j| ≤ 2 * n) (φ : ℝ) :
    ∑ k ∈ range (2 * n + 1), cos (j * node n k + φ) = if j = 0 then (2 * n + 1) * cos φ else 0 := by
  split_ifs with h
  --> h : j = 0  ⊢ ∑ k ∈ range (2 * n + 1), cos (↑j * node n k + φ) = (2 * ↑n + 1) * cos φ
  · simp [h]
  --> h : ¬j = 0  ⊢ ∑ k ∈ range (2 * n + 1), cos (↑j * node n k + φ) = 0
  have hp := Complex.isPrimitiveRoot_exp (2 * n + 1) (by omega)
  --> hp : IsPrimitiveRoot (Complex.exp (2 * ↑π * Complex.I / ↑(2 * n + 1))) (2 * n + 1)
  set ζ := Complex.exp (2 * π * Complex.I / (2 * n + 1 : ℕ))
  have h1 : ζ ^ j ≠ 1 := fun e => h (Int.eq_zero_of_abs_lt_dvd ((hp.zpow_eq_one_iff_dvd j).1 e) (by push_cast; /-> e : ζ ^ j = 1  ⊢ |j| < 2 * ↑n + 1 -/ omega))
  have h2 : ∑ k ∈ range (2 * n + 1), (ζ ^ j) ^ k * Complex.exp (φ * Complex.I) = 0 := by
    rw [← sum_mul, geom_sum_eq h1, ← zpow_natCast, ← zpow_mul, (hp.zpow_eq_one_iff_dvd _).2 (dvd_mul_left _ _)]; /-> ⊢ (1 - 1) / (ζ ^ j - 1) * Complex.exp (↑φ * Complex.I) = 0 -/ simp
  have := congrArg Complex.re h2
  --> this : (∑ k ∈ range (2 * n + 1), (ζ ^ j) ^ k * Complex.exp (↑φ * Complex.I)).re = Complex.re 0
  rw [Complex.re_sum] at this
  --> this : ∑ i ∈ range (2 * n + 1), ((ζ ^ j) ^ i * Complex.exp (↑φ * Complex.I)).re = Complex.re 0
  refine (sum_congr rfl fun k _ => ?_).trans this
  --> k : ℕ;  x✝ : k ∈ range (2 * n + 1)
  --> ⊢ cos (↑j * node n k + φ) = ((ζ ^ j) ^ k * Complex.exp (↑φ * Complex.I)).re
  rw [← Complex.exp_ofReal_mul_I_re, ← Complex.exp_int_mul, ← Complex.exp_nat_mul, ← Complex.exp_add, node]
  --> ⊢ (Complex.exp (↑(↑j * (2 * π * ↑k / ↑(2 * n + 1)) + φ) * Complex.I)).re = (Complex.exp (↑k * (↑j * (2 * ↑π * Complex.I / ↑(2 * n + 1))) + ↑φ * Complex.I)).re
  congr 2; push_cast; /-> ⊢ (↑j * (2 * ↑π * ↑k / (2 * ↑n + 1)) + ↑φ) * Complex.I = ↑k * (↑j * (2 * ↑π * Complex.I / (2 * ↑n + 1))) + ↑φ * Complex.I -/ ring

theorem TP.interp {n : ℕ} {f : ℝ → ℝ} (h : TP n f) (x : ℝ) :
    f x = ∑ k ∈ range (2 * n + 1), f (node n k) * ker n 0 k x := by
  induction h with
  --> a✝¹ : TP n f✝;  a✝ : TP n g✝;  a : f✝ x = ∑ k ∈ range (2 * n + 1), f✝ (node n k) * ker n 0 k x
  --> b : g✝ x = ∑ k ∈ range (2 * n + 1), g✝ (node n k) * ker n 0 k x
  --> ⊢ (fun x => f✝ x + g✝ x) x = ∑ k ∈ range (2 * n + 1), (fun x => f✝ x + g✝ x) (node n k) * ker n 0 k x
  | plus _ _ a b => simp only [add_mul, sum_add_distrib, ← a, ← b]
  | basic l h c φ =>
    --> l : ℕ;  h : l ≤ n;  c φ : ℝ
    --> ⊢ (fun x => c * Real.cos (↑l * x + φ)) x = ∑ k ∈ range (2 * n + 1), (fun x => c * Real.cos (↑l * x + φ)) (node n k) * ker n 0 k x
    simp only [ker, ← mul_div_assoc, ← sum_div, mul_sum]
    --> ⊢ c * Real.cos (↑l * x + φ) = (∑ i ∈ range (2 * n + 1), ∑ i_1 ∈ range (n + 1), c * Real.cos (↑l * node n i + φ) * (↑(if i_1 = 0 then 1 else 2) * ↑i_1 ^ 0 * Real.cos (↑i_1 * (x - node n i) + ↑0 * π / 2))) / ↑(2 * n + 1)
    rw [sum_comm, eq_div_iff (by positivity), sum_congr rfl (g := fun m => if m = l then c * Real.cos (l * x + φ) * (2 * n + 1 : ℕ) else 0)]
    --> ⊢ c * Real.cos (↑l * x + φ) * ↑(2 * n + 1) = ∑ m ∈ range (n + 1), if m = l then c * Real.cos (↑l * x + φ) * ↑(2 * n + 1) else 0
    · simp [Nat.lt_succ_of_le h]
    --> ⊢ ∀ x_1 ∈ range (n + 1), ∑ x_2 ∈ range (2 * n + 1), c * Real.cos (↑l * node n x_2 + φ) * (↑(if x_1 = 0 then 1 else 2) * ↑x_1 ^ 0 * Real.cos (↑x_1 * (x - node n x_2) + ↑0 * π / 2)) = if x_1 = l then c * Real.cos (↑l * x + φ) * ↑(2 * n + 1) else 0
    intro m hm
    --> m : ℕ;  hm : m ∈ range (n + 1)
    --> ⊢ ∑ x_1 ∈ range (2 * n + 1), c * Real.cos (↑l * node n x_1 + φ) * (↑(if m = 0 then 1 else 2) * ↑m ^ 0 * Real.cos (↑m * (x - node n x_1) + ↑0 * π / 2)) = if m = l then … else 0
    have hm := mem_range.1 hm
    --> hm : m < n + 1
    rw [sum_congr rfl (g := fun k => c * ((if m = 0 then 1 else 2 : ℕ) : ℝ) / 2 *
      (Real.cos (((l - m : ℤ) : ℝ) * node n k + (m * x + φ)) + Real.cos (((l + m : ℤ) : ℝ) * node n k + (φ - m * x))))]
    --> ⊢ ∑ k ∈ range (2 * n + 1), c * ↑(if m = 0 then 1 else 2) / 2 * (Real.cos (↑(↑l - ↑m) * node n k + (↑m * x + φ)) + Real.cos (↑(↑l + ↑m) * node n k + (φ - ↑m * x))) = …
    · rw [← mul_sum, sum_add_distrib, sum_cos_node n _ (by rw [abs_le]; omega), sum_cos_node n _ (by rw [abs_le]; /-> ⊢ -(2 * ↑n) ≤ ↑l + ↑m ∧ ↑l + ↑m ≤ 2 * ↑n -/ omega)]
      --> ⊢ c * ↑(if m = 0 then 1 else 2) / 2 * ((if ↑l - ↑m = 0 then (2 * ↑n + 1) * Real.cos (↑m * x + φ) else 0) + if ↑l + ↑m = 0 then (2 * ↑n + 1) * Real.cos (φ - ↑m * x) else 0) = …
      split_ifs <;> first | omega | (subst_vars; push_cast; ring_nf)
    --> ⊢ ∀ x_1 ∈ range (2 * n + 1), … = c * ↑(if m = 0 then 1 else 2) / 2 * (Real.cos (↑(↑l - ↑m) * node n x_1 + (↑m * x + φ)) + Real.cos (↑(↑l + ↑m) * node n x_1 + (φ - ↑m * x)))
    intro k _
    --> k : ℕ;  a✝ : k ∈ range (2 * n + 1)
    --> ⊢ c * Real.cos (↑l * node n k + φ) * (↑(if m = 0 then 1 else 2) * ↑m ^ 0 * Real.cos (↑m * (x - node n k) + ↑0 * π / 2)) = c * ↑(if m = 0 then 1 else 2) / 2 * (Real.cos (↑(↑l - ↑m) * node n k + (↑m * x + φ)) + Real.cos (↑(↑l + ↑m) * node n k + (φ - ↑m * x)))
    rw [show ((l - m : ℤ) : ℝ) * node n k + (m * x + φ) = (l * node n k + φ) + m * (x - node n k) by push_cast; /-> ⊢ (↑l - ↑m) * node n k + (↑m * x + φ) = ↑l * node n k + φ + ↑m * (x - node n k) -/ ring,
      show ((l + m : ℤ) : ℝ) * node n k + (φ - m * x) = (l * node n k + φ) - m * (x - node n k) by push_cast; /-> ⊢ (↑l + ↑m) * node n k + (φ - ↑m * x) = ↑l * node n k + φ - ↑m * (x - node n k) -/ ring,
      cos_add (l * node n k + φ), cos_sub]
    --> ⊢ … = c * ↑(if m = 0 then 1 else 2) / 2 * (Real.cos (↑l * node n k + φ) * Real.cos (↑m * (x - node n k)) - Real.sin (↑l * node n k + φ) * Real.sin (↑m * (x - node n k)) + (Real.cos (↑l * node n k + φ) * Real.cos (↑m * (x - node n k)) + Real.sin (↑l * node n k + φ) * Real.sin (↑m * (x - node n k))))
    simp only [Nat.cast_zero, zero_mul, zero_div, add_zero]; /-> ⊢ c * Real.cos (↑l * node n k + φ) * (↑(if m = 0 then 1 else 2) * ↑m ^ 0 * Real.cos (↑m * (x - node n k))) = … -/ ring

theorem ker_deriv (n p k : ℕ) (x : ℝ) : HasDerivAt (ker n p k) (ker n (p + 1) k x) x := by
  unfold ker
  --> ⊢ HasDerivAt (fun x => (∑ m ∈ range (n + 1), ↑(if m = 0 then 1 else 2) * ↑m ^ p * cos (↑m * (x - node n k) + ↑p * π / 2)) / ↑(2 * n + 1)) ((∑ m ∈ range (n + 1), ↑(if m = 0 then 1 else 2) * ↑m ^ (p + 1) * cos (↑m * (x - node n k) + ↑(p + 1) * π / 2)) / ↑(2 * n + 1)) x
  refine (HasDerivAt.fun_sum fun m _ => ?_).div_const _
  --> m : ℕ;  x✝ : m ∈ range (n + 1)
  --> ⊢ HasDerivAt (fun y => ↑(if m = 0 then 1 else 2) * ↑m ^ p * cos (↑m * (y - node n k) + ↑p * π / 2)) (… * …) x
  refine ((((((hasDerivAt_id' x).sub_const _).const_mul _).add_const _).cos).const_mul _).congr_deriv ?_
  --> ⊢ ↑(if m = 0 then 1 else 2) * ↑m ^ p * (-sin (↑m * (x - node n k) + ↑p * π / 2) * (↑m * 1)) = … * …
  rw [← cos_add_pi_div_two]; push_cast; /-> ⊢ (if m = 0 then 1 else 2) * ↑m ^ p * (cos (↑m * (x - node n k) + ↑p * π / 2 + π / 2) * (↑m * 1)) = (if m = 0 then 1 else 2) * ↑m ^ (p + 1) * cos (↑m * (x - node n k) + (↑p + 1) * π / 2) -/ ring_nf

theorem ker_le (n p k : ℕ) (x : ℝ) : |ker n p k x| ≤ 2 * (n : ℝ) ^ p := by
  rw [ker, abs_div, Nat.abs_cast, div_le_iff₀ (by positivity)]
  --> ⊢ |∑ m ∈ range (n + 1), ↑(if m = 0 then 1 else 2) * ↑m ^ p * cos (↑m * (x - node n k) + ↑p * π / 2)| ≤ 2 * ↑n ^ p * ↑(2 * n + 1)
  refine (abs_sum_le_sum_abs _ _).trans ((sum_le_card_nsmul _ _ (2 * (n : ℝ) ^ p * 1) fun m hm => ?_).trans ?_)
  --> m : ℕ;  hm : m ∈ range (n + 1)
  --> ⊢ |↑(if m = 0 then 1 else 2) * ↑m ^ p * cos (↑m * (x - node n k) + ↑p * π / 2)| ≤ 2 * ↑n ^ p * 1
  · rw [abs_mul, abs_mul, abs_pow, Nat.abs_cast, Nat.abs_cast]
    --> ⊢ ↑(if m = 0 then 1 else 2) * ↑m ^ p * |cos (↑m * (x - node n k) + ↑p * π / 2)| ≤ 2 * ↑n ^ p * 1
    gcongr
    --> ⊢ ↑(if m = 0 then 1 else 2) ≤ 2
    · split_ifs <;> norm_num
    --> ⊢ m ≤ n
    · exact mem_range_succ_iff.1 hm
    --> ⊢ |cos (↑m * (x - node n k) + ↑p * π / 2)| ≤ 1
    · exact abs_cos_le_one _
  --> ⊢ #(range (n + 1)) • (2 * ↑n ^ p * 1) ≤ 2 * ↑n ^ p * ↑(2 * n + 1)
  · rw [card_range, nsmul_eq_mul, mul_one, mul_comm]; gcongr; /-> ⊢ n ≤ 2 * n -/ omega

theorem taylor_le (x0 : ℝ) (P : ℕ) (g : ℕ → ℝ → ℝ) (W : ℕ → ℝ) (G : ℝ) (hg : ∀ r x, HasDerivAt (g r) (g (r + 1) x) x)
    (hW : ∀ r < P, |g r x0| ≤ W r) (hG : ∀ x, |g P x| ≤ G) (x : ℝ) (hx : x0 ≤ x) :
    |g 0 x| ≤ ∑ r ∈ range P, W r * ((x - x0) ^ r / r.factorial) + G * ((x - x0) ^ P / P.factorial) := by
  induction P generalizing g W x with
  --> hW : ∀ r < 0, |g r x0| ≤ W r;  hG : ∀ (x : ℝ), |g 0 x| ≤ G
  --> ⊢ |g 0 x| ≤ ∑ r ∈ range 0, W r * ((x - x0) ^ r / ↑r.factorial) + G * ((x - x0) ^ 0 / ↑(Nat.factorial 0))
  | zero => simpa using hG x
  | succ P ih =>
    --> ih : ∀ (g : ℕ → ℝ → ℝ) (W : ℕ → ℝ), (∀ (r : ℕ) (x : ℝ), HasDerivAt (g r) (g (r + 1) x) x) → (∀ r < P, |g r x0| ≤ W r) → (∀ (x : ℝ), |g P x| ≤ G) → ∀ (x : ℝ), x0 ≤ x → |g 0 x| ≤ ∑ r ∈ range P, W r * ((x - x0) ^ r / ↑r.factorial) + G * ((x - x0) ^ P / ↑P.factorial)
    --> hW : ∀ r < P + 1, |g r x0| ≤ W r;  hG : ∀ (x : ℝ), |g (P + 1) x| ≤ G
    --> ⊢ |g 0 x| ≤ ∑ r ∈ range (P + 1), W r * ((x - x0) ^ r / ↑r.factorial) + G * ((x - x0) ^ (P + 1) / ↑(P + 1).factorial)
    have d : ∀ (r : ℕ) (y : ℝ), HasDerivAt (fun y => (y - x0) ^ (r + 1) / (r + 1).factorial) ((y - x0) ^ r / r.factorial) y := fun r y =>
      ((((hasDerivAt_id' y).sub_const x0).fun_pow (r + 1)).div_const _).congr_deriv (by simp [Nat.factorial_succ]; /-> r : ℕ;  y : ℝ  ⊢ (↑r + 1) * (y - x0) ^ r / ((↑r + 1) * ↑r.factorial) = (y - x0) ^ r / ↑r.factorial -/ field_simp)
    rw [sum_range_succ']
    --> ⊢ |g 0 x| ≤ ∑ k ∈ range P, W (k + 1) * ((x - x0) ^ (k + 1) / ↑(k + 1).factorial) + W 0 * ((x - x0) ^ 0 / ↑(Nat.factorial 0)) + …
    simp only [pow_zero, Nat.factorial_zero, Nat.cast_one, div_one, mul_one]
    --> ⊢ |g 0 x| ≤ … + W 0 + …
    exact image_norm_le_of_norm_deriv_right_le_deriv_boundary (a := x0) (b := x) (f := g 0) (f' := g 1)
      (fun y _ => (hg 0 y).continuousAt.continuousWithinAt) (fun y _ => (hg 0 y).hasDerivWithinAt)
      (B := fun y => ∑ r ∈ range P, W (r + 1) * ((y - x0) ^ (r + 1) / (r + 1).factorial) + W 0 + G * ((y - x0) ^ (P + 1) / (P + 1).factorial))
      (by simpa using hW 0 (by omega))
      (fun y => ((HasDerivAt.fun_sum fun r _ => (d r y).const_mul _).add_const _).fun_add ((d P y).const_mul G))
      (fun y hy => ih (fun r => g (r + 1)) (fun r => W (r + 1)) (fun r => hg (r + 1)) (fun r hr => hW _ (by omega)) hG y hy.1) ⟨hx, le_rfl⟩

def step (X : ℕ → ℝ) (i r : ℕ) : ℝ := (X (i + 1) - X i) ^ r / r.factorial
def Cell (X : ℕ → ℝ) (i : ℕ) : Set ℝ := Set.Icc (X i) (X (i + 1))

theorem taylor_cell {X : ℕ → ℝ} {i P : ℕ} (g : ℕ → ℝ → ℝ) {W : ℕ → ℝ} {G x : ℝ} (hx : x ∈ Cell X i)
    (hg : ∀ r x, HasDerivAt (g r) (g (r + 1) x) x) (hW : ∀ r < P, |g r (X i)| ≤ W r) (hG : ∀ x, |g P x| ≤ G) :
    |g 0 x| ≤ ∑ r ∈ range P, W r * step X i r + G * step X i P := by
  refine (taylor_le (X i) P g W G hg hW hG x hx.1).trans ?_
  --> ⊢ ∑ r ∈ range P, W r * ((x - X i) ^ r / ↑r.factorial) + G * ((x - X i) ^ P / ↑P.factorial) ≤ …
  have h1 := sub_nonneg.2 hx.1; have h2 := hx.2; have h3 := (abs_nonneg _).trans (hG 0)
  --> h1 : 0 ≤ x - X i;  h2 : x ≤ X (i + 1);  h3 : 0 ≤ G
  unfold step
  --> ⊢ … ≤ ∑ r ∈ range P, W r * ((X (i + 1) - X i) ^ r / ↑r.factorial) + G * ((X (i + 1) - X i) ^ P / ↑P.factorial)
  gcongr with r hr
  --> r : ℕ;  hr : r ∈ range P  ⊢ 0 ≤ W r
  exact (abs_nonneg _).trans (hW r (mem_range.1 hr))

theorem exists_cell {X : ℕ → ℝ} {n : ℕ} (hn : 0 < n) {x : ℝ} (h0 : X 0 ≤ x) (h1 : x ≤ X n) : ∃ i < n, x ∈ Cell X i := by
  induction n, hn using Nat.le_induction with
  --> h1 : x ≤ X (Nat.succ 0)  ⊢ ∃ i < Nat.succ 0, x ∈ Cell X i
  | base => exact ⟨0, by omega, h0, h1⟩
  | succ n _ ih =>
    --> hmn✝ : Nat.succ 0 ≤ n;  ih : x ≤ X n → ∃ i < n, x ∈ Cell X i;  h1 : x ≤ X (n + 1)
    --> ⊢ ∃ i < n + 1, x ∈ Cell X i
    rcases le_total x (X n) with h | h
    --> h : x ≤ X n
    · obtain ⟨i, a, b⟩ := ih h; /-> i : ℕ;  a : i < n;  b : x ∈ Cell X i -/ exact ⟨i, by omega, b⟩
    --> h : X n ≤ x
    · exact ⟨n, by omega, h, h1⟩

/-- Bounds on a function and its first two derivatives at a point. -/
def C2 (f : ℝ → ℝ) (x b0 b1 b2 : ℝ) : Prop :=
  ∃ f' f'' : ℝ → ℝ, (∀ y, HasDerivAt f (f' y) y) ∧ (∀ y, HasDerivAt f' (f'' y) y) ∧ |f x| ≤ b0 ∧ |f' x| ≤ b1 ∧ |f'' x| ≤ b2

theorem abs_add_le' {a b c d : ℝ} (h : |a| ≤ c) (k : |b| ≤ d) : |a + b| ≤ c + d := (abs_add_le _ _).trans (add_le_add h k)
theorem abs_mul_le' {a b c d : ℝ} (h : |a| ≤ c) (k : |b| ≤ d) : |a * b| ≤ c * d := by
  rw [abs_mul]; exact mul_le_mul h k (abs_nonneg _) ((abs_nonneg _).trans h)

namespace C2
variable {f g : ℝ → ℝ} {x b0 b1 b2 c0 c1 c2 : ℝ}
theorem const {c : ℝ} (h : |c| ≤ b0) : C2 (fun _ => c) x b0 0 0 :=
  ⟨fun _ => 0, fun _ => 0, fun y => hasDerivAt_const _ _, fun y => hasDerivAt_const _ _, h, by simp, by simp⟩
theorem le (h : C2 f x b0 b1 b2) : |f x| ≤ b0 := let ⟨_, _, _, _, h, _⟩ := h; h
theorem mono (h : C2 f x b0 b1 b2) (h0 : b0 ≤ c0) (h1 : b1 ≤ c1) (h2 : b2 ≤ c2) : C2 f x c0 c1 c2 :=
  let ⟨a, b, c, d, e0, e1, e2⟩ := h; ⟨a, b, c, d, e0.trans h0, e1.trans h1, e2.trans h2⟩
theorem congr (h : C2 f x b0 b1 b2) (e : ∀ x, g x = f x) : C2 g x b0 b1 b2 := by rwa [funext e]
theorem add (h : C2 f x b0 b1 b2) (k : C2 g x c0 c1 c2) : C2 (fun y => f y + g y) x (b0 + c0) (b1 + c1) (b2 + c2) :=
  let ⟨_, _, c, d, e0, e1, e2⟩ := h; let ⟨_, _, c', d', k0, k1, k2⟩ := k
  ⟨_, _, fun y => (c y).fun_add (c' y), fun y => (d y).fun_add (d' y), abs_add_le' e0 k0, abs_add_le' e1 k1, abs_add_le' e2 k2⟩
theorem mul (h : C2 f x b0 b1 b2) (k : C2 g x c0 c1 c2) :
    C2 (fun y => f y * g y) x (b0 * c0) (b1 * c0 + b0 * c1) (b2 * c0 + b1 * c1 + (b1 * c1 + b0 * c2)) :=
  let ⟨_, _, c, d, e0, e1, e2⟩ := h; let ⟨_, _, c', d', k0, k1, k2⟩ := k
  ⟨_, _, fun y => (c y).fun_mul (c' y), fun y => ((d y).fun_mul (c' y)).fun_add ((c y).fun_mul (d' y)), abs_mul_le' e0 k0,
    abs_add_le' (abs_mul_le' e1 k0) (abs_mul_le' e0 k1),
    abs_add_le' (abs_add_le' (abs_mul_le' e2 k0) (abs_mul_le' e1 k1)) (abs_add_le' (abs_mul_le' e1 k1) (abs_mul_le' e0 k2))⟩
theorem mulc (h : C2 f x b0 b1 b2) {c : ℝ} (k : |c| ≤ c0) : C2 (fun y => f y * c) x (b0 * c0) (b1 * c0) (b2 * c0) := by
  simpa using h.mul (const k)
theorem sub (h : C2 f x b0 b1 b2) (k : C2 g x c0 c1 c2) : C2 (fun y => f y - g y) x (b0 + c0) (b1 + c1) (b2 + c2) := by
  simpa [sub_eq_add_neg] using h.add (k.mulc (c := -1) (c0 := 1) (by simp))
theorem flip {c : ℝ} (h : C2 f (c - x) b0 b1 b2) : C2 (fun y => f (c - y)) x b0 b1 b2 :=
  let ⟨a, b, p, q, e0, e1, e2⟩ := h
  ⟨_, _, fun y => (p (c - y)).comp_const_sub c y, fun y => ((q (c - y)).comp_const_sub c y).fun_neg, e0, by simpa, by simpa⟩
theorem sum {k : ℕ} {F : ℕ → ℝ → ℝ} {B0 B1 B2 : ℕ → ℝ} (h : ∀ i < k, C2 (F i) x (B0 i) (B1 i) (B2 i)) :
    C2 (fun y => ∑ i ∈ range k, F i y) x (∑ i ∈ range k, B0 i) (∑ i ∈ range k, B1 i) (∑ i ∈ range k, B2 i) := by
  induction k with
  --> h : ∀ i < 0, C2 (F i) x (B0 i) (B1 i) (B2 i)
  --> ⊢ C2 (fun y => ∑ i ∈ range 0, F i y) x (∑ i ∈ range 0, B0 i) (∑ i ∈ range 0, B1 i) (∑ i ∈ range 0, B2 i)
  | zero => simpa using const (by simp)
  --> ih : (∀ i < k, C2 (F i) x (B0 i) (B1 i) (B2 i)) → C2 (fun y => ∑ i ∈ range k, F i y) x (∑ i ∈ range k, B0 i) (∑ i ∈ range k, B1 i) (∑ i ∈ range k, B2 i)
  --> h : ∀ i < k + 1, C2 (F i) x (B0 i) (B1 i) (B2 i)
  --> ⊢ C2 (fun y => ∑ i ∈ range (k + 1), F i y) x (∑ i ∈ range (k + 1), B0 i) (∑ i ∈ range (k + 1), B1 i) (∑ i ∈ range (k + 1), B2 i)
  | succ k ih => simpa [sum_range_succ] using (ih fun i hi => h i (by omega)).add (h k (by omega))
end C2

/-- A bound on the second derivative alone. -/
def D2 (f : ℝ → ℝ) (x b : ℝ) : Prop := ∃ b0 b1, C2 f x b0 b1 b
theorem C2.d2 {f : ℝ → ℝ} {x b0 b1 b2 b : ℝ} (h : C2 f x b0 b1 b2) (e : b2 ≤ b) : D2 f x b := ⟨_, _, h.mono le_rfl le_rfl e⟩

def fine (X : ℕ → ℝ) (s i a : ℕ) : ℝ := X i + a * ((X (i + 1) - X i) / s)
def slack (X : ℕ → ℝ) (s i t : ℕ) : ℝ := (t * ((X (i + 1) - X i) / s)) ^ 2 / 8

theorem grid {X : ℕ → ℝ} {s i t : ℕ} {b m x : ℝ} (f : ℝ → ℝ) (hs : 0 < s) (ht : s % t = 0) (hx : x ∈ Cell X i)
    (hf : ∀ x ∈ Cell X i, D2 f x b)
    (h : ∀ a < s / t + 1, fine X s i (a * t) ∈ Cell X i → m + slack X s i t * b ≤ f (fine X s i (a * t))) : m ≤ f x := by
  have e : s / t * t = s := Nat.div_mul_cancel (Nat.dvd_of_mod_eq_zero ht)
  have s0 : (0 : ℝ) < s := by positivity
  have d0 : 0 ≤ X (i + 1) - X i := by linarith [hx.1, hx.2]
  have top : fine X s i s = X (i + 1) := by unfold fine; field_simp; /-> ⊢ X i + (X (i + 1) - X i) = X (i + 1) -/ ring
  have mem : ∀ a ≤ s / t, fine X s i (a * t) ∈ Cell X i := fun a ha =>
    ⟨le_add_of_nonneg_right (by positivity), by rw [← top]; unfold fine; gcongr; rw [← e]; /-> a : ℕ;  ha : a ≤ s / t  ⊢ a * t ≤ s / t * t -/ gcongr⟩
  obtain ⟨a, ha, h1, h2⟩ := exists_cell (X := fun a => fine X s i (a * t)) (n := s / t) (x := x)
    (Nat.pos_of_ne_zero fun z => by rw [z] at e; omega) (by simpa [fine] using hx.1) (by simpa [e, top] using hx.2)
  --> a : ℕ;  ha : a < s / t;  h1 : (fun a => fine X s i (a * t)) a ≤ x
  --> h2 : x ≤ (fun a => fine X s i (a * t)) (a + 1)
  have m1 := mem a ha.le; have m2 := mem (a + 1) ha
  --> m1 : fine X s i (a * t) ∈ Cell X i;  m2 : fine X s i ((a + 1) * t) ∈ Cell X i
  have v1 := h a (by omega) m1; have v2 := h (a + 1) (by omega) m2
  --> v1 : m + slack X s i t * b ≤ f (fine X s i (a * t))
  --> v2 : m + slack X s i t * b ≤ f (fine X s i ((a + 1) * t))
  have sl : slack X s i t = (fine X s i ((a + 1) * t) - fine X s i (a * t)) ^ 2 / 8 := by unfold slack fine; push_cast; /-> ⊢ (↑t * ((X (i + 1) - X i) / ↑s)) ^ 2 / 8 = (X i + (↑a + 1) * ↑t * ((X (i + 1) - X i) / ↑s) - (X i + ↑a * ↑t * ((X (i + 1) - X i) / ↑s))) ^ 2 / 8 -/ ring
  simp only at h1 h2
  --> h1 : fine X s i (a * t) ≤ x;  h2 : x ≤ fine X s i ((a + 1) * t)
  generalize fine X s i (a * t) = u at *
  --> u : ℝ;  h1 : u ≤ x;  m1 : u ∈ Cell X i;  v1 : m + slack X s i t * b ≤ f u
  --> sl : slack X s i t = (fine X s i ((a + 1) * t) - u) ^ 2 / 8
  generalize fine X s i ((a + 1) * t) = v at *
  --> v : ℝ;  h2 : x ≤ v;  m2 : v ∈ Cell X i;  v2 : m + slack X s i t * b ≤ f v
  --> sl : slack X s i t = (v - u) ^ 2 / 8
  obtain ⟨_, _, f', f'', p, q, -, -, b0⟩ := hf x hx
  --> f' f'' : ℝ → ℝ;  p : ∀ (y : ℝ), HasDerivAt f (f' y) y;  q : ∀ (y : ℝ), HasDerivAt f' (f'' y) y
  --> b0 : |f'' x| ≤ b
  have cc : ConcaveOn ℝ (Cell X i) fun y => f y - b / 2 * (y - (u + v) / 2) ^ 2 := by
    have d : ∀ y, HasDerivAt (fun y => f y - b / 2 * (y - (u + v) / 2) ^ 2) (f' y - b * (y - (u + v) / 2)) y := fun y =>
      ((p y).fun_sub ((((hasDerivAt_id' y).sub_const _).fun_pow 2).const_mul _)).congr_deriv (by simp; /-> y : ℝ  ⊢ b / 2 * (2 * (y - (u + v) / 2)) = b * (y - (u + v) / 2) -/ ring)
    refine concaveOn_of_hasDerivWithinAt2_nonpos (convex_Icc _ _) (fun y _ => (d y).continuousAt.continuousWithinAt)
      (fun y _ => (d y).hasDerivWithinAt) (fun y _ => ((q y).fun_sub (((hasDerivAt_id' y).sub_const _).const_mul b)).hasDerivWithinAt) fun y hy => ?_
    --> y : ℝ;  hy : y ∈ interior (Set.Icc (X i) (X (i + 1)))  ⊢ f'' y - b * 1 ≤ 0
    obtain ⟨_, _, g', g'', p', q', -, -, k⟩ := hf y (interior_subset hy)
    --> g' g'' : ℝ → ℝ;  p' : ∀ (y : ℝ), HasDerivAt f (g' y) y;  q' : ∀ (y : ℝ), HasDerivAt g' (g'' y) y
    --> k : |g'' y| ≤ b
    obtain rfl : f' = g' := funext fun y => (p y).unique (p' y)
    rw [(q y).unique (q' y)]; /-> ⊢ g'' y - b * 1 ≤ 0 -/ linarith [le_abs_self (g'' y)]
  have := cc.min_le_of_mem_Icc m1 m2 ⟨h1, h2⟩
  --> this : min (f u - b / 2 * (u - (u + v) / 2) ^ 2) (f v - b / 2 * (v - (u + v) / 2) ^ 2) ≤ f x - b / 2 * (x - (u + v) / 2) ^ 2
  have b0 := (abs_nonneg _).trans b0
  --> b0 : 0 ≤ b
  have p : 0 ≤ b * (x - (u + v) / 2) ^ 2 := by positivity
  rw [sl] at v1 v2
  --> v1 : m + (v - u) ^ 2 / 8 * b ≤ f u;  v2 : m + (v - u) ^ 2 / 8 * b ≤ f v
  rcases min_le_iff.1 this with k | k <;> nlinarith

def wave (n p m c : ℕ) (x : ℝ) : ℝ := ((if m = 0 then 1 else 2 : ℕ) : ℝ) * (m : ℝ) ^ p * cos (m * x + p * π / 2 + c * π / 2) / (2 * n + 1 : ℕ)
def row (nx ny : ℕ) (f : ℝ → ℝ → ℝ) (r : ℕ) (x : ℝ) (l : ℕ) : ℝ := ∑ m ∈ range (nx + 1), ∑ c ∈ range 2,
  (∑ k ∈ range (2 * nx + 1), f (node nx k) (node ny l) * cos (m * node nx k + c * π / 2)) * wave nx r m c x
theorem row_eq (nx ny : ℕ) (f : ℝ → ℝ → ℝ) (r : ℕ) (x : ℝ) (l : ℕ) : row nx ny f r x l = ∑ k ∈ range (2 * nx + 1), f (node nx k) (node ny l) * ker nx r k x := by
  simp only [row, ker, sum_mul, sum_div, mul_sum]; rw [sum_comm_cycle]
  --> ⊢ ∑ z ∈ range (2 * nx + 1), ∑ x_1 ∈ range (nx + 1), ∑ y ∈ range 2, f (node nx z) (node ny l) * cos (↑x_1 * node nx z + ↑y * π / 2) * wave nx r x_1 y x = ∑ x_1 ∈ range (2 * nx + 1), ∑ i ∈ range (nx + 1), f (node nx x_1) (node ny l) * (↑(if i = 0 then 1 else 2) * ↑i ^ r * cos (↑i * (x - node nx x_1) + ↑r * π / 2) / ↑(2 * nx + 1))
  refine sum_congr rfl fun k _ => sum_congr rfl fun m _ => ?_
  --> k : ℕ;  x✝¹ : k ∈ range (2 * nx + 1);  m : ℕ;  x✝ : m ∈ range (nx + 1)
  --> ⊢ ∑ y ∈ range 2, f (node nx k) (node ny l) * cos (↑m * node nx k + ↑y * π / 2) * wave nx r m y x = f (node nx k) (node ny l) * (↑(if m = 0 then 1 else 2) * ↑m ^ r * cos (↑m * (x - node nx k) + ↑r * π / 2) / ↑(2 * nx + 1))
  rw [show m * (x - node nx k) + r * π / 2 = m * x + r * π / 2 - m * node nx k by ring, cos_sub]
  --> ⊢ … = f (node nx k) (node ny l) * (↑(if m = 0 then 1 else 2) * ↑m ^ r * (cos (↑m * x + ↑r * π / 2) * cos (↑m * node nx k) + sin (↑m * x + ↑r * π / 2) * sin (↑m * node nx k)) / ↑(2 * nx + 1))
  simp only [wave, sum_range_succ, sum_range_zero, Nat.cast_zero, Nat.cast_one, zero_mul, one_mul, zero_div, add_zero, cos_add_pi_div_two]; /-> ⊢ 0 + f (node nx k) (node ny l) * cos (↑m * node nx k) * (↑(if m = 0 then 1 else 2) * ↑m ^ r * cos (↑m * x + ↑r * π / 2) / ↑(2 * nx + 1)) + f (node nx k) (node ny l) * -sin (↑m * node nx k) * (↑(if m = 0 then 1 else 2) * ↑m ^ r * -sin (↑m * x + ↑r * π / 2) / ↑(2 * nx + 1)) = … -/ ring
def jet (nx ny : ℕ) (f : ℝ → ℝ → ℝ) (r s : ℕ) (x y : ℝ) : ℝ := ∑ l ∈ range (2 * ny + 1), row nx ny f r x l * ker ny s l y
/-- A bound on a partial derivative of `f` throughout a cell, from its values at the nodes. -/
def bnd (nx ny : ℕ) (P : ℕ → ℕ → ℕ) (X Y : ℕ → ℝ) (f : ℝ → ℝ → ℝ) (p q i j : ℕ) : ℝ :=
  ∑ r ∈ range (P i 0), (∑ s ∈ range (P i (r + 1)), |jet nx ny f (p + r) (q + s) (X i) (Y j)| * step Y j s +
    (∑ l ∈ range (2 * ny + 1), |row nx ny f (p + r) (X i) l|) * (2 * (ny : ℝ) ^ (q + (P i (r + 1)))) * step Y j (P i (r + 1))) * step X i r +
  (∑ l ∈ range (2 * ny + 1), ∑ k ∈ range (2 * nx + 1), |f (node nx k) (node ny l)|) * (2 * (nx : ℝ) ^ (p + P i 0)) * (2 * (ny : ℝ) ^ q) * step X i (P i 0)

theorem ksum_le (n p : ℕ) (c : ℕ → ℝ) (x : ℝ) :
    |∑ k ∈ range (2 * n + 1), c k * ker n p k x| ≤ (∑ k ∈ range (2 * n + 1), |c k|) * (2 * (n : ℝ) ^ p) := by
  rw [sum_mul]; /-> ⊢ |∑ k ∈ range (2 * n + 1), c k * ker n p k x| ≤ ∑ i ∈ range (2 * n + 1), |c i| * (2 * ↑n ^ p) -/ exact (abs_sum_le_sum_abs _ _).trans (sum_le_sum fun k _ => abs_mul_le' le_rfl (by simpa using ker_le n p k x))

def TP2 (nx ny : ℕ) (f : ℝ → ℝ → ℝ) : Prop := (∀ y, TP nx fun x => f x y) ∧ ∀ x, TP ny fun y => f x y
section
variable {nx ny : ℕ} {f : ℝ → ℝ → ℝ} {X Y : ℕ → ℝ} {i j : ℕ} {x y : ℝ}
theorem jet_dx (r s : ℕ) (x y : ℝ) : HasDerivAt (jet nx ny f r s · y) (jet nx ny f (r + 1) s x y) x :=
  by simp only [jet, row_eq]; /-> ⊢ HasDerivAt (fun x => ∑ x_1 ∈ range (2 * ny + 1), (∑ k ∈ range (2 * nx + 1), f (node nx k) (node ny x_1) * ker nx r k x) * ker ny s x_1 y) (∑ x_1 ∈ range (2 * ny + 1), (∑ k ∈ range (2 * nx + 1), f (node nx k) (node ny x_1) * ker nx (r + 1) k x) * ker ny s x_1 y) x -/ exact HasDerivAt.fun_sum fun _ _ => (HasDerivAt.fun_sum fun _ _ => (ker_deriv ..).const_mul _).mul_const _
theorem jet_dy (r s : ℕ) (x y : ℝ) : HasDerivAt (jet nx ny f r s x ·) (jet nx ny f r (s + 1) x y) y :=
  HasDerivAt.fun_sum fun _ _ => (ker_deriv ..).const_mul _
theorem jet_le (P : ℕ → ℕ → ℕ) (p q : ℕ) (hx : x ∈ Cell X i) (hy : y ∈ Cell Y j) : |jet nx ny f p q x y| ≤ bnd nx ny P X Y f p q i j := by
  refine taylor_cell (fun r x => jet nx ny f (p + r) q x y) hx (fun r x => jet_dx ..) (fun r _ => ?_) fun x => ?_
  --> r : ℕ;  x✝ : r < P i 0
  --> ⊢ |jet nx ny f (p + r) q (X i) y| ≤ ∑ s ∈ range (P i (r + 1)), |jet nx ny f (p + r) (q + s) (X i) (Y j)| * step Y j s + (∑ l ∈ range (2 * ny + 1), |row nx ny f (p + r) (X i) l|) * (2 * ↑ny ^ (q + P i (r + 1))) * step Y j (P i (r + 1))
  · exact taylor_cell (fun s y => jet nx ny f (p + r) (q + s) (X i) y) hy (fun s y => jet_dy ..) (fun s _ => le_rfl) fun y => ksum_le ..
  --> hx : x✝ ∈ Cell X i
  --> ⊢ |jet nx ny f (p + P i 0) q x y| ≤ (∑ l ∈ range (2 * ny + 1), ∑ k ∈ range (2 * nx + 1), |f (node nx k) (node ny l)|) * (2 * ↑nx ^ (p + P i 0)) * (2 * ↑ny ^ q)
  · refine (ksum_le ..).trans ?_
    --> ⊢ (∑ k ∈ range (2 * ny + 1), |row nx ny f (p + P i 0) x k|) * (2 * ↑ny ^ q) ≤ …
    gcongr ?_ * _
    --> ⊢ ∑ k ∈ range (2 * ny + 1), |row nx ny f (p + P i 0) x k| ≤ …
    simp only [row_eq]; rw [sum_mul]; /-> ⊢ ∑ x_1 ∈ range (2 * ny + 1), |∑ k ∈ range (2 * nx + 1), f (node nx k) (node ny x_1) * ker nx (p + P i 0) k x| ≤ ∑ i_1 ∈ range (2 * ny + 1), (∑ k ∈ range (2 * nx + 1), |f (node nx k) (node ny i_1)|) * (2 * ↑nx ^ (p + P i 0)) -/ exact sum_le_sum fun l _ => ksum_le ..
theorem TP2.eq (h : TP2 nx ny f) (x y : ℝ) : jet nx ny f 0 0 x y = f x y :=
  (sum_congr rfl fun l _ => by rw [row_eq, ← (h.1 _).interp x]).trans ((h.2 x).interp y).symm

/-- The five bounds that we keep for a cell: on f, its first two derivatives in x, and its first two in y. -/
def Bd (f : ℝ → ℝ → ℝ) (x y : ℝ) (b : ℕ → ℝ) : Prop := C2 (f · y) x (b 0) (b 1) (b 2) ∧ C2 (f x ·) y (b 0) (b 3) (b 4)
def bnd5 (nx ny : ℕ) (P : ℕ → ℕ → ℕ → ℕ) (X Y : ℕ → ℝ) (f : ℝ → ℝ → ℝ) (i j o : ℕ) : ℝ := bnd nx ny (P o) X Y f (if o < 3 then o else 0) (o - 2) i j
theorem TP2.bd (h : TP2 nx ny f) (P : ℕ → ℕ → ℕ → ℕ) (hx : x ∈ Cell X i) (hy : y ∈ Cell Y j) : Bd f x y (bnd5 nx ny P X Y f i j) :=
  ⟨C2.congr ⟨_, _, fun x => jet_dx 0 0 x y, fun x => jet_dx 1 0 x y, jet_le (P 0) 0 0 hx hy, jet_le (P 1) 1 0 hx hy, jet_le (P 2) 2 0 hx hy⟩ fun _ => (h.eq ..).symm,
   C2.congr ⟨_, _, jet_dy 0 0 x, jet_dy 0 1 x, jet_le (P 0) 0 0 hx hy, jet_le (P 3) 0 1 hx hy, jet_le (P 4) 0 2 hx hy⟩ fun _ => (h.eq ..).symm⟩
end

def bil (d : ℕ) (A : ℕ → ℕ → ℝ) (y z : ℕ → ℝ) : ℝ := ∑ p ∈ range d, ∑ q ∈ range d, A p q * (y p * z q)
def dot2 (d : ℕ) (m y : ℕ → ℝ) : ℝ := ∑ p ∈ range d, m p * y p ^ 2
def rsum (d : ℕ) (B : ℕ → ℕ → ℝ) (p : ℕ) : ℝ := ∑ q ∈ range d, (B p q + B q p) / 2

theorem C2.bil2 {d : ℕ} {A : ℝ → ℕ → ℕ → ℝ} {x : ℝ} {B0 B1 B2 : ℕ → ℕ → ℝ}
    (h : ∀ p < d, ∀ q < d, C2 (A · p q) x (B0 p q) (B1 p q) (B2 p q)) (y z : ℕ → ℝ) :
    C2 (fun s => bil d (A s) y z + bil d (A s) z y) x (dot2 d (rsum d B0) y + dot2 d (rsum d B0) z)
      (dot2 d (rsum d B1) y + dot2 d (rsum d B1) z) (dot2 d (rsum d B2) y + dot2 d (rsum d B2) z) := by
  have e : ∀ B : ℕ → ℕ → ℝ, dot2 d (rsum d B) y + dot2 d (rsum d B) z =
      ∑ p ∈ range d, ∑ q ∈ range d, B p q * ((y p ^ 2 + z p ^ 2) / 2 + (y q ^ 2 + z q ^ 2) / 2) := fun B => by
    --> B : ℕ → ℕ → ℝ
    --> ⊢ dot2 d (rsum d B) y + dot2 d (rsum d B) z = ∑ p ∈ range d, ∑ q ∈ range d, B p q * ((y p ^ 2 + z p ^ 2) / 2 + (y q ^ 2 + z q ^ 2) / 2)
    simp only [mul_add, sum_add_distrib]
    --> ⊢ … = ∑ x ∈ range d, ∑ x_1 ∈ range d, B x x_1 * ((y x ^ 2 + z x ^ 2) / 2) + ∑ x ∈ range d, ∑ x_1 ∈ range d, B x x_1 * ((y x_1 ^ 2 + z x_1 ^ 2) / 2)
    conv_rhs => rhs; rw [sum_comm]
    --> ⊢ … = … + ∑ y_1 ∈ range d, ∑ x ∈ range d, B x y_1 * ((y y_1 ^ 2 + z y_1 ^ 2) / 2)
    simp only [dot2, rsum, sum_mul, ← sum_add_distrib]
    --> ⊢ ∑ x ∈ range d, ∑ x_1 ∈ range d, ((B x x_1 + B x_1 x) / 2 * y x ^ 2 + (B x x_1 + B x_1 x) / 2 * z x ^ 2) = ∑ x ∈ range d, ∑ x_1 ∈ range d, (B x x_1 * ((y x ^ 2 + z x ^ 2) / 2) + B x_1 x * ((y x ^ 2 + z x ^ 2) / 2))
    exact sum_congr rfl fun p _ => sum_congr rfl fun q _ => by push_cast; /-> p : ℕ;  x✝¹ : p ∈ range d;  q : ℕ;  x✝ : q ∈ range d  ⊢ (B p q + B q p) / 2 * y p ^ 2 + (B p q + B q p) / 2 * z p ^ 2 = B p q * ((y p ^ 2 + z p ^ 2) / 2) + B q p * ((y p ^ 2 + z p ^ 2) / 2) -/ ring
  simp only [e]
  --> ⊢ C2 … x (∑ p ∈ range d, ∑ q ∈ range d, B0 p q * ((y p ^ 2 + z p ^ 2) / 2 + (y q ^ 2 + z q ^ 2) / 2)) (∑ p ∈ range d, ∑ q ∈ range d, B1 p q * ((y p ^ 2 + z p ^ 2) / 2 + (y q ^ 2 + z q ^ 2) / 2)) (∑ p ∈ range d, ∑ q ∈ range d, B2 p q * ((y p ^ 2 + z p ^ 2) / 2 + (y q ^ 2 + z q ^ 2) / 2))
  simp only [bil, ← sum_add_distrib, ← mul_add]
  --> ⊢ C2 (fun s => ∑ x ∈ range d, ∑ x_1 ∈ range d, A s x x_1 * (y x * z x_1 + z x * y x_1)) x … … …
  refine C2.sum fun p hp => C2.sum fun q hq => (h p hp q hq).mulc (abs_le.2 ⟨?_, ?_⟩)
  --> p : ℕ;  hp : p < d;  q : ℕ;  hq : q < d
  --> ⊢ -((y p ^ 2 + z p ^ 2) / 2 + (y q ^ 2 + z q ^ 2) / 2) ≤ y p * z q + z p * y q
  · nlinarith [sq_nonneg (y p + z q), sq_nonneg (z p + y q)]
  --> p : ℕ;  hp : p < d;  q : ℕ;  hq : q < d
  --> ⊢ y p * z q + z p * y q ≤ (y p ^ 2 + z p ^ 2) / 2 + (y q ^ 2 + z q ^ 2) / 2
  · nlinarith [sq_nonneg (y p - z q), sq_nonneg (z p - y q)]
theorem C2.bil1 {d : ℕ} {A : ℝ → ℕ → ℕ → ℝ} {x : ℝ} {B0 B1 B2 : ℕ → ℕ → ℝ}
    (h : ∀ p < d, ∀ q < d, C2 (A · p q) x (B0 p q) (B1 p q) (B2 p q)) (y : ℕ → ℝ) :
    C2 (fun s => bil d (A s) y y) x (dot2 d (rsum d B0) y) (dot2 d (rsum d B1) y) (dot2 d (rsum d B2) y) :=
  (((C2.bil2 h y y).mulc (c := 1 / 2) (c0 := 1 / 2) (by norm_num [abs_le])).congr fun s => by ring).mono (by linarith) (by linarith) (by linarith)

def PSD (n : ℕ) (m : ℕ → ℕ → ℝ) : Prop := … (left out)

/-- A matrix of trigonometric polynomials is positive if it is so, with a margin, on a grid. -/
theorem matrix_check {d nx ny cx cy sx sy : ℕ} {X Y : ℕ → ℝ} (F : ℕ → ℕ → ℝ → ℝ → ℝ) (P : ℕ → ℕ → ℕ → ℕ → ℕ → ℕ) (tx ty : ℕ → ℕ → ℕ) (pen : ℕ → ℕ → ℝ)
    (hF : ∀ p < d, ∀ q < d, TP2 nx ny (F p q)) (h0 : 0 < cx ∧ 0 < cy ∧ 0 < sx ∧ 0 < sy)
    (h : ∀ i < cx, ∀ j < cy, sx % tx i j = 0 ∧ sy % ty i j = 0 ∧ ∀ a < sx / tx i j + 1, ∀ b < sy / ty i j + 1,
      PSD d fun p q => jet nx ny (F p q) 0 0 (fine X sx i (a * tx i j)) (fine Y sy j (b * ty i j)) - (if p = q then
        slack X sx i (tx i j) * rsum d (fun p q => bnd5 nx ny (P p q) X Y (F p q) i j 2) p +
        slack Y sy j (ty i j) * rsum d (fun p q => bnd5 nx ny (P p q) X Y (F p q) i j 4) p else 0) + pen p q)
    {x y : ℝ} (hx : x ∈ Set.Icc (X 0) (X cx)) (hy : y ∈ Set.Icc (Y 0) (Y cy)) (z : ℕ → ℝ) (hz : bil d pen z z = 0) :
    0 ≤ bil d (fun p q => F p q x y) z z := by
  obtain ⟨i, hi, hx⟩ := exists_cell h0.1 hx.1 hx.2
  --> i : ℕ;  hi : i < cx;  hx : x ∈ Cell X i
  obtain ⟨j, hj, hy⟩ := exists_cell h0.2.1 hy.1 hy.2
  --> j : ℕ;  hj : j < cy;  hy : y ∈ Cell Y j
  obtain ⟨t1, t2, h⟩ := h i hi j hj
  --> t1 : sx % tx i j = 0;  t2 : sy % ty i j = 0
  --> h : ∀ a < sx / tx i j + 1, ∀ b < sy / ty i j + 1, PSD d fun p q => (jet nx ny (F p q) 0 0 (fine X sx i (a * tx i j)) (fine Y sy j (b * ty i j)) - if p = q then slack X sx i (tx i j) * rsum d (fun p q => bnd5 nx ny (P p q) X Y (F p q) i j 2) p + slack Y sy j (ty i j) * rsum d (fun p q => bnd5 nx ny (P p q) X Y (F p q) i j 4) p else 0) + pen p q
  refine grid (fun x => bil d (fun p q => F p q x y) z z) h0.2.2.1 t1 hx
    (fun x hx => (C2.bil1 (A := fun x p q => F p q x y) (fun p hp q hq => ((hF p hp q hq).bd (P p q) hx hy).1) z).d2 le_rfl) fun a ha hx => ?_
  --> a : ℕ;  ha : a < sx / tx i j + 1;  hx : fine X sx i (a * tx i j) ∈ Cell X i
  --> ⊢ 0 + slack X sx i (tx i j) * dot2 d (rsum d fun p q => bnd5 nx ny (P p q) X Y (F p q) i j 2) z ≤ bil d (fun p q => F p q (fine X sx i (a * tx i j)) y) z z
  refine grid (fun y => bil d (fun p q => F p q _ y) z z) h0.2.2.2 t2 hy
    (fun y hy => (C2.bil1 (A := fun y p q => F p q _ y) (fun p hp q hq => ((hF p hp q hq).bd (P p q) hx hy).2) z).d2 le_rfl) fun b hb hy => ?_
  --> b : ℕ;  hb : b < sy / ty i j + 1;  hy : fine Y sy j (b * ty i j) ∈ Cell Y j
  --> ⊢ … + slack Y sy j (ty i j) * dot2 d (rsum d fun p q => bnd5 nx ny (P p q) X Y (F p q) i j 4) z ≤ bil d (fun p q => F p q (fine X sx i (a * tx i j)) (fine Y sy j (b * ty i j))) z z
  rw [← sub_nonneg]
  --> ⊢ 0 ≤ … - (0 + slack X sx i (tx i j) * dot2 d (rsum d fun p q => bnd5 nx ny (P p q) X Y (F p q) i j 2) z + slack Y sy j (ty i j) * dot2 d (rsum d fun p q => bnd5 nx ny (P p q) X Y (F p q) i j 4) z)
  refine (h a ha b hb z).trans_eq ?_
  rw [← add_zero (_ - _)]; conv_rhs => rhs; rw [← hz]
  simp only [bil, dot2, zero_add, mul_sum, ← sum_add_distrib, ← sum_sub_distrib]
  refine sum_congr rfl fun p hp => ?_
  --> p : ℕ;  hp : p ∈ range d  ⊢ (long)
  conv_lhs => simp only [mul_add _ _ (pen _ _), add_mul _ (_ * pen _ _), sum_add_distrib]
  congr 1; swap; /-> ⊢ ∑ x ∈ range d, z p * pen p x * z x = ∑ q ∈ range d, pen p q * (z p * z q) -/ exact sum_congr rfl fun _ _ => by ring
  simp only [mul_sub, sub_mul, sum_sub_distrib, Nat.cast_zero, mul_ite, ite_mul, mul_zero, zero_mul, sum_ite_eq, hp, if_true]
  congr 1
  --> ⊢ ∑ x ∈ range d, z p * jet nx ny (F p x) 0 0 (fine X sx i (a * tx i j)) (fine Y sy j (b * ty i j)) * z x = ∑ x ∈ range d, F p x (fine X sx i (a * tx i j)) (fine Y sy j (b * ty i j)) * (z p * z x)
  · exact sum_congr rfl fun q hq => by rw [(hF p (mem_range.1 hp) q (mem_range.1 hq)).eq]; /-> q : ℕ;  hq : q ∈ range d  ⊢ z p * F p q (fine X sx i (a * tx i j)) (fine Y sy j (b * ty i j)) * z q = F p q (fine X sx i (a * tx i j)) (fine Y sy j (b * ty i j)) * (z p * z q) -/ ring
  --> ⊢ z p * (slack X sx i (tx i j) * rsum d (fun p q => …) p + slack Y sy j (ty i j) * rsum d (fun p q => …) p) * z p = slack X sx i (tx i j) * (rsum d (fun p q => bnd5 nx ny (P p q) X Y (F p q) i j 2) p * z p ^ 2) + slack Y sy j (ty i j) * (rsum d (fun p q => bnd5 nx ny (P p q) X Y (F p q) i j 4) p * z p ^ 2)
  · ring
end Dip
end

/-! # Approximate ground states -/
noncomputable section
namespace Dip
open Finset Filter Topology
open scoped ContDiff Convolution

abbrev Cfg (N : ℕ) := Fin N → ℂ
variable {N : ℕ}

def SmAlg (N : ℕ) : Subalgebra ℝ (Cfg N → ℝ) where
  carrier := {f | ContDiff ℝ ∞ f}
  mul_mem' := fun {f g} (a : ContDiff ℝ ∞ f) (b : ContDiff ℝ ∞ g) => a.mul b
  add_mem' := fun {f g} (a : ContDiff ℝ ∞ f) (b : ContDiff ℝ ∞ g) => a.add b
  algebraMap_mem' c := (contDiff_const : ContDiff ℝ ∞ fun _ : Cfg N => c)
/-- The ring of smooth functions of the positions. -/
def Sm (N : ℕ) : Type := SmAlg N
instance : CommRing (Sm N) := inferInstanceAs (CommRing (SmAlg N))
@[coe] def Sm.fn (f : Sm N) : Cfg N → ℝ := f.1
instance : CoeFun (Sm N) fun _ => Cfg N → ℝ := ⟨Sm.fn⟩
def Sm.mk (f : Cfg N → ℝ) (h : ContDiff ℝ ∞ f) : Sm N := ⟨f, h⟩
def cst : ℝ →+* Sm N := algebraMap ℝ (SmAlg N)
section
variable (f g : Sm N) (x v w : Cfg N)
@[ext] theorem Sm.ext {f g : Sm N} (h : ∀ x, f x = g x) : f = g := Subtype.ext (funext h)
@[fun_prop] theorem Sm.smooth : ContDiff ℝ ∞ f := f.2
@[fun_prop] theorem Sm.cont : Continuous f := f.smooth.continuous
theorem Sm.diff : Differentiable ℝ f := f.smooth.differentiable (by simp)
@[simp] theorem Sm.mk_ap (f : Cfg N → ℝ) (h) : (Sm.mk f h).fn = f := rfl
@[simp] theorem Sm.add_ap : (f + g) x = f x + g x := rfl
@[simp] theorem Sm.sub_ap : (f - g) x = f x - g x := rfl
@[simp] theorem Sm.mul_ap : (f * g) x = f x * g x := rfl
@[simp] theorem Sm.neg_ap : (-f) x = -f x := rfl
@[simp] theorem Sm.zero_ap : (0 : Sm N) x = 0 := rfl
@[simp] theorem Sm.one_ap : (1 : Sm N) x = 1 := rfl
@[simp] theorem Sm.pow_ap (n : ℕ) : (f ^ n) x = f x ^ n := rfl
@[simp] theorem Sm.cst_ap (c : ℝ) : (cst c : Sm N) x = c := rfl
@[simp] theorem Sm.sum_ap {ι} (s : Finset ι) (F : ι → Sm N) : (∑ i ∈ s, F i) x = ∑ i ∈ s, F i x :=
  map_sum (⟨⟨fun f : Sm N => f x, rfl⟩, fun _ _ => rfl⟩ : Sm N →+ ℝ) F s

def Dv (v : Cfg N) : Sm N →+ Sm N := AddMonoidHom.mk'
  (fun f => Sm.mk (fun x => fderiv ℝ f x v) ((f.smooth.fderiv_right (by simp)).clm_apply contDiff_const))
  fun f g => Sm.ext fun x => congr($(fderiv_add (f.diff x) (g.diff x)) v)
theorem Dv_ap : Dv v f x = fderiv ℝ f x v := rfl
theorem Dv_line : HasDerivAt (fun t : ℝ => f (x + t • v)) (Dv v f x) 0 := (f.diff x).hasFDerivAt.hasLineDerivAt v
@[simp] theorem Dv_mul : Dv v (f * g) = Dv v f * g + f * Dv v g :=
  Sm.ext fun x => ((Dv_line (f * g) x v).unique ((Dv_line f x v).fun_mul (Dv_line g x v))).trans (by rw [zero_smul, add_zero]; /-> ⊢ ↑((Dv v) f) x * ↑g x + ↑f x * ↑((Dv v) g) x = ↑((Dv v) f * g + f * (Dv v) g) x -/ rfl)
@[simp] theorem Dv_cst (c : ℝ) : Dv v (cst c) = 0 := Sm.ext fun x => (Dv_line (cst c) x v).unique (hasDerivAt_const _ c)
theorem Dv_comm : Dv v (Dv w f) = Dv w (Dv v f) := Sm.ext fun x => by
  --> ⊢ ↑((Dv v) ((Dv w) f)) x = ↑((Dv w) ((Dv v) f)) x
  have d : DifferentiableAt ℝ (fderiv ℝ f) x := (f.smooth.fderiv_right (m := 1) (by norm_cast)).differentiable (by simp) x
  show fderiv ℝ (fun x => fderiv ℝ f x w) x v = fderiv ℝ (fun x => fderiv ℝ f x v) x w
  simpa [fderiv_clm_apply d (differentiableAt_const _)] using (f.smooth.contDiffAt (x := x)).isSymmSndFDerivAt (by simp; norm_cast) v w
theorem Dv_smul (c : ℝ) : Dv (c • v) f = cst c * Dv v f := Sm.ext fun x => by simp [Dv_ap]
theorem Dv_sum {ι} (s : Finset ι) (v : ι → Cfg N) : Dv (∑ i ∈ s, v i) f = ∑ i ∈ s, Dv (v i) f := Sm.ext fun x => by simp [Dv_ap]
theorem Dv_single (i : Fin N) (k : ℂ) : Dv (Pi.single i k) f x = k.re * Dv (Pi.single i 1) f x + k.im * Dv (Pi.single i Complex.I) f x := by
  have : (Pi.single i k : Cfg N) = k.re • (Pi.single i 1 : Cfg N) + k.im • (Pi.single i Complex.I : Cfg N) := by
    rw [← Pi.single_smul, ← Pi.single_smul, ← Pi.single_add]; /-> ⊢ Pi.single i k = Pi.single i (k.re • 1 + k.im • Complex.I) -/ simp
  rw [Dv_ap, this, map_add, map_smul, map_smul]; /-> ⊢ k.re • (fderiv ℝ (↑f) x) (Pi.single i 1) + k.im • (fderiv ℝ (↑f) x) (Pi.single i Complex.I) = … -/ rfl
end

def CS (f : Sm N) : Prop := HasCompactSupport f.fn
namespace CS
variable {f g : Sm N}
theorem add (a : CS f) (b : CS g) : CS (f + g) := HasCompactSupport.add a b
theorem sub (a : CS f) (b : CS g) : CS (f - g) := HasCompactSupport.sub a b
theorem left (a : CS f) : CS (f * g) := HasCompactSupport.mul_right a
theorem right (a : CS g) : CS (f * g) := HasCompactSupport.mul_left a
theorem dv {v : Cfg N} (a : CS f) : CS (Dv v f) := HasCompactSupport.fderiv_apply ℝ a v
theorem sum {ι} {s : Finset ι} {F : ι → Sm N} (h : ∀ i, CS (F i)) : CS (∑ i ∈ s, F i) :=
  sum_induction F CS (fun _ _ => add) HasCompactSupport.zero fun i _ => h i
theorem int (a : CS f) : Integrable f := f.cont.integrable_of_hasCompactSupport a
end CS
/-- The scalar product of two gradients. -/
def gr (f g : Sm N) : Sm N := ∑ i, (Dv (Pi.single i 1) f * Dv (Pi.single i 1) g + Dv (Pi.single i Complex.I) f * Dv (Pi.single i Complex.I) g)
theorem CS.gr {f g : Sm N} (a : CS f) : CS (gr f g) := .sum fun _ => a.dv.left.add a.dv.left
syntax "cs" : tactic
macro_rules | `(tactic| cs) => `(tactic| with_reducible first
  | assumption | (apply CS.dv; cs) | (apply CS.gr; cs) | (apply CS.add <;> cs) | (apply CS.sub <;> cs) | (apply CS.right; cs) | (apply CS.left; cs) | (apply CS.sum; intro _; cs))

theorem exists_int (N : ℕ) : ∃ I : (Cfg N → ℝ) →ₗ[ℝ] ℝ, ∀ f, Integrable f → I f = ∫ x, f x := by
  let p : Submodule ℝ (Cfg N → ℝ) := ⟨⟨⟨{f | Integrable f volume}, by intro f g a b; exact Integrable.add a b⟩, integrable_zero _ _ _⟩, fun c _ h => Integrable.smul c h⟩
  obtain ⟨I, h⟩ := LinearMap.exists_extend (p := p) ⟨⟨fun f => ∫ x, f.1 x, fun f g => integral_add f.2 g.2⟩, fun c f => integral_smul c f.1⟩
  --> I : (Cfg N → ℝ) →ₗ[ℝ] ℝ
  --> h : I ∘ₗ p.subtype = { toFun := fun f => ∫ (x : Cfg N), ↑f x, map_add' := ⋯, map_smul' := ⋯ }
  exact ⟨I, fun f hf => congr($h ⟨f, hf⟩)⟩
/-- The integral, extended linearly to all smooth functions. -/
def In : Sm N →+ ℝ := AddMonoidHom.mk' (fun f => (exists_int N).choose f) fun f g => map_add _ f.fn g.fn
theorem In_cst (c : ℝ) (f : Sm N) : In (cst c * f) = c * In f := map_smul (exists_int N).choose c f.fn
theorem In_eq {f : Sm N} (h : CS f) : In f = ∫ x, f x := (exists_int N).choose_spec _ h.int
theorem In_mono (f g : Sm N) (h : ∀ x, f x ≤ g x) (a : CS f := by cs) (b : CS g := by cs) : In f ≤ In g := by
  rw [In_eq a, In_eq b]; /-> ⊢ ∫ (x : Cfg N), ↑f x ≤ ∫ (x : Cfg N), ↑g x -/ exact integral_mono a.int b.int h
theorem In_sq {f : Sm N} (a : CS f) : 0 ≤ In (f * f) := by rw [In_eq a.left]; /-> ⊢ 0 ≤ ∫ (x : Cfg N), ↑(f * f) x -/ exact integral_nonneg fun x => mul_self_nonneg _
theorem In_dv (v : Cfg N) (f : Sm N) (a : CS f := by cs) : In (Dv v f) = 0 := by
  rw [In_eq a.dv]
  --> ⊢ ∫ (x : Cfg N), ↑((Dv v) f) x = 0
  simpa [Dv_ap] using integral_mul_fderiv_eq_neg_fderiv_mul_of_integrable (μ := volume) (f := fun _ => (1 : ℝ)) (g := f) (v := v) (by simp)
    (by simp only [one_mul]; exact (a.dv (v := v)).int) (by simpa using a.int) (fun _ _ => by simp) (fun x _ => f.diff x)
theorem In_parts (v : Cfg N) {f : Sm N} (g : Sm N) (a : CS f) : In (Dv v f * g) = -In (f * Dv v g) := by
  have := In_dv v (f * g); rw [Dv_mul, map_add] at this; /-> this : In ((Dv v) f * g) + In (f * (Dv v) g) = 0 -/ linarith
theorem In_young {f g : Sm N} (a : CS f) (b : CS g) (t : ℝ) : 2 * t * In (f * g) ≤ t ^ 2 * In (f * f) + In (g * g) := by
  have := In_mono (cst (2 * t) * (f * g)) (cst (t ^ 2) * (f * f) + g * g) fun x => by simp; /-> x : Cfg N  ⊢ 2 * t * (↑f x * ↑g x) ≤ t ^ 2 * (↑f x * ↑f x) + ↑g x * ↑g x -/ nlinarith [sq_nonneg (t * f x - g x)]
  --> this : In (cst (2 * t) * (f * g)) ≤ In (cst (t ^ 2) * (f * f) + g * g)
  rwa [map_add, In_cst, In_cst] at this

theorem gr_rot (f g : Sm N) {n : ℂ} (h : ‖n‖ = 1) : gr f g =
    ∑ i, (Dv (Pi.single i n) f * Dv (Pi.single i n) g + Dv (Pi.single i (n * Complex.I)) f * Dv (Pi.single i (n * Complex.I)) g) := by
  have e : n.re * n.re + n.im * n.im = 1 := by rw [← Complex.normSq_apply, ← Complex.sq_norm, h, one_pow]
  ext x; simp only [gr, Sm.sum_ap, Sm.add_ap, Sm.mul_ap, Dv_single _ _ _ n, Dv_single _ _ _ (n * _), Complex.mul_I_re, Complex.mul_I_im]
  --> x : Cfg N  ⊢ (long)
  exact sum_congr rfl fun i _ => by grind
theorem gr_comm (f g : Sm N) : gr f g = gr g f := by simp only [gr, mul_comm]
theorem gr_nonneg (f : Sm N) (x : Cfg N) : 0 ≤ gr f f x := by
  simp only [gr, Sm.sum_ap]; /-> ⊢ 0 ≤ ∑ i, ↑((Dv (Pi.single i 1)) f * (Dv (Pi.single i 1)) f + (Dv (Pi.single i Complex.I)) f * (Dv (Pi.single i Complex.I)) f) x -/ exact sum_nonneg fun i _ => add_nonneg (mul_self_nonneg _) (mul_self_nonneg _)
theorem le_gr (f : Sm N) {n : ℂ} (h : ‖n‖ = 1) (i : Fin N) (x : Cfg N) : Dv (Pi.single i n) f x * Dv (Pi.single i n) f x ≤ gr f f x := by
  rw [gr_rot f f h, Sm.sum_ap]
  --> ⊢ … ≤ ∑ i, ↑((Dv (Pi.single i n)) f * (Dv (Pi.single i n)) f + (Dv (Pi.single i (n * Complex.I))) f * (Dv (Pi.single i (n * Complex.I))) f) x
  refine le_trans ?_ (single_le_sum (fun i _ => ?_) (mem_univ i))
  --> ⊢ ↑((Dv (Pi.single i n)) f) x * ↑((Dv (Pi.single i n)) f) x ≤ ↑((Dv (Pi.single i n)) f * (Dv (Pi.single i n)) f + (Dv (Pi.single i (n * Complex.I))) f * (Dv (Pi.single i (n * Complex.I))) f) x
  exacts [le_add_of_nonneg_right (mul_self_nonneg _), add_nonneg (mul_self_nonneg _) (mul_self_nonneg _)]

def Qf (U f g : Sm N) : ℝ := 1 / 2 * In (gr f g) + In (U * (f * g))
def Hop (U f : Sm N) : Sm N := U * f - cst (1 / 2) * ∑ i, (Dv (Pi.single i 1) (Dv (Pi.single i 1) f) + Dv (Pi.single i Complex.I) (Dv (Pi.single i Complex.I) f))
theorem Qf_hop (U g : Sm N) {f : Sm N} (a : CS f) : Qf U f g = In (Hop U f * g) := by
  simp only [Hop, sub_mul, mul_assoc, map_sub, In_cst, sum_mul, add_mul, map_sum, map_add, In_parts _ g a.dv, Qf, gr, ← neg_add, sum_neg_distrib]; /-> ⊢ 1 / 2 * ∑ x, (In ((Dv (Pi.single x 1)) f * (Dv (Pi.single x 1)) g) + In ((Dv (Pi.single x Complex.I)) f * (Dv (Pi.single x Complex.I)) g)) + In (U * (f * g)) = In (U * (f * g)) - 1 / 2 * -∑ x, (In ((Dv (Pi.single x 1)) f * (Dv (Pi.single x 1)) g) + In ((Dv (Pi.single x Complex.I)) f * (Dv (Pi.single x Complex.I)) g)) -/ ring
theorem Qf_comm (U f g : Sm N) : Qf U f g = Qf U g f := by rw [Qf, gr_comm, mul_comm f, Qf]
theorem Qf_add (U f g h : Sm N) : Qf U (f + g) h = Qf U f h + Qf U g h := by
  simp only [Qf, gr, map_add, add_mul, mul_add, sum_add_distrib]; ring
theorem Qf_cst (U f g : Sm N) (c : ℝ) : Qf U (cst c * f) g = c * Qf U f g := by
  simp only [Qf, gr, Dv_mul, Dv_cst, zero_mul, zero_add, mul_assoc, ← mul_add, ← mul_sum, mul_left_comm U, In_cst]; /-> ⊢ 1 / 2 * (c * In (∑ i, ((Dv (Pi.single i 1)) f * (Dv (Pi.single i 1)) g + (Dv (Pi.single i Complex.I)) f * (Dv (Pi.single i Complex.I)) g))) + c * In (f * (U * g)) = c * (1 / 2 * In (∑ i, ((Dv (Pi.single i 1)) f * (Dv (Pi.single i 1)) g + (Dv (Pi.single i Complex.I)) f * (Dv (Pi.single i Complex.I)) g)) + In (f * (U * g))) -/ ring
theorem Qf_sum (U g : Sm N) (F : Fin N → Sm N) : Qf U (∑ i, F i) g = ∑ i, Qf U (F i) g :=
  map_sum (AddMonoidHom.mk' (Qf U · g) fun a b => Qf_add U a b g) F _
theorem Qf_young {U f g : Sm N} (hQ : ∀ f, CS f → 0 ≤ Qf U f f) (a : CS f) (b : CS g) (t : ℝ) : 2 * t * Qf U f g ≤ t ^ 2 * Qf U f f + Qf U g g := by
  have := hQ (cst (-t) * f + g) (by cs)
  --> this : 0 ≤ Qf U (cst (-t) * f + g) (cst (-t) * f + g)
  rw [Qf_add, Qf_cst, Qf_comm U f, Qf_comm U g, Qf_add, Qf_add, Qf_cst, Qf_cst, Qf_comm U g f] at this; /-> this : 0 ≤ -t * (-t * Qf U f f + Qf U f g) + (-t * Qf U f g + Qf U g g) -/ linarith

def conv (η f : Sm N) (a : CS f) : Sm N := Sm.mk (η.fn ⋆[ContinuousLinearMap.mul ℝ ℝ] f.fn) (HasCompactSupport.contDiff_convolution_right _ a η.cont.locallyIntegrable f.smooth)
section
variable {η f g : Sm N}
theorem conv_ap (a : CS f) (x : Cfg N) : conv η f a x = ∫ y, η y * f (x - y) := rfl
theorem conv_cs (e : CS η) (a : CS f) : CS (conv η f a) := HasCompactSupport.convolution _ e a
theorem conv_comm (e : CS η) (a : CS f) : conv η f a = conv f η e := Sm.ext fun x => by
  --> ⊢ ↑(conv η f a) x = ↑(conv f η e) x
  rw [conv_ap, conv_ap, ← integral_sub_left_eq_self _ _ x]; /-> ⊢ ∫ (x_1 : Cfg N), ↑η (x - x_1) * ↑f (x - (x - x_1)) ∂volume = ∫ (y : Cfg N), ↑f y * ↑η (x - y) -/ simp [mul_comm]
theorem conv_dv (a : CS f) (v : Cfg N) : Dv v (conv η f a) = conv η (Dv v f) a.dv := Sm.ext fun x => by
  --> ⊢ ↑((Dv v) (conv η f a)) x = ↑(conv η ((Dv v) f) ⋯) x
  rw [Dv_ap, conv, Sm.mk_ap, (HasCompactSupport.hasFDerivAt_convolution_right _ a η.cont.locallyIntegrable (f.smooth.of_le (by simp)) x).fderiv,
    convolution_precompR_apply _ η.cont.locallyIntegrable (HasCompactSupport.fderiv ℝ a) (f.smooth.continuous_fderiv (by simp))]; /-> ⊢ (↑η ⋆[ContinuousLinearMap.mul ℝ ℝ, volume] fun a => (fderiv ℝ (↑f) a) v) x = ↑(conv η ((Dv v) f) ⋯) x -/ rfl
theorem CS.mul_int (e : CS η) {w : Cfg N → ℝ} (h : Continuous w) : Integrable fun y => η y * w y :=
  (η.cont.mul h).integrable_of_hasCompactSupport (HasCompactSupport.mul_right e)
theorem conv_young (e : CS η) (a : CS f) (b : CS g) {c : ℝ} (w : Cfg N → Cfg N → ℝ) (hw : ∀ x, Continuous (w x))
    (hc : ∀ x y, η y ≠ 0 → |w x y| ≤ c) (h : ∀ x, g x = ∫ y, η y * (w x y * f (x - y))) : In (g * g) ≤ (c * ∫ y, |η y|) ^ 2 * In (f * f) := by
  have i1 : ∀ {w : Cfg N → ℝ}, Continuous w → Integrable fun y => |η y| * w y := fun h =>
    (η.cont.abs.mul h).integrable_of_hasCompactSupport (HasCompactSupport.mul_right (HasCompactSupport.abs e))
  have i2 := (a.left (g := f)).int
  --> i2 : Integrable (↑(f * f)) volume
  have k : ∀ x, (g * g) x ≤ c ^ 2 * (∫ y, |η y|) * ((fun y => |η y|) ⋆[ContinuousLinearMap.mul ℝ ℝ] (f * f).fn) x := fun x => by
    --> x : Cfg N
    --> ⊢ ↑(g * g) x ≤ (c ^ 2 * ∫ (y : Cfg N), |↑η y|) * ((fun y => |↑η y|) ⋆[ContinuousLinearMap.mul ℝ ℝ, volume] ↑(f * f)) x
    have := hw x
    --> this : Continuous (w x)
    have := discrim_le_zero (a := ∫ y, |η y|) (b := 2 * g x) (c := c ^ 2 * ∫ y, |η y| * (f (x - y) * f (x - y))) fun t => by
      --> t : ℝ
      --> ⊢ 0 ≤ (∫ (y : Cfg N), |↑η y|) * (t * t) + 2 * ↑g x * t + c ^ 2 * ∫ (y : Cfg N), |↑η y| * (↑f (x - y) * ↑f (x - y))
      rw [h, ← integral_mul_const, ← integral_const_mul, ← integral_const_mul, ← integral_mul_const, ← integral_add, ← integral_add]
      --> ⊢ 0 ≤ ∫ (a : Cfg N), |↑η a| * (t * t) + 2 * (↑η a * (w x a * ↑f (x - a))) * t + c ^ 2 * (|↑η a| * (↑f (x - a) * ↑f (x - a)))
      · refine integral_nonneg fun y => ?_
        --> y : Cfg N
        --> ⊢ 0 y ≤ |↑η y| * (t * t) + 2 * (↑η y * (w x y * ↑f (x - y))) * t + c ^ 2 * (|↑η y| * (↑f (x - y) * ↑f (x - y)))
        by_cases z : η y = 0
        --> z : ↑η y = 0
        · simp [z]
        --> z : ¬↑η y = 0
        have q := mul_nonneg (mul_nonneg (abs_nonneg (η y)) (sq_nonneg (f (x - y)))) (sub_nonneg.2 (sq_le_sq' (abs_le.1 (hc x y z)).1 (abs_le.1 (hc x y z)).2))
        --> q : 0 ≤ |↑η y| * ↑f (x - y) ^ 2 * (c ^ 2 - w x y ^ 2)
        have q1 := mul_nonneg (sub_nonneg.2 (le_abs_self (η y))) (sq_nonneg (t - w x y * f (x - y)))
        --> q1 : 0 ≤ (|↑η y| - ↑η y) * (t - w x y * ↑f (x - y)) ^ 2
        have q2 := mul_nonneg (sub_nonneg.2 (neg_le_abs (η y))) (sq_nonneg (t + w x y * f (x - y)))
        --> q2 : 0 ≤ (|↑η y| - -↑η y) * (t + w x y * ↑f (x - y)) ^ 2
        dsimp; /-> ⊢ 0 ≤ |↑η y| * (t * t) + 2 * (↑η y * (w x y * ↑f (x - y))) * t + c ^ 2 * (|↑η y| * (↑f (x - y) * ↑f (x - y))) -/ nlinarith
      --> ⊢ Integrable (fun a => |↑η a| * (t * t) + 2 * (↑η a * (w x a * ↑f (x - a))) * t) volume
      exacts [(e.int.abs.mul_const _).add (((e.mul_int (by fun_prop)).const_mul _).mul_const _), (i1 (by fun_prop)).const_mul _,
        e.int.abs.mul_const _, ((e.mul_int (by fun_prop)).const_mul _).mul_const _]
    --> this : discrim (∫ (y : Cfg N), |↑η y|) (2 * ↑g x) (c ^ 2 * ∫ (y : Cfg N), |↑η y| * (↑f (x - y) * ↑f (x - y))) ≤ 0
    simp [convolution_def, discrim] at this ⊢; /-> this : (2 * ↑g x) ^ 2 ≤ (4 * ∫ (y : Cfg N), |↑η y|) * (c ^ 2 * ∫ (y : Cfg N), |↑η y| * (↑f (x - y) * ↑f (x - y)))  ⊢ ↑g x * ↑g x ≤ (c ^ 2 * ∫ (y : Cfg N), |↑η y|) * ∫ (t : Cfg N), |↑η t| * (↑f (x - t) * ↑f (x - t)) -/ nlinarith
  rw [In_eq b.left, In_eq a.left]
  --> ⊢ ∫ (x : Cfg N), ↑(g * g) x ≤ (c * ∫ (y : Cfg N), |↑η y|) ^ 2 * ∫ (x : Cfg N), ↑(f * f) x
  refine (integral_mono b.left.int ((e.int.abs.integrable_convolution _ i2).const_mul _) k).trans_eq ?_
  --> ⊢ ∫ (x : Cfg N), (c ^ 2 * ∫ (y : Cfg N), |↑η y|) * ((fun y => |↑η y|) ⋆[ContinuousLinearMap.mul ℝ ℝ, volume] ↑(f * f)) x = …
  rw [integral_const_mul, integral_convolution _ e.int.abs i2]; simp; /-> ⊢ (c ^ 2 * ∫ (y : Cfg N), |↑η y|) * ((∫ (x : Cfg N), |↑η x|) * ∫ (x : Cfg N), ↑f x * ↑f x) = (c * ∫ (y : Cfg N), |↑η y|) ^ 2 * ∫ (x : Cfg N), ↑f x * ↑f x -/ ring
theorem conv_l2 (e : CS η) (a : CS f) : In (conv η f a * conv η f a) ≤ (∫ y, |η y|) ^ 2 * In (f * f) := by
  simpa using conv_young e a (conv_cs e a) (c := 1) (fun _ _ => 1) (fun _ => continuous_const) (by simp) (by simp [conv_ap])
def Sm.refl (f : Sm N) : Sm N := Sm.mk (fun x => f (-x)) (by fun_prop)
theorem CS.refl (a : CS f) : CS f.refl := HasCompactSupport.comp_homeomorph a (Homeomorph.neg _)
theorem conv_adj (e : CS η) (a : CS f) (b : CS g) : In (conv f η e * g) = In (f * conv g η.refl e.refl) := by
  rw [In_eq b.right, In_eq a.left]
  --> ⊢ ∫ (x : Cfg N), ↑(conv f η e * g) x = ∫ (x : Cfg N), ↑(f * conv g η.refl ⋯) x
  simp only [Sm.mul_ap, conv_ap, ← integral_mul_const, ← integral_const_mul]
  --> ⊢ ∫ (x : Cfg N) (a : Cfg N), ↑f a * ↑η (x - a) * ↑g x = ∫ (x : Cfg N) (a : Cfg N), ↑f x * (↑g a * ↑η.refl (x - a))
  rw [integral_integral_swap]
  --> ⊢ ∫ (y : Cfg N) (x : Cfg N), ↑f y * ↑η (x - y) * ↑g x = …
  · simp only [Sm.refl, Sm.mk_ap, neg_sub]; congr! 4; /-> x✝¹ x✝ : Cfg N  ⊢ ↑f x✝¹ * ↑η (x✝ - x✝¹) * ↑g x✝ = ↑f x✝¹ * (↑g x✝ * ↑η (x✝ - x✝¹)) -/ ring
  --> ⊢ Integrable (Function.uncurry fun x a => ↑f a * ↑η (x - a) * ↑g x) (volume.prod volume)
  refine Continuous.integrable_of_hasCompactSupport (by unfold Function.uncurry; fun_prop) (.intro (IsCompact.prod b a) fun z hz => ?_)
  --> z : Cfg N × Cfg N;  hz : z ∉ tsupport ↑g ×ˢ tsupport ↑f
  --> ⊢ Function.uncurry (fun x a => ↑f a * ↑η (x - a) * ↑g x) z = 0
  rcases not_and_or.1 hz with h | h <;> simp [Function.uncurry, image_eq_zero_of_notMem_tsupport h]
end

theorem polar (k : ℂ) : ∃ n : ℂ, ‖n‖ = 1 ∧ k = ‖k‖ • n :=
  ⟨Complex.exp (k.arg * Complex.I), by simp, by simp⟩

/-- At the bottom of the spectrum there are test functions that nearly solve Schrödinger's equation. -/
theorem weyl {U : Sm N} {M : ℝ} (hM : ∀ x, |U x| ≤ M) (hU : UniformContinuous U) (hQ : ∀ f, CS f → 0 ≤ Qf U f f)
    (h0 : ∀ δ > 0, ∃ f, CS f ∧ In (f * f) = 1 ∧ Qf U f f ≤ δ) {ε : ℝ} (hε : 0 < ε) :
    ∃ f r, CS f ∧ CS r ∧ In (f * f) = 1 ∧ (∀ g, Qf U f g = In (r * g)) ∧ In (r * r) ≤ 8 * ε ^ 2 := by
  have M0 : 0 ≤ M := (abs_nonneg _).trans (hM 0)
  obtain ⟨w, w0, hw⟩ := Metric.uniformContinuous_iff.1 hU ε hε
  --> w : ℝ;  w0 : w > 0;  hw : ∀ ⦃a b : Cfg N⦄, dist a b < w → dist (↑U a) (↑U b) < ε
  obtain ⟨ρ, ρ0, ρ1, ρ2⟩ : ∃ ρ, 0 < ρ ∧ ρ < w ∧ N * (M + 2) * ρ < 1 / 4 :=
    (((gt_mem_nhds w0).and (((continuous_const_mul _).tendsto' 0 0 (by simp)).eventually (gt_mem_nhds (by norm_num)))).exists_gt)
  let b : ContDiffBump (0 : Cfg N) := ⟨ρ / 2, ρ, by positivity, by linarith⟩
  obtain ⟨η, e, η0, η1, η2⟩ : ∃ η : Sm N, CS η ∧ (∀ y, 0 ≤ η y) ∧ ∫ y, η y = 1 ∧ ∀ y, η y ≠ 0 → ‖y‖ < ρ :=
    ⟨Sm.mk (b.normed volume) b.contDiff_normed, b.hasCompactSupport_normed, b.nonneg_normed, b.integral_normed, fun y h => by
      --> y : Cfg N;  h : ↑(Sm.mk (b.normed volume) ⋯) y ≠ 0  ⊢ ‖y‖ < ρ
      have : y ∈ Function.support (b.normed volume) := h
      rw [b.support_normed_eq] at this; /-> this : y ∈ Metric.ball 0 b.rOut -/ simpa using this⟩
  obtain ⟨C, C0, hC⟩ : ∃ C > 0, ∀ χ, CS χ → Qf U (conv χ η.refl e.refl) (conv χ η.refl e.refl) ≤ C * In (χ * χ) := by
    refine ⟨1 / 2 * ∑ i, ((∫ y, |Dv (Pi.single i 1) η.refl y|) ^ 2 + (∫ y, |Dv (Pi.single i Complex.I) η.refl y|) ^ 2) + M * (∫ y, |η.refl y|) ^ 2 + 1, by positivity, fun χ a => ?_⟩
    --> χ : Sm N;  a : CS χ
    --> ⊢ … ≤ (1 / 2 * ∑ i, ((∫ (y : Cfg N), |↑((Dv (Pi.single i 1)) η.refl) y|) ^ 2 + (∫ (y : Cfg N), |↑((Dv (Pi.single i Complex.I)) η.refl) y|) ^ 2) + M * (∫ (y : Cfg N), |↑η.refl y|) ^ 2 + 1) * In (χ * χ)
    have c := conv_cs a e.refl
    --> c : CS (conv χ η.refl ⋯)
    rw [add_mul, add_mul, mul_assoc, mul_assoc, sum_mul, Qf, gr, map_sum]
    --> ⊢ 1 / 2 * ∑ x, In ((Dv (Pi.single x 1)) (conv χ η.refl ⋯) * (Dv (Pi.single x 1)) (conv χ η.refl ⋯) + (Dv (Pi.single x Complex.I)) (conv χ η.refl ⋯) * (Dv (Pi.single x Complex.I)) (conv χ η.refl ⋯)) + In (U * (conv χ η.refl ⋯ * conv χ η.refl ⋯)) ≤ 1 / 2 * ∑ i, … * In (χ * χ) + M * ((∫ (y : Cfg N), |↑η.refl y|) ^ 2 * In (χ * χ)) + 1 * In (χ * χ)
    refine le_add_of_le_of_nonneg (add_le_add ?_ ?_) (by simpa using In_sq a)
    --> ⊢ 1 / 2 * ∑ x, In ((Dv (Pi.single x 1)) (conv χ η.refl ⋯) * (Dv (Pi.single x 1)) (conv χ η.refl ⋯) + (Dv (Pi.single x Complex.I)) (conv χ η.refl ⋯) * (Dv (Pi.single x Complex.I)) (conv χ η.refl ⋯)) ≤ 1 / 2 * ∑ i, ((∫ (y : Cfg N), |↑((Dv (Pi.single i 1)) η.refl) y|) ^ 2 + (∫ (y : Cfg N), |↑((Dv (Pi.single i Complex.I)) η.refl) y|) ^ 2) * In (χ * χ)
    · gcongr with i
      --> i : Fin N;  a✝ : i ∈ univ
      --> ⊢ In ((Dv (Pi.single i 1)) (conv χ η.refl ⋯) * (Dv (Pi.single i 1)) (conv χ η.refl ⋯) + (Dv (Pi.single i Complex.I)) (conv χ η.refl ⋯) * (Dv (Pi.single i Complex.I)) (conv χ η.refl ⋯)) ≤ …
      rw [map_add, add_mul, conv_dv, conv_dv, conv_comm a, conv_comm a]
      --> ⊢ In (conv ((Dv (Pi.single i 1)) η.refl) χ a * conv ((Dv (Pi.single i 1)) η.refl) χ a) + In (conv … χ a * conv ((Dv (Pi.single i Complex.I)) η.refl) χ a) ≤ (∫ (y : Cfg N), |↑((Dv (Pi.single i 1)) η.refl) y|) ^ 2 * In (χ * χ) + (∫ (y : Cfg N), |↑((Dv (Pi.single i Complex.I)) η.refl) y|) ^ 2 * In (χ * χ)
      exact add_le_add (conv_l2 e.refl.dv a) (conv_l2 e.refl.dv a)
    --> ⊢ In (U * (conv χ η.refl ⋯ * conv χ η.refl ⋯)) ≤ M * ((∫ (y : Cfg N), |↑η.refl y|) ^ 2 * In (χ * χ))
    · refine (In_mono _ (cst M * (conv χ η.refl e.refl * conv χ η.refl e.refl)) fun x => mul_le_mul_of_nonneg_right (abs_le.1 (hM x)).2 (mul_self_nonneg _)).trans ?_
      --> ⊢ In (cst M * (conv χ η.refl ⋯ * conv χ η.refl ⋯)) ≤ M * ((∫ (y : Cfg N), |↑η.refl y|) ^ 2 * In (χ * χ))
      rw [In_cst, conv_comm a]; gcongr; /-> ⊢ In (conv η.refl χ a * conv η.refl χ a) ≤ (∫ (y : Cfg N), |↑η.refl y|) ^ 2 * In (χ * χ) -/ exact conv_l2 e.refl a
  obtain ⟨ψ, a, n1, q⟩ := h0 (min 1 (ε ^ 2 / C)) (by positivity)
  --> ψ : Sm N;  a : CS ψ;  n1 : In (ψ * ψ) = 1;  q : Qf U ψ ψ ≤ min 1 (ε ^ 2 / C)
  have aH : ∀ {f}, CS f → CS (Hop U f) := fun _ => by unfold Hop; /-> x✝ : CS f✝  ⊢ CS (U * f✝ - cst (1 / 2) * ∑ i, ((Dv (Pi.single i 1)) ((Dv (Pi.single i 1)) f✝) + (Dv (Pi.single i Complex.I)) ((Dv (Pi.single i Complex.I)) f✝))) -/ cs
  have aφ := conv_cs e a; have aχ := conv_cs e (aH a); have aHφ := aH aφ
  --> aφ : CS (conv η ψ a);  aχ : CS (conv η (Hop U ψ) ⋯);  aHφ : CS (Hop U (conv η ψ a))
  set φ := conv η ψ a with hφ
  set χ := conv η (Hop U ψ) (aH a) with hχ
  have k1 : In (χ * χ) ≤ ε ^ 2 := by
    have y := Qf_young hQ a (conv_cs aχ e.refl) C
    --> y : 2 * C * Qf U ψ (conv χ η.refl ⋯) ≤ C ^ 2 * Qf U ψ ψ + Qf U (conv χ η.refl ⋯) (conv χ η.refl ⋯)
    rw [Qf_hop U _ a, ← conv_adj e (aH a) aχ, ← conv_comm e (aH a), ← hχ] at y
    --> y : 2 * C * In (χ * χ) ≤ C ^ 2 * Qf U ψ ψ + Qf U (conv χ η.refl ⋯) (conv χ η.refl ⋯)
    have := (le_div_iff₀ C0).1 (le_min_iff.1 q).2
    --> this : Qf U ψ ψ * C ≤ ε ^ 2
    nlinarith [hC χ aχ]
  have k2 : In ((Hop U φ - χ) * (Hop U φ - χ)) ≤ ε ^ 2 := by
    refine (conv_young e a (aHφ.sub aχ) (c := ε) (fun x y => U x - U (x - y)) (fun _ => by fun_prop)
      (fun x y h => (hw (by simpa using (η2 y h).trans ρ1)).le) fun x => ?_).trans (by simp [abs_of_nonneg (η0 _), η1, n1])
    --> x : Cfg N  ⊢ ↑(Hop U φ - χ) x = ∫ (y : Cfg N), ↑η y * ((↑U x - ↑U (x - y)) * ↑ψ (x - y))
    let L : Sm N →+ ℝ := AddMonoidHom.mk' (fun f => ∫ y, η y * f (x - y)) fun f g => by
      --> f g : Sm N
      --> ⊢ ∫ (y : Cfg N), ↑η y * ↑(f + g) (x - y) = (∫ (y : Cfg N), ↑η y * ↑f (x - y)) + ∫ (y : Cfg N), ↑η y * ↑g (x - y)
      simp only [Sm.add_ap, mul_add]; /-> ⊢ ∫ (y : Cfg N), ↑η y * ↑f (x - y) + ↑η y * ↑g (x - y) = … -/ exact integral_add (e.mul_int (by fun_prop)) (e.mul_int (by fun_prop))
    have L1 : ∀ f a, conv η f a x = L f := fun _ _ => rfl
    have L2 : ∀ c f, L (cst c * f) = c * L f := fun c f => by simp [L, ← integral_const_mul, mul_left_comm]
    show _ = L ((cst (U x) - U) * ψ)
    --> ⊢ ↑(Hop U φ - χ) x = L ((cst (↑U x) - U) * ψ)
    simp only [hφ, hχ, Hop, conv_dv, Sm.sub_ap, Sm.mul_ap, Sm.sum_ap, Sm.add_ap, L1, sub_mul, map_sub, L2, map_sum, map_add, Sm.cst_ap]; /-> ⊢ ↑U x * L ψ - 1 / 2 * ∑ i, (L ((Dv (Pi.single i 1)) ((Dv (Pi.single i 1)) ψ)) + L ((Dv (Pi.single i Complex.I)) ((Dv (Pi.single i Complex.I)) ψ))) - (L (U * ψ) - 1 / 2 * ∑ i, (L ((Dv (Pi.single i 1)) ((Dv (Pi.single i 1)) ψ)) + L ((Dv (Pi.single i Complex.I)) ((Dv (Pi.single i Complex.I)) ψ)))) = ↑U x * L ψ - L (U * ψ) -/ ring
  have k3 : In (Hop U φ * Hop U φ) ≤ 4 * ε ^ 2 := by
    have := In_mono (Hop U φ * Hop U φ) (cst 2 * (χ * χ + (Hop U φ - χ) * (Hop U φ - χ))) fun x => by simp; /-> x : Cfg N  ⊢ ↑(Hop U φ) x * ↑(Hop U φ) x ≤ 2 * (↑χ x * ↑χ x + (↑(Hop U φ) x - ↑χ x) * (↑(Hop U φ) x - ↑χ x)) -/ nlinarith [sq_nonneg (Hop U φ x - 2 * χ x)]
    --> this : In (Hop U φ * Hop U φ) ≤ In (cst 2 * (χ * χ + (Hop U φ - χ) * (Hop U φ - χ)))
    rw [In_cst, map_add] at this; /-> this : In (Hop U φ * Hop U φ) ≤ 2 * (In (χ * χ) + In ((Hop U φ - χ) * (Hop U φ - χ))) -/ linarith
  have k4 : In (gr ψ ψ) ≤ 2 * M + 2 := by
    have := In_mono (cst (-M) * (ψ * ψ)) (U * (ψ * ψ)) fun x => mul_le_mul_of_nonneg_right (abs_le.1 (hM x)).1 (mul_self_nonneg _)
    --> this : In (cst (-M) * (ψ * ψ)) ≤ In (U * (ψ * ψ))
    rw [In_cst, n1] at this; have := (le_min_iff.1 q).1; unfold Qf at this; /-> this✝ : -M * 1 ≤ In (U * (ψ * ψ));  this : 1 / 2 * In (gr ψ ψ) + In (U * (ψ * ψ)) ≤ 1 -/ linarith
  have k5 : ∀ y, ‖y‖ < ρ → 3 / 4 ≤ conv ψ ψ.refl a.refl y := fun y hy => by
    --> y : Cfg N;  hy : ‖y‖ < ρ  ⊢ 3 / 4 ≤ ↑(conv ψ ψ.refl ⋯) y
    have z : conv ψ ψ.refl a.refl 0 = 1 := by rw [← n1, In_eq a.left, conv_ap]; /-> ⊢ ∫ (y : Cfg N), ↑ψ y * ↑ψ.refl (0 - y) = ∫ (x : Cfg N), ↑(ψ * ψ) x -/ simp [Sm.refl]
    have u : ∀ x i n, ‖n‖ = 1 → |Dv (Pi.single i n) (conv ψ ψ.refl a.refl) x| ≤ M + 2 := fun x i n hn => by
      --> x : Cfg N;  i : Fin N;  n : ℂ;  hn : ‖n‖ = 1  ⊢ |↑((Dv (Pi.single i n)) (conv ψ ψ.refl ⋯)) x| ≤ M + 2
      rw [conv_comm a, conv_dv, conv_comm a.refl, conv_ap]
      --> ⊢ |∫ (y : Cfg N), ↑((Dv (Pi.single i n)) ψ) y * ↑ψ.refl (x - y)| ≤ M + 2
      have i1 := (a.left (g := ψ)).int.comp_sub_right x
      --> i1 : Integrable (fun t => ↑(ψ * ψ) (t - x)) volume
      refine (norm_integral_le_of_norm_le (G := ℝ) (((a.gr (g := ψ)).int.add i1).div_const 2) (.of_forall fun y => ?_)).trans ?_
      --> hy : ‖y✝‖ < ρ
      --> ⊢ ‖↑((Dv (Pi.single i n)) ψ) y * ↑ψ.refl (x - y)‖ ≤ (↑(gr ψ ψ) + fun t => ↑(ψ * ψ) (t - x)) y / 2
      · have := le_gr ψ hn i y
        --> this : ↑((Dv (Pi.single i n)) ψ) y * ↑((Dv (Pi.single i n)) ψ) y ≤ ↑(gr ψ ψ) y
        simp only [Sm.refl, Sm.mk_ap, neg_sub, Real.norm_eq_abs, abs_le, Pi.add_apply, Sm.mul_ap]
        --> ⊢ -((↑(gr ψ ψ) y + ↑ψ (y - x) * ↑ψ (y - x)) / 2) ≤ ↑((Dv (Pi.single i n)) ψ) y * ↑ψ (y - x) ∧ ↑((Dv (Pi.single i n)) ψ) y * ↑ψ (y - x) ≤ (↑(gr ψ ψ) y + ↑ψ (y - x) * ↑ψ (y - x)) / 2
        constructor <;> nlinarith [sq_nonneg (Dv (Pi.single i n) ψ y - ψ (y - x)), sq_nonneg (Dv (Pi.single i n) ψ y + ψ (y - x))]
      --> ⊢ ∫ (x_1 : Cfg N), (↑(gr ψ ψ) + fun t => ↑(ψ * ψ) (t - x)) x_1 / 2 ≤ M + 2
      · rw [integral_div, integral_add' a.gr.int i1, integral_sub_right_eq_self (ψ * ψ).fn, ← In_eq a.left, ← In_eq a.gr]; /-> ⊢ (In (gr ψ ψ) + In (ψ * ψ)) / 2 ≤ M + 2 -/ linarith
    have := convex_univ.norm_image_sub_le_of_norm_fderiv_le (𝕜 := ℝ) (f := (conv ψ ψ.refl a.refl).fn) (C := N * (M + 2)) (x := 0) (y := y) (fun x _ => Sm.diff _ x)
      (fun x _ => ContinuousLinearMap.opNorm_le_bound _ (by positivity) fun v => by
        --> x : Cfg N;  x✝ : x ∈ Set.univ;  v : Cfg N
        --> ⊢ ‖(fderiv ℝ (↑(conv ψ ψ.refl ⋯)) x) v‖ ≤ ↑N * (M + 2) * ‖v‖
        rw [← Dv_ap]; nth_rw 1 [← univ_sum_single v]; rw [Dv_sum, Sm.sum_ap]
        --> ⊢ ‖∑ i, ↑((Dv (Pi.single i (v i))) (conv ψ ψ.refl ⋯)) x‖ ≤ ↑N * (M + 2) * ‖v‖
        refine (norm_sum_le_of_le _ (n := fun _ => ‖v‖ * (M + 2)) fun i _ => ?_).trans_eq (by simp; /-> ⊢ ↑N * (‖v‖ * (M + 2)) = ↑N * (M + 2) * ‖v‖ -/ ring)
        --> i : Fin N;  x✝ : i ∈ univ  ⊢ ‖↑((Dv (Pi.single i (v i))) (conv ψ ψ.refl ⋯)) x‖ ≤ ‖v‖ * (M + 2)
        obtain ⟨n, hn, e⟩ := polar (v i)
        --> n : ℂ;  hn : ‖n‖ = 1;  e : v i = ‖v i‖ • n
        rw [e, Pi.single_smul, Dv_smul]
        --> ⊢ ‖↑(cst ‖v i‖ * (Dv (Pi.single i n)) (conv ψ ψ.refl ⋯)) x‖ ≤ ‖v‖ * (M + 2)
        exact abs_mul_le' ((abs_norm _).trans_le (norm_le_pi_norm v i)) (u x i n hn)) trivial trivial
    --> this : ‖↑(conv ψ ψ.refl ⋯) y - ↑(conv ψ ψ.refl ⋯) 0‖ ≤ ↑N * (M + 2) * ‖y - 0‖
    rw [z, sub_zero] at this
    --> this : ‖↑(conv ψ ψ.refl ⋯) y - 1‖ ≤ ↑N * (M + 2) * ‖y‖
    have h2 : N * (M + 2) * ‖y‖ ≤ N * (M + 2) * ρ := by gcongr
    linarith [(abs_le.1 this).1]
  have k6 : 1 / 2 ≤ In (φ * φ) := by
    have y := In_young aφ a 1
    --> y : 2 * 1 * In (φ * ψ) ≤ 1 ^ 2 * In (φ * φ) + In (ψ * ψ)
    have := In_mono (cst (3 / 4) * η) (η * conv ψ ψ.refl a.refl) fun y => by
      --> y : Cfg N  ⊢ ↑(cst (3 / 4) * η) y ≤ ↑(η * conv ψ ψ.refl ⋯) y
      by_cases z : η y = 0
      --> z : ↑η y = 0
      · simp [z]
      --> z : ¬↑η y = 0
      · have := k5 y (η2 y z); simp; /-> this : 3 / 4 ≤ ↑(conv ψ ψ.refl ⋯) y  ⊢ 3 / 4 * ↑η y ≤ ↑η y * ↑(conv ψ ψ.refl ⋯) y -/ nlinarith [η0 y]
    --> this : In (cst (3 / 4) * η) ≤ In (η * conv ψ ψ.refl ⋯)
    rw [In_cst, In_eq e, η1, ← conv_adj a e a, ← hφ] at this; /-> this : 3 / 4 * 1 ≤ In (φ * ψ) -/ linarith
  obtain ⟨c, hc⟩ : ∃ c, c * c * In (φ * φ) = 1 := ⟨√(In (φ * φ))⁻¹, by rw [Real.mul_self_sqrt (by positivity), inv_mul_cancel₀ (by positivity)]⟩
  have sq : ∀ f : Sm N, In (cst c * f * (cst c * f)) = c * c * In (f * f) := fun f => by rw [← In_cst (c * c), map_mul cst]; congr 1; /-> f : Sm N  ⊢ cst c * f * (cst c * f) = cst c * cst c * (f * f) -/ ring
  refine ⟨cst c * φ, cst c * Hop U φ, aφ.right, aHφ.right, by rw [sq, hc], fun g => by rw [Qf_cst, mul_assoc, In_cst, Qf_hop _ _ aφ], ?_⟩
  --> ⊢ In (cst c * Hop U φ * (cst c * Hop U φ)) ≤ 8 * ε ^ 2
  rw [sq]; have : c * c ≤ 2 := by nlinarith [mul_self_nonneg c]
  --> ⊢ c * c * In (Hop U φ * Hop U φ) ≤ 8 * ε ^ 2
  nlinarith [In_sq aHφ]
end Dip
end

/-! # The third-moment sum rule for approximate ground states -/
noncomputable section
namespace Dip
open Finset Filter Topology
open scoped ContDiff
variable {N : ℕ}

theorem In_of {A B : Sm N} (v : Cfg N) (C : Sm N) (h : A = B + Dv v C) (a : CS C := by cs) : In A = In B := by
  rw [h, map_add, In_dv v C, add_zero]

/-- The cosines and sines of a plane wave in direction `n` with wave number `2 h`. -/
structure Wave (N : ℕ) (n : ℂ) (h : ℝ) where
  (c s : Fin N → Sm N)
  unit : ‖n‖ = 1
  dc : ∀ i j, Dv (Pi.single j n) (c i) = if j = i then cst (-2 * h) * s i else 0
  ds : ∀ i j, Dv (Pi.single j n) (s i) = if j = i then cst (2 * h) * c i else 0
  tc : ∀ i j, Dv (Pi.single j (n * Complex.I)) (c i) = 0
  ts : ∀ i j, Dv (Pi.single j (n * Complex.I)) (s i) = 0

theorem cone_pair {A B C a b c : ℝ} (h : ∀ t : ℝ, 2 * t * B ≤ t ^ 2 * A + C) (hA : 0 ≤ A)
    (k : ∀ x y : ℝ, 0 ≤ a * x ^ 2 + 2 * b * x * y + c * y ^ 2) : 2 * b * B ≤ a * A + c * C := by
  have a0 : 0 ≤ a := by simpa using k 1 0
  have c0 : 0 ≤ c := by simpa using k 0 1
  have C0 : 0 ≤ C := by simpa using h 0
  have d1 := discrim_le_zero (a := A) (b := -2 * B) (c := C) fun t => by nlinarith [h t]
  --> d1 : discrim A (-2 * B) C ≤ 0
  have d2 := discrim_le_zero (a := a) (b := 2 * b) (c := c) fun t => by nlinarith [k t 1]
  --> d2 : discrim a (2 * b) c ≤ 0
  unfold discrim at d1 d2
  --> d1 : (-2 * B) ^ 2 - 4 * A * C ≤ 0;  d2 : (2 * b) ^ 2 - 4 * a * c ≤ 0
  have : B ^ 2 * b ^ 2 ≤ (A * C) * (a * c) := mul_le_mul (by nlinarith) (by nlinarith) (by positivity) (by positivity)
  exact (abs_le_of_sq_le_sq' (by nlinarith [sq_nonneg (a * A - c * C)]) (by positivity)).2

/-- A sequence of test functions that is bounded in mean square. -/
def LB (F : ℕ → Sm N) : Prop := ∃ C, ∀ m, CS (F m) ∧ In (F m * F m) ≤ C
namespace LB
variable {F G : ℕ → Sm N}
theorem zero : LB fun _ => (0 : Sm N) := ⟨0, fun _ => ⟨HasCompactSupport.zero, by simp⟩⟩
theorem add (a : LB F) (b : LB G) : LB fun m => F m + G m := by
  obtain ⟨C, a⟩ := a; obtain ⟨D, b⟩ := b
  --> C : ℝ;  a : ∀ (m : ℕ), CS (F m) ∧ In (F m * F m) ≤ C;  D : ℝ
  --> b : ∀ (m : ℕ), CS (G m) ∧ In (G m * G m) ≤ D
  refine ⟨2 * (C + D), fun m => ⟨(a m).1.add (b m).1, ?_⟩⟩
  --> m : ℕ  ⊢ In ((fun m => F m + G m) m * (fun m => F m + G m) m) ≤ 2 * (C + D)
  simp only [add_mul, mul_add, map_add, mul_comm (G m) (F m)]; /-> ⊢ In (F m * F m) + In (F m * G m) + (In (F m * G m) + In (G m * G m)) ≤ 2 * C + 2 * D -/ linarith [In_young (a m).1 (b m).1 1, (a m).2, (b m).2]
theorem mul {w : Sm N} {M : ℝ} (h : ∀ x, |w x| ≤ M) (a : LB F) : LB fun m => w * F m := by
  obtain ⟨C, a⟩ := a
  --> C : ℝ;  a : ∀ (m : ℕ), CS (F m) ∧ In (F m * F m) ≤ C
  refine ⟨M ^ 2 * C, fun m => ⟨(a m).1.right, ?_⟩⟩
  --> m : ℕ  ⊢ In ((fun m => w * F m) m * (fun m => w * F m) m) ≤ M ^ 2 * C
  obtain ⟨a, b⟩ := a m
  --> a : CS (F m);  b : In (F m * F m) ≤ C
  refine (In_mono (w * F m * (w * F m)) (cst (M ^ 2) * (F m * F m)) fun x => ?_).trans (by rw [In_cst]; /-> ⊢ M ^ 2 * In (F m * F m) ≤ M ^ 2 * C -/ gcongr)
  --> x : Cfg N  ⊢ ↑(w * F m * (w * F m)) x ≤ ↑(cst (M ^ 2) * (F m * F m)) x
  simp; /-> ⊢ ↑w x * ↑(F m) x * (↑w x * ↑(F m) x) ≤ M ^ 2 * (↑(F m) x * ↑(F m) x) -/ nlinarith [sq_le_sq' (abs_le.1 (h x)).1 (abs_le.1 (h x)).2, mul_self_nonneg (F m x)]
theorem cmul (c : ℝ) (a : LB F) : LB fun m => cst c * F m := a.mul (M := |c|) fun _ => le_rfl
theorem sum {F : Fin N → ℕ → Sm N} (h : ∀ i, LB (F i)) : LB fun m => ∑ i, F i m := by
  have := sum_induction (s := univ) F LB (fun _ _ => add) zero fun i _ => h i
  --> this : LB (∑ x, F x)
  rwa [sum_fn] at this
theorem small (a : LB F) (hG : ∀ m, CS (G m)) (h : Tendsto (fun m => In (G m * G m)) atTop (𝓝 0)) :
    Tendsto (fun m => In (G m * F m)) atTop (𝓝 0) := by
  obtain ⟨C, a⟩ := a
  --> C : ℝ;  a : ∀ (m : ℕ), CS (F m) ∧ In (F m * F m) ≤ C
  refine squeeze_zero_norm (a := fun m => √(In (G m * G m) * C)) (fun m => Real.abs_le_sqrt ?_) (by simpa using (h.mul_const C).sqrt)
  --> m : ℕ  ⊢ In (G m * F m) ^ 2 ≤ In (G m * G m) * C
  have := discrim_le_zero (a := In (G m * G m)) (b := -2 * In (G m * F m)) (c := C) fun t => by nlinarith [In_young (hG m) (a m).1 t, (a m).2]
  --> this : discrim (In (G m * G m)) (-2 * In (G m * F m)) C ≤ 0
  unfold discrim at this; /-> this : (-2 * In (G m * F m)) ^ 2 - 4 * In (G m * G m) * C ≤ 0 -/ nlinarith
end LB

namespace Wave
variable {n : ℂ} {h : ℝ} (w : Wave N n h) (U : Sm N) {f g : Sm N}
local notation "D" i:max => Dv (Pi.single i n)
def o (i : Fin N) (f : Sm N) : Sm N := w.s i * (D i) f + cst h * (w.c i * f)
def O (f : Sm N) : Sm N := ∑ i, w.o i f
theorem cs_o (a : CS f) (i) : CS (w.o i f) := by unfold o; /-> ⊢ CS (w.s i * (D i) f + cst h * (w.c i * f)) -/ cs
theorem cs_O (a : CS f) : CS (w.O f) := .sum (w.cs_o a)
def K (i : Fin N) (f g : Sm N) : Sm N := cst (2 * h) * w.c i * ((D i) f * (D i) g) + (cst (2 * h ^ 3) * w.c i - w.s i * (D i) U) * (f * g)

macro "wave" w:term:max : tactic => `(tactic| (
  simp only [o, K, Dv_mul, Dv_cst, AddMonoidHom.map_add, AddMonoidHom.map_sub, AddMonoidHom.map_zero, ($w).dc, ($w).ds, ($w).tc, ($w).ts, if_true, if_false, *]
  try simp only [map_mul, map_neg, map_pow, map_ofNat]))

theorem first (a : CS f) (i : Fin N) : Qf U (w.o i f) g + Qf U f (w.o i g) = In (w.K U i f g) := by
  have e1 : gr (w.o i f) g + gr f (w.o i g) = (D i) (w.s i * gr f g) +
      ∑ j, if j = i then cst (4 * h) * w.c i * ((D i) f * (D i) g) - cst (2 * h ^ 2) * w.s i * (D i) (f * g) else 0 := by
    simp only [gr_rot _ _ w.unit, mul_sum, map_sum, ← sum_add_distrib]
    --> ⊢ ∑ x, ((D x) (w.o i f) * (D x) g + (Dv (Pi.single x (n * Complex.I))) (w.o i f) * (Dv (Pi.single x (n * Complex.I))) g + ((D x) f * (D x) (w.o i g) + (Dv (Pi.single x (n * Complex.I))) f * (Dv (Pi.single x (n * Complex.I))) (w.o i g))) = ∑ x, ((D i) (w.s i * ((D x) f * (D x) g + (Dv (Pi.single x (n * Complex.I))) f * (Dv (Pi.single x (n * Complex.I))) g)) + if x = i then … else 0)
    refine sum_congr rfl fun j _ => ?_
    --> j : Fin N;  x✝ : j ∈ univ
    --> ⊢ (D j) (w.o i f) * (D j) g + (Dv (Pi.single j (n * Complex.I))) (w.o i f) * (Dv (Pi.single j (n * Complex.I))) g + ((D j) f * (D j) (w.o i g) + (Dv (Pi.single j (n * Complex.I))) f * (Dv (Pi.single j (n * Complex.I))) (w.o i g)) = (D i) (w.s i * ((D j) f * (D j) g + (Dv (Pi.single j (n * Complex.I))) f * (Dv (Pi.single j (n * Complex.I))) g)) + if j = i then … else 0
    have c1 := fun f : Sm N => Dv_comm f (Pi.single j (n * Complex.I)) (Pi.single i n)
    --> c1 : ∀ (f : Sm N), (Dv (Pi.single j (n * Complex.I))) ((D i) f) = (D i) ((Dv (Pi.single j (n * Complex.I))) f)
    by_cases e : j = i
    --> e : j = i
    · subst e; wave w; /-> c1 : ∀ (f : Sm N), (Dv (Pi.single j (n * Complex.I))) ((D j) f) = (D j) ((Dv (Pi.single j (n * Complex.I))) f)  ⊢ (long) -/ ring
    --> e : ¬j = i
    · have c2 := fun f : Sm N => Dv_comm f (Pi.single j n) (Pi.single i n); wave w; /-> c2 : ∀ (f : Sm N), (D j) ((D i) f) = (D i) ((D j) f)  ⊢ (long) -/ ring
  have := In_of (A := gr (w.o i f) g + gr f (w.o i g) + cst 2 * (U * (w.o i f * g) + U * (f * w.o i g))) (B := cst 2 * w.K U i f g)
    (Pi.single i n) (w.s i * gr f g + w.s i * (cst 2 * U - cst (2 * h ^ 2)) * (f * g)) (by rw [e1, sum_ite_eq', if_pos (mem_univ _)]; clear e1; wave w; ring)
  --> this : In (gr (w.o i f) g + gr f (w.o i g) + cst 2 * (U * (w.o i f * g) + U * (f * w.o i g))) = In (cst 2 * w.K U i f g)
  simp only [map_add, In_cst] at this; unfold Qf; /-> this : In (gr (w.o i f) g) + In (gr f (w.o i g)) + 2 * (In (U * (w.o i f * g)) + In (U * (f * w.o i g))) = 2 * In (w.K U i f g)  ⊢ 1 / 2 * In (gr (w.o i f) g) + In (U * (w.o i f * g)) + (1 / 2 * In (gr f (w.o i g)) + In (U * (f * w.o i g))) = In (w.K U i f g) -/ linarith

def dens (i j : Fin N) (f : Sm N) : Sm N := (if j = i then cst (4 * h ^ 2) * (w.s i ^ 2 + cst 2 * w.c i ^ 2) * (D i) f ^ 2 +
  (cst (8 * h ^ 4) * w.c i ^ 2 - cst (4 * h ^ 4) * w.s i ^ 2 + cst (2 * h) * w.s i * w.c i * (D i) U) * f ^ 2 else 0) + w.s j * (w.s i * (D j) ((D i) U)) * f ^ 2
theorem second (a : CS f) (i j : Fin N) : 2 * In (w.K U i (w.o j f) f) = In (w.dens U i j f) := by
  rw [← In_cst, dens]
  --> ⊢ In (cst 2 * w.K U i (w.o j f) f) = In ((if j = i then cst (4 * h ^ 2) * (w.s i ^ 2 + cst 2 * w.c i ^ 2) * (D i) f ^ 2 + (cst (8 * h ^ 4) * w.c i ^ 2 - cst (4 * h ^ 4) * w.s i ^ 2 + cst (2 * h) * w.s i * w.c i * (D i) U) * f ^ 2 else 0) + w.s j * (w.s i * (D j) ((D i) U)) * f ^ 2)
  have aK : CS (w.K U i f f) := by unfold K; /-> ⊢ CS (cst (2 * h) * w.c i * ((D i) f * (D i) f) + (cst (2 * h ^ 3) * w.c i - w.s i * (D i) U) * (f * f)) -/ cs
  by_cases e : j = i
  --> e : j = i
  · subst e
    --> aK : CS (w.K U j f f)
    --> ⊢ In (cst 2 * w.K U j (w.o j f) f) = In ((if j = j then cst (4 * h ^ 2) * (w.s j ^ 2 + cst 2 * w.c j ^ 2) * (D j) f ^ 2 + (cst (8 * h ^ 4) * w.c j ^ 2 - cst (4 * h ^ 4) * w.s j ^ 2 + cst (2 * h) * w.s j * w.c j * (D j) U) * f ^ 2 else 0) + w.s j * (w.s j * (D j) ((D j) U)) * f ^ 2)
    exact In_of (Pi.single j n) (w.s j * w.K U j f f - cst (4 * h ^ 3) * w.c j * w.s j * (f * f)) (by wave w; ring)
  --> e : ¬j = i
  · have e' := Ne.symm e; have c2 := fun f : Sm N => Dv_comm f (Pi.single j n) (Pi.single i n)
    --> e' : i ≠ j;  c2 : ∀ (f : Sm N), (D j) ((D i) f) = (D i) ((D j) f)
    exact In_of (Pi.single j n) (w.s j * w.K U i f f) (by wave w; ring)

theorem third (a : CS f) : 2 * (Qf U (w.O f) (w.O f) + Qf U f (w.O (w.O f))) = In (∑ i, ∑ j, w.dens U i j f) := by
  have : w.O (w.O f) = ∑ i, ∑ j, w.o i (w.o j f) := sum_congr rfl fun i _ => by
    --> i : Fin N;  x✝ : i ∈ univ  ⊢ w.o i (w.O f) = ∑ j, w.o i (w.o j f)
    rw [o, O, map_sum]; simp only [mul_sum, ← sum_add_distrib]; /-> ⊢ ∑ x, (w.s i * (D i) (w.o x f) + cst h * (w.c i * w.o x f)) = ∑ j, w.o i (w.o j f) -/ rfl
  simp only [map_sum, ← w.second U a, ← w.first U (w.cs_o a _), ← mul_sum, sum_add_distrib, ← Qf_sum]
  --> ⊢ … = 2 * (Qf U (∑ i, ∑ i_1, w.o i (w.o i_1 f)) f + ∑ x, Qf U (∑ i, w.o i f) (w.o x f))
  rw [← this, Qf_comm U f, add_comm]; congr 2
  --> ⊢ Qf U (w.O f) (w.O f) = ∑ x, Qf U (∑ i, w.o i f) (w.o x f)
  rw [O, Qf_sum]; /-> ⊢ ∑ i, Qf U (w.o i f) (∑ i, w.o i f) = ∑ x, Qf U (∑ i, w.o i f) (w.o x f) -/ exact sum_congr rfl fun _ _ => Qf_comm ..

theorem current (a : CS f) (g : Sm N) : Qf U ((∑ i, w.c i) * f) g = Qf U f ((∑ i, w.c i) * g) + 2 * h * In (w.O f * g) := by
  rw [Qf_comm U f]; simp only [O, sum_mul, Qf_sum, map_sum, mul_sum, ← sum_add_distrib]
  --> ⊢ ∑ i, Qf U (w.c i * f) g = ∑ x, (Qf U (w.c x * g) f + 2 * h * In (w.o x f * g))
  refine sum_congr rfl fun i _ => ?_
  --> i : Fin N;  x✝ : i ∈ univ  ⊢ Qf U (w.c i * f) g = Qf U (w.c i * g) f + 2 * h * In (w.o i f * g)
  have e1 : gr (w.c i * f) g = gr (w.c i * g) f + ∑ j, if j = i then cst (2 * h) * w.s i * (g * (D i) f - f * (D i) g) else 0 := by
    simp only [gr_rot _ _ w.unit, ← sum_add_distrib]
    --> ⊢ ∑ i_1, ((D i_1) (w.c i * f) * (D i_1) g + (Dv (Pi.single i_1 (n * Complex.I))) (w.c i * f) * (Dv (Pi.single i_1 (n * Complex.I))) g) = ∑ x, ((D x) (w.c i * g) * (D x) f + (Dv (Pi.single x (n * Complex.I))) (w.c i * g) * (Dv (Pi.single x (n * Complex.I))) f + if x = i then … else 0)
    refine sum_congr rfl fun j _ => ?_
    --> j : Fin N;  x✝ : j ∈ univ
    --> ⊢ (D j) (w.c i * f) * (D j) g + (Dv (Pi.single j (n * Complex.I))) (w.c i * f) * (Dv (Pi.single j (n * Complex.I))) g = (D j) (w.c i * g) * (D j) f + (Dv (Pi.single j (n * Complex.I))) (w.c i * g) * (Dv (Pi.single j (n * Complex.I))) f + if j = i then … else 0
    by_cases e : j = i <;> (wave w; ring)
  have := In_of (A := gr (w.c i * f) g + cst 2 * (U * (w.c i * f * g))) (B := gr (w.c i * g) f + cst 2 * (U * (w.c i * g * f)) + cst (4 * h) * (w.o i f * g))
    (Pi.single i n) (cst (-2 * h) * w.s i * (g * f)) (by rw [e1, sum_ite_eq', if_pos (mem_univ _)]; clear e1; wave w; /-> ⊢ gr (w.c i * g) f + 2 * cst h * w.s i * (g * (D i) f - f * (D i) g) + 2 * (U * (w.c i * f * g)) = gr (w.c i * g) f + 2 * (U * (w.c i * g * f)) + 4 * cst h * ((w.s i * (D i) f + cst h * (w.c i * f)) * g) + ((0 * w.s i + -2 * cst h * (2 * cst h * w.c i)) * (g * f) + -2 * cst h * w.s i * ((D i) g * f + g * (D i) f)) -/ ring)
  --> this : In (gr (w.c i * f) g + cst 2 * (U * (w.c i * f * g))) = In (gr (w.c i * g) f + cst 2 * (U * (w.c i * g * f)) + cst (4 * h) * (w.o i f * g))
  simp only [map_add, In_cst] at this; unfold Qf; /-> this : In (gr (w.c i * f) g) + 2 * In (U * (w.c i * f * g)) = In (gr (w.c i * g) f) + 2 * In (U * (w.c i * g * f)) + 4 * h * In (w.o i f * g)  ⊢ 1 / 2 * In (gr (w.c i * f) g) + In (U * (w.c i * f * g)) = 1 / 2 * In (gr (w.c i * g) f) + In (U * (w.c i * g * f)) + 2 * h * In (w.o i f * g) -/ linarith

theorem fsum (a : CS f) : In (w.O f * ((∑ i, w.c i) * f)) = h * In ((∑ i, w.s i ^ 2) * f ^ 2) := by
  rw [O, sum_mul, sum_mul _ _ (f ^ 2), map_sum, map_sum, mul_sum]
  --> ⊢ ∑ x, In (w.o x f * ((∑ i, w.c i) * f)) = ∑ i, h * In (w.s i ^ 2 * f ^ 2)
  refine sum_congr rfl fun i _ => ?_
  --> i : Fin N;  x✝ : i ∈ univ  ⊢ In (w.o i f * ((∑ i, w.c i) * f)) = h * In (w.s i ^ 2 * f ^ 2)
  have : (D i) (∑ j, w.c j) = cst (-2 * h) * w.s i := by rw [map_sum]; /-> ⊢ ∑ x, (D i) (w.c x) = cst (-2 * h) * w.s i -/ simp only [w.dc, sum_ite_eq, mem_univ, if_true]
  rw [← In_cst]; refine mul_left_cancel₀ two_ne_zero ?_
  --> ⊢ 2 * In (w.o i f * ((∑ i, w.c i) * f)) = 2 * In (cst h * (w.s i ^ 2 * f ^ 2))
  rw [← In_cst, ← In_cst]
  --> ⊢ In (cst 2 * (w.o i f * ((∑ i, w.c i) * f))) = In (cst 2 * (cst h * (w.s i ^ 2 * f ^ 2)))
  exact In_of (Pi.single i n) (w.s i * (∑ j, w.c j) * (f * f)) (by wave w; /-> ⊢ 2 * ((w.s i * (D i) f + cst h * (w.c i * f)) * ((∑ i, w.c i) * f)) = 2 * (cst h * (w.s i ^ 2 * f ^ 2)) + ((2 * cst h * w.c i * ∑ i, w.c i + w.s i * (-2 * cst h * w.s i)) * (f * f) + (w.s i * ∑ i, w.c i) * ((D i) f * f + f * (D i) f)) -/ ring)

def total (β q H : ℝ) (f : Sm N) : Sm N := cst (β * (2 * h ^ 2)) * ∑ i, ∑ j, w.dens U i j f +
  cst (q * (2 * h ^ 2)) * ((∑ i, w.s i ^ 2) * f ^ 2) + cst H * ((∑ i, w.c i) * f * ((∑ i, w.c i) * f))
end Wave

/-- The weights of the third, first and zeroth moments of a spectrum whose weighted sum can't be negative. -/
def Cone (β q H : ℝ) : Prop := ∃ p q1 q2 : ℝ, q = q1 - 2 * q2 ∧ (∀ x y : ℝ, 0 ≤ β * x ^ 2 + 2 * p * x * y + q1 * y ^ 2) ∧
  ∀ x y : ℝ, 0 ≤ 2 * p * x ^ 2 + 2 * q2 * x * y + H * y ^ 2

structure Ground (U : Sm N) (f r : ℕ → Sm N) : Prop where
  pos : ∀ f, CS f → 0 ≤ Qf U f f
  bdd : ∃ M, ∀ x, |U x| ≤ M
  cf : ∀ m, CS (f m)
  cr : ∀ m, CS (r m)
  one : ∀ m, In (f m * f m) = 1
  eq : ∀ m g, Qf U (f m) g = In (r m * g)
  lim : Tendsto (fun m => In (r m * r m)) atTop (𝓝 0)

namespace Ground
variable {U : Sm N} {f r : ℕ → Sm N} (G : Ground U f r) {n : ℂ}
include G
theorem lb0 : LB f := ⟨1, fun m => ⟨G.cf m, (G.one m).le⟩⟩
theorem lap : ∃ C, ∀ m g, CS g → |In (gr (f m) g)| ≤ C + In (g * g) / 2 := by
  obtain ⟨M, hM⟩ := G.bdd; obtain ⟨B, hB⟩ := G.lim.bddAbove_range
  --> M : ℝ;  hM : ∀ (x : Cfg N), |↑U x| ≤ M;  B : ℝ
  --> hB : B ∈ upperBounds (Set.range fun m => In (r m * r m))
  obtain ⟨C, hC⟩ := LB.add ⟨B, fun m => ⟨G.cr m, hB ⟨m, rfl⟩⟩⟩ ((G.lb0.mul hM).cmul (-1))
  --> C : ℝ
  --> hC : ∀ (m : ℕ), CS ((fun m => r m + cst (-1) * (U * f m)) m) ∧ In ((fun m => r m + cst (-1) * (U * f m)) m * (fun m => r m + cst (-1) * (U * f m)) m) ≤ C
  refine ⟨2 * C, fun m g b => ?_⟩
  --> m : ℕ;  g : Sm N;  b : CS g  ⊢ |In (gr (f m) g)| ≤ 2 * C + In (g * g) / 2
  obtain ⟨a, c⟩ := hC m
  --> a : CS ((fun m => r m + cst (-1) * (U * f m)) m)
  --> c : In ((fun m => r m + cst (-1) * (U * f m)) m * (fun m => r m + cst (-1) * (U * f m)) m) ≤ C
  have y := In_young a b
  --> y : ∀ (t : ℝ), 2 * t * In ((fun m => r m + cst (-1) * (U * f m)) m * g) ≤ t ^ 2 * In ((fun m => r m + cst (-1) * (U * f m)) m * (fun m => r m + cst (-1) * (U * f m)) m) + In (g * g)
  have e := G.eq m g
  --> e : Qf U (f m) g = In (r m * g)
  beta_reduce at y c
  --> c : In ((r m + cst (-1) * (U * f m)) * (r m + cst (-1) * (U * f m))) ≤ C
  --> y : ∀ (t : ℝ), 2 * t * In ((r m + cst (-1) * (U * f m)) * g) ≤ t ^ 2 * In ((r m + cst (-1) * (U * f m)) * (r m + cst (-1) * (U * f m))) + In (g * g)
  rw [add_mul _ _ g, map_add, mul_assoc, In_cst, mul_assoc] at y
  --> y : ∀ (t : ℝ), 2 * t * (In (r m * g) + -1 * In (U * (f m * g))) ≤ …
  unfold Qf at e; rw [abs_le]; /-> e : 1 / 2 * In (gr (f m) g) + In (U * (f m * g)) = In (r m * g)  ⊢ -(2 * C + In (g * g) / 2) ≤ In (gr (f m) g) ∧ In (gr (f m) g) ≤ 2 * C + In (g * g) / 2 -/ constructor <;> linarith [y 2, y (-2)]
theorem kin : ∃ C, ∀ m, In (gr (f m) (f m)) ≤ C :=
  let ⟨C, h⟩ := G.lap; ⟨C + 1 / 2, fun m => by simpa only [G.one] using (abs_le.1 (h m _ (G.cf m))).2⟩
theorem lb1 (hn : ‖n‖ = 1) (i : Fin N) : LB fun m => Dv (Pi.single i n) (f m) :=
  let ⟨C, h⟩ := G.kin; ⟨C, fun m => ⟨(G.cf m).dv, (In_mono _ _ (le_gr _ hn i) (G.cf m).dv.left (G.cf m).gr).trans (h m)⟩⟩
theorem lb2 (hn : ‖n‖ = 1) (i j : Fin N) : LB fun m => Dv (Pi.single i n) (Dv (Pi.single j n) (f m)) := by
  obtain ⟨C, h⟩ := G.lap
  --> C : ℝ;  h : ∀ (m : ℕ) (g : Sm N), CS g → |In (gr (f m) g)| ≤ C + In (g * g) / 2
  refine ⟨2 * C, fun m => ⟨(G.cf m).dv.dv, ?_⟩⟩
  --> m : ℕ  ⊢ In ((fun m => …) m * (fun m => (Dv (Pi.single i n)) ((Dv (Pi.single j n)) (f m))) m) ≤ 2 * C
  have a := G.cf m
  --> a : CS (f m)
  have b := (abs_le.1 (h m (Dv (Pi.single j n) (Dv (Pi.single j n) (f m))) a.dv.dv)).1
  --> b : -(C + In ((Dv (Pi.single j n)) ((Dv (Pi.single j n)) (f m)) * (Dv (Pi.single j n)) ((Dv (Pi.single j n)) (f m))) / 2) ≤ In (gr (f m) ((Dv (Pi.single j n)) ((Dv (Pi.single j n)) (f m))))
  have k := fun i => In_mono (_ * _) _ (le_gr (Dv (Pi.single j n) (f m)) hn i) a.dv.dv.left a.dv.gr
  --> k : ∀ (i : Fin N), In ((Dv (Pi.single i n)) ((Dv (Pi.single j n)) (f m)) * (Dv (Pi.single i n)) ((Dv (Pi.single j n)) (f m))) ≤ In (gr ((Dv (Pi.single j n)) (f m)) ((Dv (Pi.single j n)) (f m)))
  have e : ∀ v g, In (gr (Dv v (f m)) g) = -In (gr (f m) (Dv v g)) := fun v g => by
    --> v : Cfg N;  g : Sm N  ⊢ In (gr ((Dv v) (f m)) g) = -In (gr (f m) ((Dv v) g))
    simp only [gr, map_sum, map_add, Dv_comm _ (Pi.single _ _) v, In_parts v _ a.dv, ← neg_add, sum_neg_distrib]
  simp only [e] at k; /-> k : ∀ (i : Fin N), … ≤ -In (gr (f m) ((Dv (Pi.single j n)) ((Dv (Pi.single j n)) (f m)))) -/ linarith [k i, k j]

theorem phase {h β q H : ℝ} (w : Wave N n h) (hc : ∀ i x, |w.c i x| ≤ 1) (hs : ∀ i x, |w.s i x| ≤ 1) (k : Cone β q H) :
    ∃ e : ℕ → ℝ, Tendsto e atTop (𝓝 0) ∧ ∀ m, 0 ≤ In (w.total U β q H (f m)) + e m := by
  obtain ⟨p, q1, q2, rfl, k1, k2⟩ := k
  --> p q1 q2 : ℝ;  k1 : ∀ (x y : ℝ), 0 ≤ β * x ^ 2 + 2 * p * x * y + q1 * y ^ 2
  --> k2 : ∀ (x y : ℝ), 0 ≤ 2 * p * x ^ 2 + 2 * q2 * x * y + H * y ^ 2
  --> ⊢ ∃ e, Tendsto e atTop (𝓝 0) ∧ ∀ (m : ℕ), 0 ≤ In (w.total U β (q1 - 2 * q2) H (f m)) + e m
  have l1 : LB fun m => w.O (f m) := .sum fun i => ((G.lb1 w.unit i).mul (hs i)).add ((G.lb0.mul (hc i)).cmul h)
  have l2 : LB fun m => w.O (w.O (f m)) := .sum fun i => by
    --> i : Fin N  ⊢ LB fun m => w.o i (w.O (f m))
    refine (LB.mul (hs i) ?_).add ((l1.mul (hc i)).cmul h)
    --> ⊢ LB fun m => (Dv (Pi.single i n)) (w.O (f m))
    simp only [Wave.O, map_sum, Wave.o, map_add, Dv_mul, Dv_cst, zero_mul, zero_add, w.dc, w.ds]
    --> ⊢ LB fun m => ∑ x, ((if i = x then cst (2 * h) * w.c x else 0) * (Dv (Pi.single x n)) (f m) + w.s x * (Dv (Pi.single i n)) ((Dv (Pi.single x n)) (f m)) + cst h * ((if i = x then cst (-2 * h) * w.s x else 0) * f m + w.c x * (Dv (Pi.single i n)) (f m)))
    refine .sum fun j => .add (.add ?_ ((G.lb2 w.unit i j).mul (hs j))) (.cmul _ (.add ?_ ((G.lb1 w.unit i).mul (hc j)))) <;>
      split_ifs <;> simp only [mul_assoc, zero_mul]
    --> j : Fin N;  h✝ : i = j  ⊢ LB fun m => cst (2 * h) * (w.c j * (Dv (Pi.single j n)) (f m))
    exacts [((G.lb1 w.unit j).mul (hc j)).cmul _, .zero, (G.lb0.mul (hs j)).cmul _, .zero]
  have l3 : ∀ {F : ℕ → Sm N}, LB F → LB fun m => (∑ i, w.c i) * F m := fun a => by simp only [sum_mul]; /-> a : LB F✝  ⊢ LB fun m => ∑ i, w.c i * F✝ m -/ exact .sum fun i => a.mul (hc i)
  have t := (((l2.small G.cr G.lim).const_mul (-β * (2 * h) ^ 2)).add (((l3 l1).small G.cr G.lim).const_mul (-4 * h * p))).add (((l3 (l3 G.lb0)).small G.cr G.lim).const_mul q1)
  --> t : Tendsto (fun x => -β * (2 * h) ^ 2 * In (r x * w.O (w.O (f x))) + -4 * h * p * In (r x * ((∑ i, w.c i) * w.O (f x))) + q1 * In (r x * ((∑ i, w.c i) * ((∑ i, w.c i) * f x)))) atTop (𝓝 (-β * (2 * h) ^ 2 * 0 + -4 * h * p * 0 + q1 * 0))
  simp only [mul_zero, add_zero] at t
  --> t : Tendsto … atTop (𝓝 0)
  refine ⟨_, t, fun m => ?_⟩
  --> m : ℕ
  --> ⊢ 0 ≤ … + (-β * (2 * h) ^ 2 * In (r m * w.O (w.O (f m))) + -4 * h * p * In (r m * ((∑ i, w.c i) * w.O (f m))) + q1 * In (r m * ((∑ i, w.c i) * ((∑ i, w.c i) * f m))))
  have a := G.cf m
  --> a : CS (f m)
  have a1 : CS (cst (2 * h) * w.O (f m)) := (w.cs_O a).right
  have a2 : CS ((∑ i, w.c i) * f m) := a.right
  have y1 := cone_pair (Qf_young G.pos a1 a2) (G.pos _ a1) k1
  --> y1 : 2 * p * Qf U (cst (2 * h) * w.O (f m)) ((∑ i, w.c i) * f m) ≤ β * Qf U (cst (2 * h) * w.O (f m)) (cst (2 * h) * w.O (f m)) + q1 * Qf U ((∑ i, w.c i) * f m) ((∑ i, w.c i) * f m)
  have y2 := cone_pair (In_young a1 a2) (In_sq a1) k2
  --> y2 : 2 * q2 * In (cst (2 * h) * w.O (f m) * ((∑ i, w.c i) * f m)) ≤ 2 * p * In (cst (2 * h) * w.O (f m) * (cst (2 * h) * w.O (f m))) + H * In ((∑ i, w.c i) * f m * ((∑ i, w.c i) * f m))
  have t3 := w.third U a
  --> t3 : 2 * (Qf U (w.O (f m)) (w.O (f m)) + Qf U (f m) (w.O (w.O (f m)))) = In (∑ i, ∑ j, w.dens U i j (f m))
  simp only [Qf_cst, Qf_comm U (w.O (f m)) (_ * _), w.current U a, G.eq, w.fsum a] at y1 t3
  --> y1 : 2 * p * (2 * h * (In (r m * ((∑ i, w.c i) * w.O (f m))) + 2 * h * In (w.O (f m) * w.O (f m)))) ≤ β * (2 * h * (2 * h * Qf U (w.O (f m)) (w.O (f m)))) + q1 * (In (r m * ((∑ i, w.c i) * ((∑ i, w.c i) * f m))) + 2 * h * (h * In ((∑ i, w.s i ^ 2) * f m ^ 2)))
  --> t3 : 2 * (Qf U (w.O (f m)) (w.O (f m)) + In (r m * w.O (w.O (f m)))) = In (∑ i, ∑ j, w.dens U i j (f m))
  simp only [mul_assoc (cst _), mul_left_comm _ (cst _), In_cst, w.fsum a] at y2
  --> y2 : 2 * q2 * (2 * h * (h * In ((∑ i, w.s i ^ 2) * f m ^ 2))) ≤ 2 * p * (2 * h * (2 * h * In (w.O (f m) * w.O (f m)))) + …
  simp only [Wave.total, map_add, In_cst, ← t3]; /-> ⊢ 0 ≤ β * (2 * h ^ 2) * (2 * (Qf U (w.O (f m)) (w.O (f m)) + In (r m * w.O (w.O (f m))))) + (q1 - 2 * q2) * (2 * h ^ 2) * In ((∑ i, w.s i ^ 2) * f m ^ 2) + H * In ((∑ i, w.c i) * f m * ((∑ i, w.c i) * f m)) + … -/ linarith
end Ground

theorem _root_.HasDerivAt.conv {F : Type} [NormedAddCommGroup F] [NormedSpace ℝ F] {f g : ℝ → F} {a b : F} {x : ℝ}
    (h : HasDerivAt f a x) (e : ∀ t, g t = f t) (k : b = a) : HasDerivAt g b x := by rwa [funext e, k]
def dot (k z : ℂ) : ℝ := k.re * z.re + k.im * z.im
@[fun_prop] theorem cd_re : ContDiff ℝ ∞ Complex.re := Complex.reCLM.contDiff
@[fun_prop] theorem cd_im : ContDiff ℝ ∞ Complex.im := Complex.imCLM.contDiff
def wv (k : ℂ) (φ : ℝ) (i : Fin N) : Sm N := Sm.mk (fun x => Real.sin (dot k (x i) + φ)) (by unfold dot; /-> ⊢ ContDiff ℝ ∞ fun x => Real.sin (k.re * (x i).re + k.im * (x i).im + φ) -/ fun_prop)
theorem wv_dv (k : ℂ) (φ : ℝ) (i : Fin N) (v x : Cfg N) : Dv v (wv k φ i) x = dot k (v i) * Real.cos (dot k (x i) + φ) := by
  refine (Dv_line _ x v).unique ?_
  --> ⊢ HasDerivAt (fun t => ↑(wv k φ i) (x + t • v)) (dot k (v i) * Real.cos (dot k (x i) + φ)) 0
  refine (((hasDerivAt_id' (0 : ℝ)).mul_const (dot k (v i))).add_const (dot k (x i) + φ)).sin.conv (fun t => ?_) ?_
  --> t : ℝ  ⊢ ↑(wv k φ i) (x + t • v) = Real.sin (t * dot k (v i) + (dot k (x i) + φ))
  · simp [wv, dot]; /-> ⊢ Real.sin (k.re * ((x i).re + t * (v i).re) + k.im * ((x i).im + t * (v i).im) + φ) = Real.sin (t * (k.re * (v i).re + k.im * (v i).im) + (k.re * (x i).re + k.im * (x i).im + φ)) -/ ring_nf
  --> ⊢ dot k (v i) * Real.cos (dot k (x i) + φ) = Real.cos (0 * dot k (v i) + (dot k (x i) + φ)) * (1 * dot k (v i))
  · simp [mul_comm]
/-- The second derivatives of `U` along two displacement waves that are a quarter period apart. -/
def Hs (U : Sm N) (k : ℂ) (x : Cfg N) : ℝ :=
  ∑ i, ∑ j, Real.cos (dot k (x i) - dot k (x j)) * Dv (Pi.single j k) (Dv (Pi.single i k) U) x
def m0 (k : ℂ) (x : Cfg N) : ℝ := ∑ i, ∑ j, Real.cos (dot k (x i) - dot k (x j))
def Zd (U f : Sm N) (β q H : ℝ) (k : ℂ) (x : Cfg N) : ℝ := 3 / 2 * (β * ‖k‖ ^ 2 * ∑ i, Dv (Pi.single i k) f x ^ 2) +
  (N / 8 * (β * ‖k‖ ^ 6) + 1 / 2 * (β * Hs U k x) + N / 2 * (q * ‖k‖ ^ 2) + H * m0 k x) * f x ^ 2

theorem Ground.mode {U : Sm N} {f r : ℕ → Sm N} (G : Ground U f r) {β q H : ℝ} (c : Cone β q H) (k : ℂ) :
    Tendsto (fun m => min 0 (∫ x, Zd U (f m) β q H k x)) atTop (𝓝 0) := by
  obtain ⟨n, hn, e⟩ := polar k
  --> n : ℂ;  hn : ‖n‖ = 1;  e : k = ‖k‖ • n
  have n1 : n.re * n.re + n.im * n.im = 1 := by rw [← Complex.normSq_apply, ← Complex.sq_norm, hn, one_pow]
  unfold Zd
  --> ⊢ Tendsto (fun m => min 0 (∫ (x : Cfg N), 3 / 2 * (β * ‖k‖ ^ 2 * ∑ i, ↑((Dv (Pi.single i k)) (f m)) x ^ 2) + (↑N / 8 * (β * ‖k‖ ^ 6) + 1 / 2 * (β * Hs U k x) + ↑N / 2 * (q * ‖k‖ ^ 2) + H * m0 k x) * ↑(f m) x ^ 2)) atTop (𝓝 0)
  generalize ‖k‖ = κ at *
  --> κ : ℝ;  e : k = κ • n
  --> ⊢ Tendsto (fun m => min 0 (∫ (x : Cfg N), 3 / 2 * (β * κ ^ 2 * …) + (↑N / 8 * (β * κ ^ 6) + 1 / 2 * (β * Hs U k x) + ↑N / 2 * (q * κ ^ 2) + H * m0 k x) * ↑(f m) x ^ 2)) atTop (𝓝 0)
  have d1 : dot k n = κ := by simp [e, dot]; /-> ⊢ κ * n.re * n.re + κ * n.im * n.im = κ -/ grind
  have d2 : dot k (n * Complex.I) = 0 := by simp [e, dot]; /-> ⊢ -(κ * n.re * n.im) + κ * n.im * n.re = 0 -/ ring
  have d3 : dot k 0 = 0 := by simp [dot]
  have d4 : ∀ (i : Fin N) g, Dv (Pi.single i k) g = cst κ * Dv (Pi.single i n) g := fun i g => by rw [e, Pi.single_smul, Dv_smul]
  let w : ℝ → Wave N n (κ / 2) := fun φ => by
    --> φ : ℝ  ⊢ Wave N n (κ / 2)
    refine ⟨wv k (φ + Real.pi / 2), wv k φ, hn, ?_, ?_, ?_, ?_⟩ <;> intro i j <;> ext x <;> rw [wv_dv] <;> by_cases h : j = i <;>
      simp [h, d1, d2, d3, wv, ← add_assoc, Real.cos_add_pi_div_two, Real.sin_add_pi_div_two, mul_div_cancel₀]
  choose E t p using fun φ => G.phase (w φ) (fun _ _ => Real.abs_sin_le_one _) (fun _ _ => Real.abs_sin_le_one _) c
  --> E : ℝ → ℕ → ℝ;  t : ∀ (φ : ℝ), Tendsto (E φ) atTop (𝓝 0)
  --> p : ∀ (φ : ℝ) (m : ℕ), 0 ≤ In ((w φ).total U β q H (f m)) + E φ m
  refine tendsto_of_tendsto_of_tendsto_of_le_of_le (g := fun m => min 0 (-(E 0 m + E (Real.pi / 2) m)))
    (by simpa only [add_zero, neg_zero, min_self] using (tendsto_const_nhds (x := (0 : ℝ))).min ((t 0).add (t (Real.pi / 2))).neg) tendsto_const_nhds (fun m => ?_) fun m => min_le_left _ _
  --> m : ℕ  ⊢ (fun m => min 0 (-(E 0 m + E (Real.pi / 2) m))) m ≤ …
  have z : ∀ x, ((w 0).total U β q H (f m) + (w (Real.pi / 2)).total U β q H (f m)) x = 3 / 2 * (β * κ ^ 2 * ∑ i, Dv (Pi.single i k) (f m) x ^ 2) +
      (N / 8 * (β * κ ^ 6) + 1 / 2 * (β * Hs U k x) + N / 2 * (q * κ ^ 2) + H * m0 k x) * f m x ^ 2 := fun x => by
    --> x : Cfg N  ⊢ ↑((w 0).total U β q H (f m) + (w (Real.pi / 2)).total U β q H (f m)) x = …
    have sq : ∀ (c : Fin N → Sm N) (f : Sm N), (∑ i, c i) * f * ((∑ i, c i) * f) = (∑ i, ∑ j, c i * c j) * f ^ 2 := fun c f => by rw [← sum_mul_sum]; /-> G : Ground U f✝ r;  p : ∀ (φ : ℝ) (m : ℕ), 0 ≤ In ((w φ).total U β q H (f✝ m)) + E φ m;  c : Fin N → Sm N;  f : Sm N  ⊢ (∑ i, c i) * f * ((∑ i, c i) * f) = ((∑ i, c i) * ∑ j, c j) * f ^ 2 -/ ring
    have one : ∀ A : Fin N → ℝ, ∑ i, A i = ∑ i, ∑ j, if j = i then A i else 0 := by simp
    have one' : ∀ c : Fin N → Sm N, ∑ i, c i ^ 2 = ∑ i, ∑ j, if j = i then c i ^ 2 else 0 := by simp
    rw [one, show (N : ℝ) = ∑ i : Fin N, ∑ j, if j = i then 1 else 0 by simp]
    --> ⊢ … = 3 / 2 * (β * κ ^ 2 * ∑ i, ∑ j, if j = i then ↑((Dv (Pi.single i k)) (f m)) x ^ 2 else 0) + ((∑ i, ∑ j, if j = i then 1 else 0) / 8 * (β * κ ^ 6) + 1 / 2 * (β * Hs U k x) + (∑ i, ∑ j, if j = i then 1 else 0) / 2 * (q * κ ^ 2) + H * m0 k x) * ↑(f m) x ^ 2
    simp only [Wave.total, sq, one', Hs, m0, Sm.add_ap, Sm.mul_ap, Sm.sum_ap]
    simp only [mul_sum, sum_mul, sum_div, ← sum_add_distrib]
    refine sum_congr rfl fun i _ => sum_congr rfl fun j _ => ?_
    --> i : Fin N;  x✝¹ : i ∈ univ;  j : Fin N;  x✝ : j ∈ univ  ⊢ (long)
    by_cases h : j = i <;>
    simp only [h, Wave.dens, if_true, if_false, w, wv, d4, Dv_mul, Dv_cst, zero_mul, zero_add, add_zero, Sm.zero_ap,
      Sm.add_ap, Sm.mul_ap, Sm.sub_ap, Sm.pow_ap, Sm.cst_ap, Sm.mk_ap, ← add_assoc (dot _ _), Real.cos_add_pi_div_two, Real.sin_add_pi_div_two, Real.cos_sub, neg_sq, Real.cos_sq'] <;> ring
  have a := G.cf m
  --> a : CS (f m)
  have cT : ∀ φ, CS ((w φ).total U β q H (f m)) := fun φ => by
    --> φ : ℝ  ⊢ CS ((w φ).total U β q H (f m))
    have : CS (∑ i, ∑ j, (w φ).dens U i j (f m)) := .sum fun i => .sum fun j => by simp only [Wave.dens, sq]; /-> i j : Fin N  ⊢ (long) -/ split_ifs <;> (try rw [zero_add]) <;> cs
    simp only [Wave.total, sq]; /-> ⊢ CS (cst (β * (2 * (κ / 2 * (κ / 2)))) * ∑ i, ∑ j, (w φ).dens U i j (f m) + cst (q * (2 * (κ / 2 * (κ / 2)))) * ((∑ x, (w φ).s x * (w φ).s x) * (f m * f m)) + cst H * ((∑ i, (w φ).c i) * f m * ((∑ i, (w φ).c i) * f m))) -/ cs
  refine min_le_min_left _ ?_
  --> ⊢ -(E 0 m + E (Real.pi / 2) m) ≤ ∫ (x : Cfg N), …
  simp only [← z]; rw [← In_eq ((cT _).add (cT _)), map_add]; /-> ⊢ -(E 0 m + E (Real.pi / 2) m) ≤ In ((w 0).total U β q H (f m)) + In ((w (Real.pi / 2)).total U β q H (f m)) -/ linarith [p 0 m, p (Real.pi / 2) m]

/-- `f` is above an integrable function whose integral isn't negative. -/
def Pos (f : Cfg N → ℝ) : Prop := ∃ g : Cfg N → ℝ, Integrable g ∧ 0 ≤ ∫ x, g x ∧ ∀ᵐ x, g x ≤ f x
theorem Pos.mono {f g : Cfg N → ℝ} (a : Pos f) (h : ∀ᵐ x, f x ≤ g x) : Pos g :=
  let ⟨u, i, p, l⟩ := a; ⟨u, i, p, by filter_upwards [l, h] with x using le_trans⟩
theorem Pos.add {f g : Cfg N → ℝ} (a : Pos f) (b : Pos g) : Pos fun x => f x + g x :=
  let ⟨u, i, p, l⟩ := a; let ⟨v, j, q, m⟩ := b
  ⟨u + v, i.add j, by rw [integral_add' i j]; positivity, by filter_upwards [l, m] with x using add_le_add⟩
theorem Pos.of {f : Sm N} (a : CS f) (h : 0 ≤ In f) : Pos f := ⟨f, a.int, In_eq a ▸ h, .of_forall fun _ => le_rfl⟩
theorem Pos.to {f : Sm N} (a : CS f) (h : Pos f) : 0 ≤ In f := let ⟨_, i, p, l⟩ := h; In_eq a ▸ p.trans (integral_mono_ae i a.int l)

theorem m0_le (k : ℂ) (x : Cfg N) : |m0 k x| ≤ N * N :=
  (norm_sum_le_of_le _ fun i _ => norm_sum_le_of_le (E := ℝ) univ fun (j : Fin N) _ => Real.abs_cos_le_one (dot k (x i) - dot k (x j))).trans (by simp)
theorem dk_le (f : Sm N) (k : ℂ) (x : Cfg N) : |∑ i, Dv (Pi.single i k) f x ^ 2| ≤ N * (‖k‖ ^ 2 * gr f f x) := by
  rw [abs_of_nonneg (by positivity)]
  --> ⊢ ∑ i, ↑((Dv (Pi.single i k)) f) x ^ 2 ≤ ↑N * (‖k‖ ^ 2 * ↑(gr f f) x)
  refine (sum_le_card_nsmul _ _ (‖k‖ ^ 2 * gr f f x) fun i _ => ?_).trans (by simp)
  --> i : Fin N;  x✝ : i ∈ univ  ⊢ ↑((Dv (Pi.single i k)) f) x ^ 2 ≤ ‖k‖ ^ 2 * ↑(gr f f) x
  obtain ⟨n, hn, e⟩ := polar k
  --> n : ℂ;  hn : ‖n‖ = 1;  e : k = ‖k‖ • n
  nth_rw 1 [e]; rw [Pi.single_smul, Dv_smul, Sm.mul_ap, mul_pow, sq (Dv _ _ _)]
  --> ⊢ ↑(cst ‖k‖) x ^ 2 * (↑((Dv (Pi.single i n)) f) x * ↑((Dv (Pi.single i n)) f) x) ≤ ‖k‖ ^ 2 * ↑(gr f f) x
  exact mul_le_mul_of_nonneg_left (le_gr f hn i x) (sq_nonneg _)

theorem sum_rule {U : Sm N} {M C : ℝ} (hM : ∀ x, |U x| ≤ M) (hU : UniformContinuous U) (hQ : ∀ f, CS f → 0 ≤ Qf U f f)
    (h0 : ∀ δ > 0, ∃ f, CS f ∧ In (f * f) = 1 ∧ Qf U f f ≤ δ) (hC : ∀ k x, |Hs U k x| ≤ C * ‖k‖ ^ 2)
    (hc : Continuous fun z : ℂ × Cfg N => Hs U z.1 z.2) {β q H : ℂ → ℝ} (c : ∀ k, Cone (β k) (q k) (H k))
    (iβ : ∀ n : ℕ, Integrable fun k => β k * ‖k‖ ^ n) (iq : Integrable fun k => q k * ‖k‖ ^ 2) (iH : Integrable H) {ε : ℝ} (hε : 0 < ε) :
    ∃ f, CS f ∧ In (f * f) = 1 ∧ Qf U f f < ε ∧ Pos fun x => (∫ k, Zd U f (β k) (q k) (H k) k x) + ε * f x ^ 2 := by
  choose f r cf cr one eq sm using fun m : ℕ => weyl hM hU hQ h0 (Nat.one_div_pos_of_nat (n := m))
  --> f r : ℕ → Sm N;  cf : ∀ (m : ℕ), CS (f m);  cr : ∀ (m : ℕ), CS (r m)
  --> one : ∀ (m : ℕ), In (f m * f m) = 1;  eq : ∀ (m : ℕ) (g : Sm N), Qf U (f m) g = In (r m * g)
  --> sm : ∀ (m : ℕ), In (r m * r m) ≤ 8 * (1 / (↑m + 1)) ^ 2
  have G : Ground U f r := ⟨hQ, ⟨M, hM⟩, cf, cr, one, eq, squeeze_zero (fun m => In_sq (cr m)) sm
    (by simpa using ((tendsto_one_div_add_atTop_nhds_zero_nat (𝕜 := ℝ)).pow 2).const_mul 8)⟩
  obtain ⟨T, hT⟩ := G.kin
  --> T : ℝ;  hT : ∀ (m : ℕ), In (gr (f m) (f m)) ≤ T
  obtain ⟨B, iB, B0, hB⟩ : ∃ B : ℂ → ℝ, Integrable B ∧ (∀ k, 0 ≤ B k) ∧ ∀ f k x, |Zd U f (β k) (q k) (H k) k x| ≤ B k * (gr f f + f * f) x := by
    refine ⟨fun k => 3 / 2 * N * |β k * ‖k‖ ^ 4| + (N / 8 * |β k * ‖k‖ ^ 6| + |C| / 2 * |β k * ‖k‖ ^ 2| + N / 2 * |q k * ‖k‖ ^ 2| + N * N * |H k|),
      ((iβ 4).abs.const_mul _).add (((((iβ 6).abs.const_mul _).add ((iβ 2).abs.const_mul _)).add (iq.abs.const_mul _)).add (iH.abs.const_mul _)), fun k => by positivity, fun f k x => ?_⟩
    --> cf : ∀ (m : ℕ), CS (f✝ m);  one : ∀ (m : ℕ), In (f✝ m * f✝ m) = 1
    --> eq : ∀ (m : ℕ) (g : Sm N), Qf U (f✝ m) g = In (r m * g);  G : Ground U f✝ r
    --> hT : ∀ (m : ℕ), In (gr (f✝ m) (f✝ m)) ≤ T;  f : Sm N;  k : ℂ;  x : Cfg N
    --> ⊢ |Zd U f (β k) (q k) (H k) k x| ≤ (fun k => 3 / 2 * ↑N * |β k * ‖k‖ ^ 4| + (↑N / 8 * |β k * ‖k‖ ^ 6| + |C| / 2 * |β k * ‖k‖ ^ 2| + ↑N / 2 * |q k * ‖k‖ ^ 2| + ↑N * ↑N * |H k|)) k * ↑(gr f f + f * f) x
    have p : ∀ {a : ℝ}, 0 ≤ a → |a| ≤ a := fun h => (abs_of_nonneg h).le
    have hC' : |Hs U k x| ≤ |C| * ‖k‖ ^ 2 := (hC k x).trans (by gcongr; /-> ⊢ C ≤ |C| -/ exact le_abs_self _)
    refine (abs_add_le' (abs_mul_le' (p (by positivity)) (abs_mul_le' le_rfl (dk_le f k x))) (abs_mul_le' (abs_add_le' (abs_add_le' (abs_add_le'
      (abs_mul_le' (p (by positivity)) le_rfl) (abs_mul_le' (p (by positivity)) (abs_mul_le' le_rfl hC'))) (abs_mul_le' (p (by positivity)) le_rfl)) (abs_mul_le' le_rfl (m0_le k x))) (p (by positivity)))).trans ?_
    --> ⊢ 3 / 2 * (|β k * ‖k‖ ^ 2| * (↑N * (‖k‖ ^ 2 * ↑(gr f f) x))) + (↑N / 8 * |β k * ‖k‖ ^ 6| + 1 / 2 * (|β k| * (|C| * ‖k‖ ^ 2)) + ↑N / 2 * |q k * ‖k‖ ^ 2| + |H k| * (↑N * ↑N)) * ↑f x ^ 2 ≤ …
    have g0 := gr_nonneg f x
    --> g0 : 0 ≤ ↑(gr f f) x
    beta_reduce; rw [add_mul _ _ ((gr f f + f * f) x)]
    --> ⊢ … ≤ 3 / 2 * ↑N * |β k * ‖k‖ ^ 4| * ↑(gr f f + f * f) x + … * ↑(gr f f + f * f) x
    refine add_le_add (le_trans (le_of_eq ?_) (mul_le_mul_of_nonneg_left (le_add_of_nonneg_right (mul_self_nonneg (f x))) (by positivity)))
      (le_trans (le_of_eq ?_) (mul_le_mul_of_nonneg_left (le_add_of_nonneg_left (a := f x * f x) g0) (by positivity)))
    --> ⊢ 3 / 2 * (|β k * ‖k‖ ^ 2| * (↑N * (‖k‖ ^ 2 * ↑(gr f f) x))) = 3 / 2 * ↑N * |β k * ‖k‖ ^ 4| * ↑(gr f f) x
    · show _ = _ * gr f f x; simp only [abs_mul, abs_pow, abs_norm]; /-> ⊢ 3 / 2 * (|β k| * ‖k‖ ^ 2 * (↑N * (‖k‖ ^ 2 * ↑(gr f f) x))) = 3 / 2 * ↑N * (|β k| * ‖k‖ ^ 4) * ↑(gr f f) x -/ ring
    --> ⊢ … = … * (↑f x * ↑f x)
    · simp only [abs_mul, abs_pow, abs_norm]; /-> ⊢ (↑N / 8 * (|β k| * ‖k‖ ^ 6) + 1 / 2 * (|β k| * (|C| * ‖k‖ ^ 2)) + ↑N / 2 * (|q k| * ‖k‖ ^ 2) + |H k| * (↑N * ↑N)) * ↑f x ^ 2 = (↑N / 8 * (|β k| * ‖k‖ ^ 6) + |C| / 2 * (|β k| * ‖k‖ ^ 2) + ↑N / 2 * (|q k| * ‖k‖ ^ 2) + ↑N * ↑N * |H k|) * (↑f x * ↑f x) -/ ring
  have cg : ∀ m, CS (gr (f m) (f m) + f m * f m) := fun m => (cf m).gr.add (cf m).left
  have I : ∀ m, Integrable (fun z : ℂ × Cfg N => Zd U (f m) (β z.1) (q z.1) (H z.1) z.1 z.2) (volume.prod volume) := fun m => by
    --> m : ℕ  ⊢ Integrable (fun z => Zd U (f m) (β z.1) (q z.1) (H z.1) z.1 z.2) (volume.prod volume)
    refine (iB.mul_prod (cg m).int).mono' ?_ (.of_forall fun z => hB ..)
    --> ⊢ AEStronglyMeasurable (fun z => Zd U (f m) (β z.1) (q z.1) (H z.1) z.1 z.2) (volume.prod volume)
    have a := fun n => (iβ n).1.comp_fst (ν := (volume : Measure (Cfg N)))
    --> a : ∀ (n : ℕ), AEStronglyMeasurable (fun z => β z.1 * ‖z.1‖ ^ n) (volume.prod volume)
    have a0 := a 0; simp only [pow_zero, mul_one] at a0
    --> a0 : AEStronglyMeasurable (fun z => β z.1) (volume.prod volume)
    have c1 : Continuous fun z : ℂ × Cfg N => ∑ i, Dv (Pi.single i z.1) (f m) z.2 ^ 2 := by simp only [Dv_single _ _ _ (Prod.fst _)]; /-> ⊢ Continuous fun z => ∑ x, (z.1.re * ↑((Dv (Pi.single x 1)) (f m)) z.2 + z.1.im * ↑((Dv (Pi.single x Complex.I)) (f m)) z.2) ^ 2 -/ fun_prop
    have c2 : Continuous fun z : ℂ × Cfg N => m0 z.1 z.2 := by unfold m0 dot; /-> ⊢ Continuous fun z => ∑ i, ∑ j, Real.cos (z.1.re * (z.2 i).re + z.1.im * (z.2 i).im - (z.1.re * (z.2 j).re + z.1.im * (z.2 j).im)) -/ fun_prop
    exact (((a 2).mul c1.aestronglyMeasurable).const_mul _).add ((((((a 6).const_mul _).add ((a0.mul hc.aestronglyMeasurable).const_mul _)).add
      (iq.1.comp_fst.const_mul _)).add (iH.1.comp_fst.mul c2.aestronglyMeasurable)).mul (((f m).cont.comp continuous_snd).pow 2).aestronglyMeasurable)
  have I1 : ∀ m, Integrable fun k => min 0 (∫ x, Zd U (f m) (β k) (q k) (H k) k x) := fun m => (integrable_zero ℂ ℝ volume).inf (I m).integral_prod_left
  have t := tendsto_integral_of_dominated_convergence (fun k => B k * (T + 1)) (fun m => (I1 m).1) (iB.mul_const _) (fun m => .of_forall fun k => by
    --> m : ℕ;  k : ℂ  ⊢ ‖min 0 (∫ (x : Cfg N), Zd U (f m) (β k) (q k) (H k) k x)‖ ≤ B k * (T + 1)
    have := norm_integral_le_of_norm_le (G := ℝ) ((cg m).int.const_mul (B k)) (.of_forall (hB (f m) k))
    --> this : ‖∫ (x : Cfg N), Zd U (f m) (β k) (q k) (H k) k x‖ ≤ ∫ (x : Cfg N), B k * ↑(gr (f m) (f m) + f m * f m) x
    rw [integral_const_mul, ← In_eq (cg m), map_add, one] at this
    --> this : ‖∫ (x : Cfg N), Zd U (f m) (β k) (q k) (H k) k x‖ ≤ B k * (In (gr (f m) (f m)) + 1)
    refine le_trans ?_ (this.trans (mul_le_mul_of_nonneg_left (by linarith [hT m]) (B0 k)))
    --> ⊢ ‖min 0 (∫ (x : Cfg N), Zd U (f m) (β k) (q k) (H k) k x)‖ ≤ ‖∫ (x : Cfg N), Zd U (f m) (β k) (q k) (H k) k x‖
    exact abs_min_le_max_abs_abs.trans (by simp)) (.of_forall fun k => G.mode (c k) k)
  --> t : Tendsto (fun n => ∫ (a : ℂ), min 0 (∫ (x : Cfg N), Zd U (f n) (β a) (q a) (H a) a x) ∂volume) atTop (𝓝 (∫ (a : ℂ), 0 ∂volume))
  rw [integral_zero] at t
  --> t : Tendsto (fun n => ∫ (a : ℂ), min 0 (∫ (x : Cfg N), Zd U (f n) (β a) (q a) (H a) a x) ∂volume) atTop (𝓝 0)
  obtain ⟨m, h1, h2⟩ := ((t.eventually (lt_mem_nhds (neg_neg_of_pos hε))).and ((G.lb0.small cr G.lim).eventually (gt_mem_nhds hε))).exists
  --> m : ℕ;  h1 : -ε < ∫ (a : ℂ), min 0 (∫ (x : Cfg N), Zd U (f m) (β a) (q a) (H a) a x) ∂volume
  --> h2 : In (r m * f m) < ε
  have i2 := ((cf m).left (g := f m)).int.const_mul ε
  --> i2 : Integrable (fun x => ε * ↑(f m * f m) x) volume
  refine ⟨f m, cf m, one m, by rwa [eq], _, (I m).integral_prod_right.add i2, ?_, .of_forall fun x => by simp [sq]⟩
  --> ⊢ 0 ≤ ∫ (x : Cfg N), ((fun y => ∫ (x : ℂ), Zd U (f m) (β (x, y).1) (q (x, y).1) (H (x, y).1) (x, y).1 (x, y).2) + fun x => ε * ↑(f m * f m) x) x
  rw [integral_add' (I m).integral_prod_right i2, integral_const_mul, ← In_eq (cf m).left, one, ← integral_integral_swap (f := fun k x => Zd U (f m) (β k) (q k) (H k) k x) (I m)]
  --> ⊢ 0 ≤ (∫ (x : ℂ) (y : Cfg N), Zd U (f m) (β x) (q x) (H x) x y) + ε * 1
  linarith [integral_mono (I1 m) (I m).integral_prod_left fun k => min_le_right _ _]
end Dip
end

/-! # Fourier transforms of polynomials times `exp (-b |k|)`, and the peak of the structure factor at `k = 0` -/
noncomputable section
namespace Dip
open Finset Filter Topology Real
open scoped ContDiff FourierTransform

theorem int_gamma {b : ℝ} (hb : 0 < b) (n : ℕ) : IntegrableOn (fun t : ℝ => t ^ n * exp (-(b * t))) (Set.Ioi 0) := by
  simpa using integrableOn_rpow_mul_exp_neg_mul_rpow (s := n) (p := 1) (by linarith [n.cast_nonneg (α := ℝ)]) (by norm_num) hb
theorem int_wt {b : ℝ} (hb : 0 < b) (n : ℕ) : Integrable fun k : ℂ => ‖k‖ ^ n * exp (-(b * ‖k‖)) := by
  rw [integrable_fun_norm_addHaar volume (f := fun t => t ^ n * exp (-(b * t)))]
  --> ⊢ IntegrableOn (fun y => y ^ (Module.finrank ℝ ℂ - 1) • (y ^ n * rexp (-(b * y)))) (Set.Ioi 0) volume
  simpa [pow_succ', mul_assoc] using int_gamma hb (n + 1)

theorem cgamma {w : ℂ} (hw : 0 < w.re) (n : ℕ) : ∫ t : ℝ in Set.Ioi 0, (t : ℂ) ^ n * Complex.exp (-w * t) = n.factorial / w ^ (n + 1) := by
  have w0 : w ≠ 0 := by rintro rfl; /-> hw : 0 < Complex.re 0  ⊢ False -/ simp at hw
  have I : ∀ n : ℕ, IntegrableOn (fun t : ℝ => (t : ℂ) ^ n * Complex.exp (-w * t)) (Set.Ioi 0) := fun n =>
    (int_gamma hw n).norm.mono' (Continuous.aestronglyMeasurable (by fun_prop)) (.of_forall fun t => by simp [Complex.norm_exp])
  induction n with
  --> ⊢ ∫ (t : ℝ) in Set.Ioi 0, ↑t ^ 0 * Complex.exp (-w * ↑t) = ↑(Nat.factorial 0) / w ^ (0 + 1)
  | zero => simpa using integral_exp_mul_complex_Ioi (a := -w) (by simpa) 0
  | succ n ih =>
    --> ih : ∫ (t : ℝ) in Set.Ioi 0, ↑t ^ n * Complex.exp (-w * ↑t) = ↑n.factorial / w ^ (n + 1)
    --> ⊢ ∫ (t : ℝ) in Set.Ioi 0, ↑t ^ (n + 1) * Complex.exp (-w * ↑t) = ↑(n + 1).factorial / w ^ (n + 1 + 1)
    have d : ∀ t : ℝ, HasDerivAt (fun t : ℝ => (t : ℂ) ^ (n + 1) * Complex.exp (-w * t)) ((n + 1) * (t ^ n * Complex.exp (-w * t)) - w * (t ^ (n + 1) * Complex.exp (-w * t))) t := fun t =>
      ((hasDerivAt_pow (n + 1) (t : ℂ)).fun_mul ((hasDerivAt_id' (t : ℂ)).const_mul (-w)).cexp).comp_ofReal.congr_deriv (by simp; /-> t : ℝ  ⊢ (↑n + 1) * ↑t ^ n * Complex.exp (-(w * ↑t)) + -(↑t ^ (n + 1) * (Complex.exp (-(w * ↑t)) * w)) = (↑n + 1) * (↑t ^ n * Complex.exp (-(w * ↑t))) - w * (↑t ^ (n + 1) * Complex.exp (-(w * ↑t))) -/ ring)
    have i := ((I n).const_mul (n + 1)).sub' ((I (n + 1)).const_mul w)
    --> i : Integrable (fun a => (↑n + 1) * (↑a ^ n * Complex.exp (-w * ↑a)) - w * (↑a ^ (n + 1) * Complex.exp (-w * ↑a))) (volume.restrict (Set.Ioi 0))
    have := integral_Ioi_of_hasDerivAt_of_tendsto' (fun t _ => d t) i (tendsto_zero_of_hasDerivAt_of_integrableOn_Ioi (fun t _ => d t) i (I _))
    --> this : ∫ (x : ℝ) in Set.Ioi 0, (↑n + 1) * (↑x ^ n * Complex.exp (-w * ↑x)) - w * (↑x ^ (n + 1) * Complex.exp (-w * ↑x)) = 0 - ↑0 ^ (n + 1) * Complex.exp (-w * ↑0)
    rw [integral_sub ((I n).const_mul _) ((I _).const_mul _), integral_const_mul, integral_const_mul, ih] at this
    --> this : (↑n + 1) * (↑n.factorial / w ^ (n + 1)) - w * ∫ (a : ℝ) in Set.Ioi 0, ↑a ^ (n + 1) * Complex.exp (-w * ↑a) ∂volume = …
    simp only [Complex.ofReal_zero, zero_pow n.succ_ne_zero, zero_mul, sub_zero, sub_eq_zero] at this
    --> this : (↑n + 1) * (↑n.factorial / w ^ (n + 1)) = w * ∫ (a : ℝ) in Set.Ioi 0, ↑a ^ (n + 1) * Complex.exp (-w * ↑a) ∂volume
    rw [← mul_right_inj' w0, ← this, Nat.factorial_succ]; push_cast; field_simp; /-> ⊢ ↑n.factorial * w ^ (n + 1 + 1) = ↑n.factorial * w ^ (n + 1) * w -/ ring

def cz (y : ℂ) (θ : ℝ) : ℝ := cos θ * y.re + sin θ * y.im
def iw (b : ℝ) (y : ℂ) (θ : ℝ) : ℂ := (b - Complex.I * cz y θ)⁻¹
def Tn (b : ℝ) (y : ℂ) (n : ℕ) : ℂ := ∫ θ in -π..π, iw b y θ ^ n
/-- `u ^ 3 * Zl u n` is `u ^ (n + 2)` times the Legendre polynomial of degree `n + 1`. -/
def Zl (u : ℝ) : ℕ → ℝ
  | 0 => 1
  | 1 => (3 * u ^ 2 - 1) / 2
  | n + 2 => u ^ 2 * ((2 * n + 5) * Zl u (n + 1) - (n + 2) * Zl u n) / (n + 3)
theorem Zl_one : ∀ n, Zl 1 n = 1
  | 0 => rfl
  | 1 => by norm_num [Zl]
  | n + 2 => by rw [Zl, Zl_one n, Zl_one (n + 1)]; field_simp; /-> ⊢ 2 * ↑n + 5 - (↑n + 2) = ↑n + 3 -/ ring

section
variable {b : ℝ} (hb : 0 < b) (y : ℂ)
include hb
theorem w_ne (θ : ℝ) : (b - Complex.I * cz y θ : ℂ) ≠ 0 := fun h => hb.ne' (by simpa using congrArg Complex.re h)
theorem iw_cont : Continuous (iw b y) := Continuous.inv₀ (by unfold cz; fun_prop) (w_ne hb y)
theorem Tn_comb (n : ℕ) (p q r : ℝ) : (∫ θ in -π..π, (p * iw b y θ ^ (n + 2) + q * iw b y θ ^ (n + 1) + r * iw b y θ ^ n)).re =
    p * (Tn b y (n + 2)).re + q * (Tn b y (n + 1)).re + r * (Tn b y n).re := by
  have := iw_cont hb y
  --> this : Continuous (iw b y)
  rw [intervalIntegral.integral_add, intervalIntegral.integral_add]
  --> ⊢ (((∫ (x : ℝ) in -π..π, ↑p * iw b y x ^ (n + 2)) + ∫ (x : ℝ) in -π..π, ↑q * iw b y x ^ (n + 1)) + ∫ (x : ℝ) in -π..π, ↑r * iw b y x ^ n).re = …
  · simp [Tn]
  --> ⊢ IntervalIntegrable (fun x => ↑p * iw b y x ^ (n + 2)) volume (-π) π
  all_goals exact Continuous.intervalIntegrable (by fun_prop) _ _

theorem Tn_eq {u : ℝ} (u0 : 0 < u) (hu : u ^ 2 * (b ^ 2 + ‖y‖ ^ 2) = b ^ 2) (n : ℕ) : (Tn b y (n + 2)).re = 2 * π * u ^ 3 * Zl u n / b ^ (n + 2) := by
  let s := fun θ => -sin θ * y.re + cos θ * y.im
  have dc : ∀ θ, HasDerivAt (cz y) (s θ) θ := fun θ => ((hasDerivAt_cos θ).mul_const _).fun_add ((hasDerivAt_sin θ).mul_const _)
  have ds : ∀ θ, HasDerivAt s (-cz y θ) θ := fun θ => (((hasDerivAt_sin θ).fun_neg.mul_const _).fun_add ((hasDerivAt_cos θ).mul_const _)).congr_deriv (by unfold cz; /-> θ : ℝ  ⊢ -cos θ * y.re + -sin θ * y.im = -(cos θ * y.re + sin θ * y.im) -/ ring)
  have cs : ∀ θ, s θ ^ 2 = b ^ 2 / u ^ 2 - b ^ 2 - cz y θ ^ 2 := fun θ => by
    --> θ : ℝ  ⊢ s θ ^ 2 = b ^ 2 / u ^ 2 - b ^ 2 - cz y θ ^ 2
    nth_rw 1 [← hu]; rw [mul_div_cancel_left₀ _ (by positivity), Complex.sq_norm, Complex.normSq_apply]; simp only [s, cz]; have := sin_sq_add_cos_sq θ; /-> this : sin θ ^ 2 + cos θ ^ 2 = 1  ⊢ (-sin θ * y.re + cos θ * y.im) ^ 2 = b ^ 2 + (y.re * y.re + y.im * y.im) - b ^ 2 - (cos θ * y.re + sin θ * y.im) ^ 2 -/ grind
  have pc : cz y (-π) = cz y π := by simp [cz]
  have ps : s (-π) = s π := by simp [s]
  clear_value s
  have ic := iw_cont hb y
  --> ic : Continuous (iw b y)
  have R : ∀ n : ℕ, (Tn b y (n + 2)).re = u ^ 2 * ((2 * n + 1) * b * (Tn b y (n + 1)).re - n * (Tn b y n).re) / ((n + 1) * b ^ 2) := fun n => by
    --> ⊢ (Tn b y (n + 2)).re = u ^ 2 * ((2 * ↑n + 1) * b * (Tn b y (n + 1)).re - ↑n * (Tn b y n).re) / ((↑n + 1) * b ^ 2)
    have := Tn_comb hb y n (-(n + 1) * (b ^ 2 / u ^ 2)) ((2 * n + 1) * b) (-n)
    --> this : (∫ (θ : ℝ) in -π..π, ↑(-(↑n + 1) * (b ^ 2 / u ^ 2)) * iw b y θ ^ (n + 2) + ↑((2 * ↑n + 1) * b) * iw b y θ ^ (n + 1) + ↑(-↑n) * iw b y θ ^ n).re = -(↑n + 1) * (b ^ 2 / u ^ 2) * (Tn b y (n + 2)).re + (2 * ↑n + 1) * b * (Tn b y (n + 1)).re + -↑n * (Tn b y n).re
    rw [intervalIntegral.integral_eq_sub_of_hasDerivAt (f := fun θ => Complex.I * s θ * iw b y θ ^ (n + 1)) _ (Continuous.intervalIntegrable (by fun_prop) _ _)] at this
    --> this : (Complex.I * ↑(s π) * iw b y π ^ (n + 1) - Complex.I * ↑(s (-π)) * iw b y (-π) ^ (n + 1)).re = …
    · simp only [iw, pc, ps, sub_self, Complex.zero_re] at this; field_simp at this ⊢; /-> this : 0 * u ^ 2 = b * (-((↑n + 1) * b * (Tn b y (n + 2)).re) + u ^ 2 * (↑n * 2 + 1) * (Tn b y (n + 1)).re) + -(↑n * u ^ 2 * (Tn b y n).re)  ⊢ (↑n + 1) * b ^ 2 * (Tn b y (n + 2)).re = u ^ 2 * (b * (↑n * 2 + 1) * (Tn b y (n + 1)).re - ↑n * (Tn b y n).re) -/ linarith
    --> ⊢ ∀ x ∈ Set.uIcc (-π) π, HasDerivAt (fun θ => Complex.I * ↑(s θ) * iw b y θ ^ (n + 1)) (↑(-(↑n + 1) * (b ^ 2 / u ^ 2)) * iw b y x ^ (n + 2) + ↑((2 * ↑n + 1) * b) * iw b y x ^ (n + 1) + ↑(-↑n) * iw b y x ^ n) x
    intro θ _
    --> θ : ℝ;  a✝ : θ ∈ Set.uIcc (-π) π
    --> ⊢ HasDerivAt … (↑(-(↑n + 1) * (b ^ 2 / u ^ 2)) * iw b y θ ^ (n + 2) + ↑((2 * ↑n + 1) * b) * iw b y θ ^ (n + 1) + ↑(-↑n) * iw b y θ ^ n) θ
    have z := w_ne hb y θ
    --> z : ↑b - Complex.I * ↑(cz y θ) ≠ 0
    have di : HasDerivAt (iw b y) (Complex.I * s θ * iw b y θ ^ 2) θ :=
      ((((dc θ).ofReal_comp.const_mul Complex.I).const_sub (b : ℂ)).fun_inv z).congr_deriv (by unfold iw; /-> ⊢ - -(Complex.I * ↑(s θ)) / (↑b - Complex.I * ↑(cz y θ)) ^ 2 = Complex.I * ↑(s θ) * (↑b - Complex.I * ↑(cz y θ))⁻¹ ^ 2 -/ field_simp)
    refine (((ds θ).ofReal_comp.const_mul Complex.I).fun_mul (di.fun_pow (n + 1))).congr_deriv ?_
    --> ⊢ Complex.I * ↑(-cz y θ) * iw b y θ ^ (n + 1) + Complex.I * ↑(s θ) * (↑(n + 1) * iw b y θ ^ (n + 1 - 1) * (Complex.I * ↑(s θ) * iw b y θ ^ 2)) = … + ↑(-↑n) * iw b y θ ^ n
    have e : iw b y θ * (b - Complex.I * cz y θ) = 1 := inv_mul_cancel₀ z
    have e2 := congrArg Complex.ofReal (cs θ); have := Complex.I_sq
    --> e2 : ↑(s θ ^ 2) = ↑(b ^ 2 / u ^ 2 - b ^ 2 - cz y θ ^ 2);  this : Complex.I ^ 2 = -1
    push_cast at e2 ⊢; simp only [pow_add]; generalize iw b y θ ^ n = X; generalize (b : ℂ) ^ 2 / u ^ 2 = Y at *; clear * - e e2 this; /-> X Y : ℂ;  e2 : ↑(s θ) ^ 2 = Y - ↑b ^ 2 - ↑(cz y θ) ^ 2  ⊢ Complex.I * -↑(cz y θ) * (X * iw b y θ ^ 1) + Complex.I * ↑(s θ) * ((↑n + 1) * X * (Complex.I * ↑(s θ) * iw b y θ ^ 2)) = -(↑n + 1) * Y * (X * iw b y θ ^ 2) + (2 * ↑n + 1) * ↑b * (X * iw b y θ ^ 1) + -↑n * X -/ grind
  have T0 : (Tn b y 0).re = 2 * π := by simp [Tn]; /-> ⊢ π + π = 2 * π -/ ring
  have T1 : (Tn b y 1).re = 2 * π * u / b := by
    rw [Tn, ← Complex.reCLM_apply, ← Complex.reCLM.intervalIntegral_comp_comm (Continuous.intervalIntegrable (by fun_prop) _ _),
      intervalIntegral.integral_eq_sub_of_hasDerivAt (f := fun θ => u / b * (θ + arctan (cz y θ * s θ / (b * (b / u + b) + cz y θ ^ 2)))) _ (Continuous.intervalIntegrable (by fun_prop) _ _)]
    --> ⊢ u / b * (π + arctan (cz y π * s π / (b * (b / u + b) + cz y π ^ 2))) - u / b * (-π + arctan (cz y (-π) * s (-π) / (b * (b / u + b) + cz y (-π) ^ 2))) = 2 * π * u / b
    · rw [pc, ps]; /-> ⊢ … - u / b * (-π + arctan (cz y π * s π / (b * (b / u + b) + cz y π ^ 2))) = 2 * π * u / b -/ ring
    --> ⊢ ∀ x ∈ Set.uIcc (-π) π, HasDerivAt (fun θ => u / b * (θ + arctan (cz y θ * s θ / (b * (b / u + b) + cz y θ ^ 2)))) (Complex.reCLM (iw b y x ^ 1)) x
    intro θ _
    --> θ : ℝ;  a✝ : θ ∈ Set.uIcc (-π) π  ⊢ HasDerivAt … (Complex.reCLM (iw b y θ ^ 1)) θ
    refine (((hasDerivAt_id' θ).fun_add (((dc θ).fun_mul (ds θ)).fun_div (((dc θ).fun_pow 2).const_add (b * (b / u + b))) (by positivity)).arctan).const_mul _).congr_deriv ?_
    --> ⊢ u / b * (1 + 1 / (1 + … ^ 2) * (((s θ * s θ + cz y θ * -cz y θ) * (b * (b / u + b) + cz y θ ^ 2) - cz y θ * s θ * (↑2 * cz y θ ^ (2 - 1) * s θ)) / (b * (b / u + b) + cz y θ ^ 2) ^ 2)) = Complex.reCLM (iw b y θ ^ 1)
    have : Complex.reCLM (iw b y θ ^ 1) = b / (b ^ 2 + cz y θ ^ 2) := by simp [iw, Complex.normSq_apply, sq]
    have e := cs θ
    --> e : s θ ^ 2 = b ^ 2 / u ^ 2 - b ^ 2 - cz y θ ^ 2
    rw [this]; push_cast; field_simp at e ⊢; clear * - e; /-> e : s θ ^ 2 * u ^ 2 = b ^ 2 * (1 - u ^ 2) - u ^ 2 * cz y θ ^ 2  ⊢ u * ((b ^ 2 * (1 + u) + u * cz y θ ^ 2) ^ 2 + s θ ^ 2 * u ^ 2 * cz y θ ^ 2 + u * ((b ^ 2 * (1 + u) + u * cz y θ ^ 2) * (s θ ^ 2 + -cz y θ ^ 2) - s θ ^ 2 * u * cz y θ ^ 2 * 2)) * (b ^ 2 + cz y θ ^ 2) = b ^ 2 * ((b ^ 2 * (1 + u) + u * cz y θ ^ 2) ^ 2 + s θ ^ 2 * u ^ 2 * cz y θ ^ 2) -/ grind
  induction n using Nat.twoStepInduction with
  --> ⊢ (Tn b y (0 + 2)).re = 2 * π * u ^ 3 * Zl u 0 / b ^ (0 + 2)
  | zero => rw [R, T0, T1, Zl]; push_cast; field_simp; /-> ⊢ u * (2 * 0 + 1) - 0 = u * (0 + 1) -/ ring
  --> ⊢ (Tn b y (1 + 2)).re = 2 * π * u ^ 3 * Zl u 1 / b ^ (1 + 2)
  | one => rw [R, R 0, T0, T1, Zl]; push_cast; field_simp; /-> ⊢ 2 * (u * (2 + 1) * (u * (2 * 0 + 1) - 0) - (0 + 1)) = (0 + 1) * (1 + 1) * (u ^ 2 * 3 - 1) -/ ring
  --> a : (Tn b y (n + 2)).re = 2 * π * u ^ 3 * Zl u n / b ^ (n + 2)
  --> c : (Tn b y (n + 1 + 2)).re = 2 * π * u ^ 3 * Zl u (n + 1) / b ^ (n + 1 + 2)
  --> ⊢ (Tn b y (n + 2 + 2)).re = 2 * π * u ^ 3 * Zl u (n + 2) / b ^ (n + 2 + 2)
  | more n a c => rw [R, a, c, Zl]; push_cast; field_simp; /-> ⊢ ((2 * (↑n + 2) + 1) * b * Zl u (n + 1) * b ^ (n + 2) - (↑n + 2) * b ^ (n + 1 + 2) * Zl u n) * (↑n + 3) * b ^ (n + 2 + 2) = b ^ 2 * b ^ (n + 1 + 2) * b ^ (n + 2) * (↑n + 2 + 1) * (Zl u (n + 1) * (2 * ↑n + 5) - (↑n + 2) * Zl u n) -/ ring

theorem ft_polar (m j : ℕ) : ∫ k : ℂ, ‖k‖ ^ m * exp (-(b * ‖k‖)) * (dot k y ^ j * cos (dot k y)) =
    (m + j + 1).factorial * (∫ θ in -π..π, (cz y θ : ℂ) ^ j * iw b y θ ^ (m + j + 2)).re := by
  have cc : Continuous (cz y) := by unfold cz; /-> ⊢ Continuous fun θ => cos θ * y.re + sin θ * y.im -/ fun_prop
  let F : ℝ × ℝ → ℂ := fun p => (p.1 : ℂ) ^ (m + j + 1) * Complex.exp (-(b - Complex.I * cz y p.2) * p.1) * cz y p.2 ^ j
  have I : Integrable F ((volume.restrict (Set.Ioi 0)).prod (volume.restrict (Set.Ioo (-π) π))) :=
    ((int_gamma hb (m + j + 1)).mul_prod (((cc.pow j).integrableOn_Icc (μ := volume) (a := -π) (b := π)).mono_set Set.Ioo_subset_Icc_self)).norm.mono'
      (Continuous.aestronglyMeasurable (by fun_prop)) (.of_forall fun t => by simp [F, Complex.norm_exp])
  rw [← Complex.integral_comp_polarCoord_symm, setIntegral_congr_fun (g := fun p => RCLike.re (F p)) polarCoord.open_target.measurableSet,
    polarCoord_target, Measure.volume_eq_prod, ← Measure.prod_restrict, integral_re I, integral_prod_symm _ I,
    intervalIntegral.integral_of_le (by linarith [pi_pos]), integral_Ioc_eq_integral_Ioo, ← Complex.re_ofReal_mul, ← integral_const_mul]
  --> ⊢ RCLike.re (∫ (y : ℝ) in Set.Ioo (-π) π, ∫ (x : ℝ) in Set.Ioi 0, F (x, y)) = (∫ (a : ℝ) in Set.Ioo (-π) π, ↑↑(m + j + 1).factorial * (↑(cz y a) ^ j * iw b y a ^ (m + j + 2)) ∂volume).re
  · refine congrArg Complex.re (integral_congr_ae (.of_forall fun θ => ?_))
    --> θ : ℝ  ⊢ (fun y => ∫ (x : ℝ) in Set.Ioi 0, F (x, y)) θ = (fun a => …) θ
    simp only [F]; rw [integral_mul_const, cgamma (by simpa), iw, inv_pow]; push_cast; /-> ⊢ ↑(m + j + 1).factorial / (↑b - Complex.I * ↑(cz y θ)) ^ (m + j + 1 + 1) * ↑(cz y θ) ^ j = ↑(m + j + 1).factorial * (↑(cz y θ) ^ j * ((↑b - Complex.I * ↑(cz y θ)) ^ (m + j + 2))⁻¹) -/ ring
  --> ⊢ Set.EqOn (fun p => p.1 • (‖↑Complex.polarCoord.symm p‖ ^ m * rexp (-(b * ‖↑Complex.polarCoord.symm p‖)) * (dot (↑Complex.polarCoord.symm p) y ^ j * cos (dot (↑Complex.polarCoord.symm p) y)))) (fun p => RCLike.re (F p)) polarCoord.target
  intro p hp
  --> p : ℝ × ℝ;  hp : p ∈ polarCoord.target  ⊢ … p = (fun p => RCLike.re (F p)) p
  have p0 : 0 < p.1 := hp.1
  have e : dot (Complex.polarCoord.symm p) y = cz y p.2 * p.1 := by simp [dot, cz, Complex.cos_ofReal_re, Complex.sin_ofReal_re]; /-> ⊢ p.1 * cos p.2 * y.re + p.1 * sin p.2 * y.im = (cos p.2 * y.re + sin p.2 * y.im) * p.1 -/ ring
  simp only [e, Complex.norm_polarCoord_symm, abs_of_pos p0]
  --> ⊢ p.1 • (p.1 ^ m * rexp (-(b * p.1)) * ((cz y p.2 * p.1) ^ j * cos (cz y p.2 * p.1))) = RCLike.re (F p)
  simp [F, ← Complex.ofReal_pow, Complex.exp_re]; /-> ⊢ p.1 * … = p.1 ^ (m + j + 1) * (rexp (-(b * p.1)) * cos (cz y p.2 * p.1)) * cz y p.2 ^ j -/ ring

variable {u : ℝ} (u0 : 0 < u) (hu : u ^ 2 * (b ^ 2 + ‖y‖ ^ 2) = b ^ 2)
include u0 hu
theorem ft0 (m : ℕ) : ∫ k : ℂ, ‖k‖ ^ m * exp (-(b * ‖k‖)) * cos (dot k y) = 2 * π * (m + 1).factorial / b ^ (m + 2) * (u ^ 3 * Zl u m) := by
  have := ft_polar hb y m 0
  --> this : ∫ (k : ℂ), ‖k‖ ^ m * rexp (-(b * ‖k‖)) * (dot k y ^ 0 * cos (dot k y)) = ↑(m + 0 + 1).factorial * (∫ (θ : ℝ) in -π..π, ↑(cz y θ) ^ 0 * iw b y θ ^ (m + 0 + 2)).re
  simp only [pow_zero, one_mul, add_zero] at this
  --> this : ∫ (k : ℂ), ‖k‖ ^ m * rexp (-(b * ‖k‖)) * cos (dot k y) = ↑(m + 1).factorial * (∫ (θ : ℝ) in -π..π, iw b y θ ^ (m + 2)).re
  rw [this, ← Tn, Tn_eq hb y u0 hu]; /-> ⊢ ↑(m + 1).factorial * (2 * π * u ^ 3 * Zl u m / b ^ (m + 2)) = … -/ ring
theorem ft2 (m : ℕ) : ∫ k : ℂ, ‖k‖ ^ m * exp (-(b * ‖k‖)) * (dot k y ^ 2 * cos (dot k y)) =
    2 * π * (m + 2 + 1).factorial / b ^ (m + 2 + 2) * (-b ^ 2 * u ^ 3 * (Zl u (m + 2) - 2 * Zl u (m + 1) + Zl u m)) := by
  have := Tn_comb hb y (m + 2) (-b ^ 2) (2 * b) (-1)
  --> this : (∫ (θ : ℝ) in -π..π, ↑(-b ^ 2) * iw b y θ ^ (m + 2 + 2) + ↑(2 * b) * iw b y θ ^ (m + 2 + 1) + ↑(-1) * iw b y θ ^ (m + 2)).re = -b ^ 2 * (Tn b y (m + 2 + 2)).re + 2 * b * (Tn b y (m + 2 + 1)).re + -1 * (Tn b y (m + 2)).re
  rw [Tn_eq hb y u0 hu, Tn_eq hb y u0 hu (m + 1), Tn_eq hb y u0 hu m, intervalIntegral.integral_congr (g := fun θ => (cz y θ : ℂ) ^ 2 * iw b y θ ^ (m + 2 + 2))] at this
  --> this : (∫ (x : ℝ) in -π..π, ↑(cz y x) ^ 2 * iw b y x ^ (m + 2 + 2)).re = -b ^ 2 * (2 * π * u ^ 3 * Zl u (m + 2) / b ^ (m + 2 + 2)) + 2 * b * (2 * π * u ^ 3 * Zl u (m + 1) / b ^ (m + 1 + 2)) + -1 * (2 * π * u ^ 3 * Zl u m / b ^ (m + 2))
  · rw [ft_polar hb y m 2, this]; field_simp; /-> ⊢ b * (-(b * Zl u (m + 2) * b ^ (m + 1 + 2)) + 2 * b ^ (m + 2 + 2) * Zl u (m + 1)) * b ^ (m + 2) + -(b ^ (m + 2 + 2) * b ^ (m + 1 + 2) * Zl u m) = -(b ^ 2 * b ^ (m + 1 + 2) * b ^ (m + 2) * …) -/ ring
  --> this : … = -b ^ 2 * (2 * π * u ^ 3 * Zl u (m + 2) / b ^ (m + 2 + 2)) + 2 * b * (2 * π * u ^ 3 * Zl u (m + 1) / b ^ (m + 1 + 2)) + -1 * (2 * π * u ^ 3 * Zl u m / b ^ (m + 2))
  --> ⊢ Set.EqOn (fun θ => ↑(-b ^ 2) * iw b y θ ^ (m + 2 + 2) + ↑(2 * b) * iw b y θ ^ (m + 2 + 1) + ↑(-1) * iw b y θ ^ (m + 2)) (fun θ => ↑(cz y θ) ^ 2 * iw b y θ ^ (m + 2 + 2)) (Set.uIcc (-π) π)
  intro θ _
  --> θ : ℝ;  a✝ : θ ∈ Set.uIcc (-π) π
  --> ⊢ (fun θ => ↑(-b ^ 2) * iw b y θ ^ (m + 2 + 2) + ↑(2 * b) * iw b y θ ^ (m + 2 + 1) + ↑(-1) * iw b y θ ^ (m + 2)) θ = (fun θ => ↑(cz y θ) ^ 2 * iw b y θ ^ (m + 2 + 2)) θ
  have e : iw b y θ * (b - Complex.I * cz y θ) = 1 := inv_mul_cancel₀ (w_ne hb y θ)
  have i := Complex.I_sq
  --> i : Complex.I ^ 2 = -1
  push_cast; simp only [pow_add]; generalize iw b y θ ^ m = X; clear * - e i; /-> X : ℂ  ⊢ -↑b ^ 2 * (X * iw b y θ ^ 2 * iw b y θ ^ 2) + 2 * ↑b * (X * iw b y θ ^ 2 * iw b y θ ^ 1) + -1 * (X * iw b y θ ^ 2) = ↑(cz y θ) ^ 2 * (X * iw b y θ ^ 2 * iw b y θ ^ 2) -/ grind
end
theorem ft_mom {b : ℝ} (hb : 0 < b) (m : ℕ) : ∫ k : ℂ, ‖k‖ ^ m * exp (-(b * ‖k‖)) = 2 * π * (m + 1).factorial / b ^ (m + 2) := by
  simpa [dot, Zl_one] using ft0 hb 0 one_pos (by simp) m

theorem dot_inner (k y : ℂ) : dot k y = inner ℝ k y := by simp [dot]; /-> ⊢ k.re * y.re + k.im * y.im = y.re * k.re + y.im * k.im -/ ring
theorem dot_le (k y : ℂ) : dot k y ^ 2 ≤ ‖y‖ ^ 2 * ‖k‖ ^ 2 := by
  simp only [Complex.sq_norm, Complex.normSq_apply, dot]; /-> ⊢ (k.re * y.re + k.im * y.im) ^ 2 ≤ (y.re * y.re + y.im * y.im) * (k.re * k.re + k.im * k.im) -/ nlinarith [sq_nonneg (k.re * y.im - k.im * y.re)]
@[fun_prop] theorem dot_cont (y : ℂ) : Continuous fun k => dot k y := by unfold dot; /-> ⊢ Continuous fun k => k.re * y.re + k.im * y.im -/ fun_prop

/-- A radial weight with finite moments. -/
def Wt (β : ℝ → ℝ) : Prop := ∀ n : ℕ, Integrable fun k : ℂ => β ‖k‖ * ‖k‖ ^ n
theorem Wt.int {β : ℝ → ℝ} (h : Wt β) {F : ℂ → ℝ} (C : ℝ) (n : ℕ) (b : ∀ k, |F k| ≤ C * ‖k‖ ^ n) (c : Continuous F := by fun_prop) : Integrable fun k => β ‖k‖ * F k :=
  ((h n).norm.const_mul C).mono' (AEStronglyMeasurable.mul (by simpa using (h 0).1) c.aestronglyMeasurable)
    (.of_forall fun k => (abs_mul_le' le_rfl (b k)).trans_eq (by simp; /-> ⊢ |β ‖k‖| * (C * ‖k‖ ^ n) = C * (|β ‖k‖| * ‖k‖ ^ n) -/ ring))
theorem Wt.dot2 {β : ℝ → ℝ} (h : Wt β) (y : ℂ) : Integrable fun k => β ‖k‖ * dot k y ^ 2 := h.int _ 2 fun k => (abs_sq _).trans_le (dot_le k y)
theorem Wt.pow {β : ℝ → ℝ} (h : Wt β) (m : ℕ) : Wt fun t => β t * t ^ m := fun n => by simpa [pow_add, mul_assoc] using h (m + n)
theorem Wt.iso {β : ℝ → ℝ} (h : Wt β) (y : ℂ) : ∫ k, β ‖k‖ * dot k y ^ 2 = ‖y‖ ^ 2 / 2 * ∫ k : ℂ, β ‖k‖ * ‖k‖ ^ 2 := by
  have e : ∫ k, β ‖k‖ * dot k (-Complex.I * y) ^ 2 = ∫ k, β ‖k‖ * dot k y ^ 2 := by
    refine Eq.trans ?_ (integral_comp (rotation ⟨Complex.I, by simp [Submonoid.unitSphere]⟩) _)
    --> ⊢ … = ∫ (x : ℂ), β ‖(rotation ⟨Complex.I, ⋯⟩) x‖ * dot ((rotation ⟨Complex.I, ⋯⟩) x) y ^ 2
    congr 1; ext k; rw [LinearIsometryEquiv.norm_map]; show _ = _ * dot (Complex.I * k) y ^ 2; congr 2; simp [dot]; /-> k : ℂ  ⊢ k.re * y.im + -(k.im * y.re) = -(k.im * y.re) + k.re * y.im -/ ring
  have := integral_add (h.dot2 (-Complex.I * y)) (h.dot2 y)
  --> this : ∫ (a : ℂ), β ‖a‖ * dot a (-Complex.I * y) ^ 2 + β ‖a‖ * dot a y ^ 2 = (∫ (a : ℂ), β ‖a‖ * dot a (-Complex.I * y) ^ 2) + ∫ (a : ℂ), β ‖a‖ * dot a y ^ 2
  rw [e, integral_congr_ae (g := fun k => ‖y‖ ^ 2 * (β ‖k‖ * ‖k‖ ^ 2)) (.of_forall fun k => by simp [dot, Complex.sq_norm, Complex.normSq_apply]; ring), integral_const_mul] at this
  --> this : ‖y‖ ^ 2 * ∫ (a : ℂ), β ‖a‖ * ‖a‖ ^ 2 = (∫ (k : ℂ), β ‖k‖ * dot k y ^ 2) + ∫ (a : ℂ), β ‖a‖ * dot a y ^ 2
  linarith

theorem m0_eq {N : ℕ} (k : ℂ) (x : Cfg N) : m0 k x = ‖∑ i, Complex.exp (dot k (x i) * Complex.I)‖ ^ 2 := by
  simp only [Complex.sq_norm, Complex.normSq_apply, Complex.re_sum, Complex.im_sum, Complex.exp_ofReal_mul_I_re, Complex.exp_ofReal_mul_I_im, m0, cos_sub, sum_mul_sum, sum_add_distrib]
theorem m0_int {N : ℕ} (x : Cfg N) (r : ℝ) : IntegrableOn (m0 · x) (Metric.ball 0 r) :=
  (ContinuousOn.integrableOn_compact (isCompact_closedBall _ _) (by unfold m0; fun_prop)).mono_set Metric.ball_subset_closedBall

theorem mean_field {χ : ℂ → ℝ} (s : ContDiff ℝ ∞ χ) (c : HasCompactSupport χ) {r ε : ℝ} (r0 : 0 < r) (ε0 : 0 < ε) :
    ∀ᶠ n : ℕ in atTop, ∀ x : Cfg (n ^ 2), (2 * π) ^ 2 * (2 * ∑ i, χ ((n : ℝ)⁻¹ • x i) - n ^ 2 * ((∫ z, χ z ^ 2) + ε)) ≤ ∫ k in Metric.ball 0 r, m0 k x := by
  let S : SchwartzMap ℂ ℂ := (c.comp_left Complex.ofReal_zero).toSchwartzMap (Complex.ofRealCLM.contDiff.comp s)
  have hS : ∀ z, S z = χ z := fun _ => rfl
  obtain ⟨G, i1, i2, pl, inv⟩ : ∃ G : ℂ → ℂ, Integrable G ∧ Integrable (fun ξ => ‖G ξ‖ ^ 2) ∧ ∫ ξ, ‖G ξ‖ ^ 2 = ∫ z, χ z ^ 2 ∧
      ∀ z, (χ z : ℂ) = ∫ ξ, Complex.exp ((2 * π * inner ℝ ξ z : ℝ) * Complex.I) * G ξ := by
    refine ⟨(𝓕 S : SchwartzMap ℂ ℂ), (𝓕 S).integrable, ((𝓕 S).memLp 2).integrable_norm_pow two_ne_zero, by rw [S.integral_norm_sq_fourier]; simp [hS], fun z => ?_⟩
    --> z : ℂ  ⊢ ↑(χ z) = ∫ (ξ : ℂ), Complex.exp (↑(2 * π * inner ℝ ξ z) * Complex.I) * (𝓕 S) ξ
    have : 𝓕⁻ (𝓕 S) = S := by simp
    rw [← hS]; nth_rw 1 [← this]; rw [SchwartzMap.fourierInv_coe, fourierInv_eq']; /-> ⊢ ∫ (v : ℂ), Complex.exp (↑(2 * π * inner ℝ v z) * Complex.I) • (𝓕 S) v = … -/ rfl
  let A : ℕ → Set ℂ := fun n => {ξ | r ≤ ‖(2 * π / n) • ξ‖}
  have i3 : ∀ n, Integrable ((A n).indicator fun ξ => ‖G ξ‖) := fun n => i1.norm.indicator (isClosed_le (by fun_prop) (by fun_prop)).measurableSet
  have t := tendsto_integral_of_dominated_convergence (f := fun _ => 0) _ (fun n => (i3 n).1) i1.norm.norm (fun n => .of_forall fun ξ => norm_indicator_le_norm_self _ _)
    (.of_forall fun ξ => tendsto_const_nhds.congr' (by
      --> ξ : ℂ  ⊢ (fun x => 0) =ᶠ[atTop] fun n => (A n).indicator (fun ξ => ‖G ξ‖) ξ
      filter_upwards [((tendsto_const_div_atTop_nhds_zero_nat (2 * π)).smul_const ξ).norm.eventually (gt_mem_nhds (by simpa using r0))] with n h
      --> n : ℕ;  h : ‖(2 * π / ↑n) • ξ‖ < r  ⊢ 0 = (A n).indicator (fun ξ => ‖G ξ‖) ξ
      exact (Set.indicator_of_notMem (s := A n) (not_le.2 h) _).symm))
  --> t : Tendsto (fun n => ∫ (a : ℂ), (A n).indicator (fun ξ => ‖G ξ‖) a ∂volume) atTop (𝓝 (∫ (a : ℂ), 0 ∂volume))
  rw [integral_zero] at t
  --> t : Tendsto (fun n => ∫ (a : ℂ), (A n).indicator (fun ξ => ‖G ξ‖) a ∂volume) atTop (𝓝 0)
  filter_upwards [t.eventually (gt_mem_nhds (half_pos ε0)), eventually_gt_atTop 0] with n h n0 x
  --> n : ℕ;  h : ∫ (a : ℂ), (A n).indicator (fun ξ => ‖G ξ‖) a ∂volume < ε / 2;  n0 : 0 < n
  --> x : Cfg (n ^ 2)
  have i4 := ((m0_int x r).integrable_indicator measurableSet_ball).comp_smul (R := 2 * π / n) (by positivity)
  --> i4 : Integrable (fun x_1 => (Metric.ball 0 r).indicator (fun x_2 => m0 x_2 x) ((2 * π / ↑n) • x_1)) volume
  have e : ((∑ i, χ ((n : ℝ)⁻¹ • x i) : ℝ) : ℂ) = ∫ ξ, (∑ i, Complex.exp (dot ((2 * π / n) • ξ) (x i) * Complex.I)) * G ξ := by
    simp only [Complex.ofReal_sum, sum_mul, inv]
    --> ⊢ ∑ x_1, ∫ (ξ : ℂ), Complex.exp (↑(2 * π * inner ℝ ξ ((↑n)⁻¹ • x x_1)) * Complex.I) * G ξ = ∫ (ξ : ℂ), ∑ i, … * G ξ
    rw [integral_finset_sum _ fun i _ => i1.bdd_mul (c := 1) (Continuous.aestronglyMeasurable (by unfold dot; fun_prop)) (.of_forall fun _ => by simp)]
    --> ⊢ … = ∑ i, ∫ (a : ℂ), Complex.exp (↑(dot ((2 * π / ↑n) • a) (x i)) * Complex.I) * G a ∂volume
    congr! 7; rw [dot_inner, real_inner_smul_left, real_inner_smul_right]; /-> x✝¹ : Fin (n ^ 2);  a✝ : x✝¹ ∈ univ;  x✝ : ℂ  ⊢ 2 * π * ((↑n)⁻¹ * inner ℝ x✝ (x x✝¹)) = 2 * π / ↑n * inner ℝ x✝ (x x✝¹) -/ ring
  have i5 := (i2.const_mul (n ^ 2 / 2)).fun_add (i4.div_const (2 * n ^ 2))
  --> i5 : Integrable (fun i => ↑n ^ 2 / 2 * ‖G i‖ ^ 2 + (Metric.ball 0 r).indicator (fun x_1 => m0 x_1 x) ((2 * π / ↑n) • i) / (2 * ↑n ^ 2)) volume
  have := norm_integral_le_of_norm_le (f := fun ξ => (∑ i, Complex.exp (dot ((2 * π / n) • ξ) (x i) * Complex.I)) * G ξ) (i5.fun_add ((i3 n).const_mul (n ^ 2))) (.of_forall fun ξ => by
    --> ξ : ℂ
    --> ⊢ ‖(∑ i, Complex.exp (↑(dot ((2 * π / ↑n) • ξ) (x i)) * Complex.I)) * G ξ‖ ≤ ↑n ^ 2 / 2 * ‖G ξ‖ ^ 2 + (Metric.ball 0 r).indicator (fun x_1 => m0 x_1 x) ((2 * π / ↑n) • ξ) / (2 * ↑n ^ 2) + ↑n ^ 2 * (A n).indicator (fun ξ => ‖G ξ‖) ξ
    have n2 : (0 : ℝ) < n ^ 2 := by positivity
    have b : ‖∑ i, Complex.exp (dot ((2 * π / n) • ξ) (x i) * Complex.I)‖ ≤ n ^ 2 := (norm_sum_le _ _).trans (by simp)
    rw [norm_mul]
    --> ⊢ ‖∑ i, …‖ * ‖G ξ‖ ≤ …
    by_cases k : r ≤ ‖(2 * π / n) • ξ‖
    --> k : r ≤ ‖(2 * π / ↑n) • ξ‖
    · rw [Set.indicator_of_mem (s := A n) k, Set.indicator_of_notMem (by rwa [mem_ball_zero_iff, not_lt]), zero_div]; /-> ⊢ … ≤ ↑n ^ 2 / 2 * ‖G ξ‖ ^ 2 + 0 + ↑n ^ 2 * ‖G ξ‖ -/ nlinarith [norm_nonneg (G ξ), sq_nonneg ‖G ξ‖]
    --> k : ¬r ≤ ‖(2 * π / ↑n) • ξ‖
    · rw [Set.indicator_of_notMem (s := A n) k, Set.indicator_of_mem (by rwa [mem_ball_zero_iff, ← not_le]), m0_eq]
      --> ⊢ … ≤ ↑n ^ 2 / 2 * ‖G ξ‖ ^ 2 + ‖∑ i, Complex.exp (↑(dot ((2 * π / ↑n) • ξ) (x i)) * Complex.I)‖ ^ 2 / (2 * ↑n ^ 2) + ↑n ^ 2 * 0
      generalize ‖∑ i, Complex.exp (dot ((2 * π / n) • ξ) (x i) * Complex.I)‖ = a
      --> a : ℝ  ⊢ a * ‖G ξ‖ ≤ ↑n ^ 2 / 2 * ‖G ξ‖ ^ 2 + a ^ 2 / (2 * ↑n ^ 2) + ↑n ^ 2 * 0
      rw [mul_zero, add_zero, ← sub_le_iff_le_add', le_div_iff₀ (by positivity)]; /-> ⊢ (a * ‖G ξ‖ - ↑n ^ 2 / 2 * ‖G ξ‖ ^ 2) * (2 * ↑n ^ 2) ≤ a ^ 2 -/ nlinarith [sq_nonneg (a - n ^ 2 * ‖G ξ‖)])
  --> this : ‖∫ (x_1 : ℂ), (∑ i, Complex.exp (↑(dot ((2 * π / ↑n) • x_1) (x i)) * Complex.I)) * G x_1 ∂volume‖ ≤ ∫ (x_1 : ℂ), ↑n ^ 2 / 2 * ‖G x_1‖ ^ 2 + (Metric.ball 0 r).indicator (fun x_2 => m0 x_2 x) ((2 * π / ↑n) • x_1) / (2 * ↑n ^ 2) + ↑n ^ 2 * (A n).indicator (fun ξ => ‖G ξ‖) x_1 ∂volume
  rw [← e, Complex.norm_real, integral_add i5 ((i3 n).const_mul _), integral_add (i2.const_mul _) (i4.div_const _), integral_const_mul, integral_const_mul, integral_div, pl,
    Measure.integral_comp_smul, integral_indicator measurableSet_ball, Complex.finrank_real_complex, abs_of_pos (by positivity), smul_eq_mul] at this
  --> this : ‖∑ i, χ ((↑n)⁻¹ • x i)‖ ≤ (↑n ^ 2 / 2 * ∫ (z : ℂ), χ z ^ 2) + (((2 * π / ↑n) ^ 2)⁻¹ * ∫ (x_1 : ℂ) in Metric.ball 0 r, m0 x_1 x ∂volume) / (2 * ↑n ^ 2) + ↑n ^ 2 * ∫ (a : ℂ), (A n).indicator (fun ξ => ‖G ξ‖) a ∂volume
  generalize ∫ k in Metric.ball 0 r, m0 k x = X at *
  --> X : ℝ
  --> this : ‖∑ i, χ ((↑n)⁻¹ • x i)‖ ≤ (↑n ^ 2 / 2 * ∫ (z : ℂ), χ z ^ 2) + ((2 * π / ↑n) ^ 2)⁻¹ * X / (2 * ↑n ^ 2) + …
  --> ⊢ (2 * π) ^ 2 * (2 * ∑ i, χ ((↑n)⁻¹ • x i) - ↑n ^ 2 * ((∫ (z : ℂ), χ z ^ 2) + ε)) ≤ X
  rw [show ((2 * π / n) ^ 2)⁻¹ * X / (2 * n ^ 2) = X / (2 * π) ^ 2 / 2 by field_simp] at this
  --> this : ‖∑ i, χ ((↑n)⁻¹ • x i)‖ ≤ (↑n ^ 2 / 2 * ∫ (z : ℂ), χ z ^ 2) + X / (2 * π) ^ 2 / 2 + …
  rw [← le_div_iff₀' (by positivity)]
  --> ⊢ 2 * ∑ i, χ ((↑n)⁻¹ • x i) - ↑n ^ 2 * ((∫ (z : ℂ), χ z ^ 2) + ε) ≤ X / (2 * π) ^ 2
  nlinarith [(abs_le.1 this).2, sq_nonneg (n : ℝ)]
end Dip
end

/-! # The smoothed potential, its Hessian, and cutting states off near collisions -/
noncomputable section
namespace Dip
open Finset Filter Topology Real
open scoped ContDiff
variable {N : ℕ}

def pairs (F : ℂ → ℝ) (x : Cfg N) : ℝ := ∑ i, ∑ j ∈ univ.erase i, F (x j - x i)
theorem pairs_mono {F G : ℂ → ℝ} {x : Cfg N} {c : ℝ} (c0 : 0 ≤ c) (h : ∀ i j, j ≠ i → F (x j - x i) ≤ G (x j - x i) + c) : pairs F x ≤ pairs G x + N * (N * c) := by
  rw [show N * (N * c) = ∑ i : Fin N, ∑ j : Fin N, c by simp, pairs, pairs, ← sum_add_distrib]
  --> ⊢ ∑ i, ∑ j ∈ univ.erase i, F (x j - x i) ≤ ∑ x_1, (∑ j ∈ univ.erase x_1, G (x j - x x_1) + ∑ j, c)
  refine sum_le_sum fun i _ => (sum_le_sum fun j hj => h i j (ne_of_mem_erase hj)).trans ?_
  --> i : Fin N;  x✝ : i ∈ univ
  --> ⊢ ∑ i_1 ∈ univ.erase i, (G (x i_1 - x i) + c) ≤ ∑ j ∈ univ.erase i, G (x j - x i) + ∑ j, c
  rw [sum_add_distrib]; gcongr; /-> ⊢ univ.erase i ⊆ univ -/ simp

def dd (k : ℂ) (F : ℂ → ℝ) (y : ℂ) : ℝ := fderiv ℝ F y k
theorem dd_smooth {F : ℂ → ℝ} (s : ContDiff ℝ ∞ F) (k : ℂ) : ContDiff ℝ ∞ (dd k F) := (s.fderiv_right (by simp)).clm_apply contDiff_const
def lift {F : ℂ → ℝ} (s : ContDiff ℝ ∞ F) (L : Cfg N →L[ℝ] ℂ) : Sm N := Sm.mk (F ∘ L) (s.comp L.contDiff)
theorem lift_dv {F : ℂ → ℝ} (s : ContDiff ℝ ∞ F) {L : Cfg N →L[ℝ] ℂ} {v : Cfg N} {a : ℝ} {k : ℂ} (h : L v = a • k) :
    Dv v (lift s L) = cst a * lift (dd_smooth s k) L := Sm.ext fun x => by
  --> ⊢ ↑((Dv v) (lift s L)) x = ↑(cst a * lift ⋯ L) x
  rw [Dv_ap, lift, Sm.mk_ap, fderiv_comp x (s.differentiable (by simp) _) L.differentiableAt, L.fderiv, ContinuousLinearMap.comp_apply, h, map_smul]; /-> ⊢ a • (fderiv ℝ F (L x)) k = ↑(cst a * lift ⋯ L) x -/ rfl
theorem lift_hs {F : ℂ → ℝ} (s : ContDiff ℝ ∞ F) {L : Cfg N →L[ℝ] ℂ} (a : Fin N → ℝ) {k : ℂ} (h : ∀ i, L (Pi.single i k) = a i • k) (x : Cfg N) :
    Hs (lift s L) k x = (∑ i, a i * ∑ j, a j * cos (dot k (x i) - dot k (x j))) * dd k (dd k F) (L x) := by
  simp only [Hs, lift_dv _ (h _), Dv_mul, Dv_cst, zero_mul, zero_add, mul_sum, sum_mul]
  --> ⊢ ∑ x_1, ∑ x_2, cos (dot k (x x_1) - dot k (x x_2)) * ↑(cst (a x_1) * (cst (a x_2) * lift ⋯ L)) x = ∑ x_1, ∑ i, a x_1 * (a i * cos (dot k (x x_1) - dot k (x i))) * dd k (dd k F) (L x)
  exact sum_congr rfl fun i _ => sum_congr rfl fun j _ => by simp [lift]; /-> i : Fin N;  x✝¹ : i ∈ univ;  j : Fin N;  x✝ : j ∈ univ  ⊢ cos (dot k (x i) - dot k (x j)) * (a i * (a j * dd k (dd k F) (L x))) = a i * (a j * cos (dot k (x i) - dot k (x j))) * dd k (dd k F) (L x) -/ ring
def HsH (k : ℂ) (x : Cfg N) : Sm N →+ ℝ := AddMonoidHom.mk' (Hs · k x) fun f g => by simp [Hs, mul_add, sum_add_distrib]
theorem Hs_cont (U : Sm N) : Continuous fun z : ℂ × Cfg N => Hs U z.1 z.2 := by
  have e : ∀ (i : Fin N) (z : ℂ × Cfg N) (f : Sm N), Dv (Pi.single i z.1) f = cst z.1.re * Dv (Pi.single i 1) f + cst z.1.im * Dv (Pi.single i Complex.I) f :=
    fun i z f => Sm.ext fun x => Dv_single ..
  simp only [Hs, e, Dv_mul, map_add, Dv_cst, Sm.add_ap, Sm.mul_ap, Sm.cst_ap, dot]; fun_prop

def sg (η : ℝ) (y : ℂ) : ℝ := (√(‖y‖ ^ 2 + η))⁻¹
section
variable {η : ℝ} (η0 : 0 < η)
include η0
theorem sg_pos (y : ℂ) : 0 < sg η y := by unfold sg; /-> ⊢ 0 < (√(‖y‖ ^ 2 + η))⁻¹ -/ positivity
theorem sg_smooth : ContDiff ℝ ∞ (sg η) := (((contDiff_norm_sq ℝ).add contDiff_const).sqrt fun _ => by positivity).inv fun _ => by positivity
theorem sg_sq (y : ℂ) : sg η y ^ 2 * (‖y‖ ^ 2 + η) = 1 := by rw [sg, inv_pow, sq_sqrt (by positivity)]; /-> ⊢ (‖y‖ ^ 2 + η)⁻¹ * (‖y‖ ^ 2 + η) = 1 -/ field_simp
theorem sg_le (y : ℂ) : sg η y ≤ sg η 0 := by unfold sg; gcongr; /-> ⊢ ‖0‖ ≤ ‖y‖ -/ simp
theorem sg_mul (y : ℂ) : sg η y ^ 2 * ‖y‖ ^ 2 ≤ 1 := by nlinarith [sg_sq η0 y, sq_nonneg (sg η y)]
theorem sg_dd (n : ℕ) (k y : ℂ) : dd k (dd k fun y => sg η y ^ (n + 3)) y = (n + 3) * (n + 5) * sg η y ^ (n + 7) * dot k y ^ 2 - (n + 3) * sg η y ^ (n + 5) * ‖k‖ ^ 2 := by
  have u : ∀ {F : ℂ → ℝ} {y a}, ContDiff ℝ ∞ F → HasDerivAt (fun t : ℝ => F (y + t • k)) a 0 → dd k F y = a := fun s h =>
    HasDerivAt.unique ((s.differentiable (by simp) _).hasFDerivAt.hasLineDerivAt k) h
  have l : ∀ y : ℂ, HasDerivAt (fun t : ℝ => y + t • k) k 0 := fun y => (((hasDerivAt_id' (0 : ℝ)).smul_const k).const_add y).congr_deriv (by simp)
  have d : ∀ y, HasDerivAt (fun t : ℝ => sg η (y + t • k)) (-sg η y ^ 3 * dot k y) 0 := fun y =>
    ((((l y).norm_sq.add_const η).sqrt (by positivity)).fun_inv (by positivity)).congr_deriv (by rw [zero_smul, add_zero, dot_inner, real_inner_comm, sg]; /-> ⊢ -(2 * inner ℝ k y / (2 * √(‖y‖ ^ 2 + η))) / √(‖y‖ ^ 2 + η) ^ 2 = -(√(‖y‖ ^ 2 + η))⁻¹ ^ 3 * inner ℝ k y -/ field_simp)
  have s := (sg_smooth η0).pow (n + 3)
  --> s : ContDiff ℝ ∞ fun x => sg η x ^ (n + 3)
  have e : ∀ y, dd k (fun y => sg η y ^ (n + 3)) y = -(n + 3) * sg η y ^ (n + 5) * inner ℝ k y := fun y => (u s ((d y).fun_pow (n + 3))).trans (by rw [zero_smul, add_zero, dot_inner]; push_cast; /-> ⊢ (↑n + 3) * sg η y ^ (n + 2) * (-sg η y ^ 3 * inner ℝ k y) = -(↑n + 3) * sg η y ^ (n + 5) * inner ℝ k y -/ ring)
  refine u (dd_smooth s k) (((((d y).fun_pow (n + 5)).const_mul (-(n + 3 : ℝ))).fun_mul ((hasDerivAt_const _ k).inner ℝ (l y))).conv (fun t => e _) ?_)
  --> ⊢ … = -(↑n + 3) * (↑(n + 5) * sg η (y + 0 • k) ^ (n + 5 - 1) * (-sg η y ^ 3 * dot k y)) * inner ℝ k (y + 0 • k) + -(↑n + 3) * sg η (y + 0 • k) ^ (n + 5) * (inner ℝ k k + inner ℝ 0 (y + 0 • k))
  rw [zero_smul, add_zero, dot_inner, real_inner_self_eq_norm_sq, inner_zero_left]; push_cast; /-> ⊢ … * inner ℝ k y ^ 2 - … = -(↑n + 3) * ((↑n + 5) * sg η y ^ (n + 4) * (-sg η y ^ 3 * inner ℝ k y)) * inner ℝ k y + -(↑n + 3) * sg η y ^ (n + 5) * (‖k‖ ^ 2 + 0) -/ ring
end

def proj (i : Fin N) : Cfg N →L[ℝ] ℂ := ContinuousLinearMap.proj i
@[simp] theorem proj_ap (i : Fin N) (x : Cfg N) : proj i x = x i := rfl
/-- The smoothed pair potential, plus a soft wall and a constant. -/
def Upot (N : ℕ) {η : ℕ → ℝ} (η0 : ∀ n, 0 < η n) {χ : ℂ → ℝ} (s : ContDiff ℝ ∞ χ) (K : ℕ) (g : ℕ → ℝ) (M l E : ℝ) : Sm N :=
  ∑ n ∈ range (K + 1), ∑ i, ∑ j ∈ univ.erase i, cst (g n / 2) * lift ((sg_smooth (η0 n)).pow (n - 1 + 3)) (proj j - proj i) + ∑ i, cst (-M) * lift s (l • proj i) + cst E
section
variable {η : ℕ → ℝ} (η0 : ∀ n, 0 < η n) {χ : ℂ → ℝ} (s : ContDiff ℝ ∞ χ) (K : ℕ) (g : ℕ → ℝ) (M l E : ℝ)
theorem Upot_ap (x : Cfg N) : Upot N η0 s K g M l E x = ∑ n ∈ range (K + 1), g n / 2 * pairs (fun y => sg (η n) y ^ (n - 1 + 3)) x - M * ∑ i, χ (l • x i) + E := by
  simp [Upot, lift, pairs, mul_sum, -Finset.sum_erase_eq_sub]; /-> ⊢ ∑ x_1 ∈ range (K + 1), ∑ i, ∑ i_1 ∈ univ.erase i, g x_1 / 2 * sg (η x_1) (x i_1 - x i) ^ (x_1 - 1 + 3) + -∑ i, M * χ (↑l * x i) = ∑ x_1 ∈ range (K + 1), ∑ x_2, ∑ i ∈ univ.erase x_2, g x_1 / 2 * sg (η x_1) (x i - x x_2) ^ (x_1 - 1 + 3) - ∑ i, M * χ (↑l * x i) -/ ring
theorem Upot_hs (k : ℂ) (x : Cfg N) : Hs (Upot N η0 s K g M l E) k x =
    ∑ n ∈ range (K + 1), pairs (fun y => g n * ((1 - cos (dot k y)) * dd k (dd k fun y => sg (η n) y ^ (n - 1 + 3)) y)) x + ∑ i, -M * l ^ 2 * dd k (dd k χ) (l • x i) := by
  have a : ∀ c f, HsH k x (cst c * f) = c * Hs f k x := fun c f => by simp [HsH, Hs, mul_sum, mul_left_comm]
  have b : HsH k x (cst E) = 0 := by simp [HsH, Hs]
  show HsH k x _ = _
  --> ⊢ (HsH k x) (Upot N η0 s K g M l E) = …
  simp only [Upot, map_add, map_sum, a, b, add_zero]
  --> ⊢ ∑ x_1 ∈ range (K + 1), ∑ x_2, ∑ x_3 ∈ univ.erase x_2, g x_1 / 2 * Hs (lift ⋯ (proj x_3 - proj x_2)) k x + ∑ x_1, -M * Hs (lift s (l • proj x_1)) k x = …
  congr 1
  --> ⊢ ∑ x_1 ∈ range (K + 1), ∑ x_2, ∑ x_3 ∈ univ.erase x_2, g x_1 / 2 * Hs (lift ⋯ (proj x_3 - proj x_2)) k x = ∑ n ∈ range (K + 1), pairs (fun y => g n * ((1 - cos (dot k y)) * dd k (dd k fun y => sg (η n) y ^ (n - 1 + 3)) y)) x
  · refine sum_congr rfl fun n _ => sum_congr rfl fun i _ => sum_congr rfl fun j _ => ?_
    --> n : ℕ;  x✝² : n ∈ range (K + 1);  i : Fin N;  x✝¹ : i ∈ univ;  j : Fin N;  x✝ : j ∈ univ.erase i
    --> ⊢ g n / 2 * Hs (lift ⋯ (proj j - proj i)) k x = … (x j - x i)
    rw [lift_hs _ (fun m => (if j = m then 1 else 0) - if i = m then 1 else 0) fun m => by simp only [ContinuousLinearMap.sub_apply, proj_ap, Pi.single_apply, sub_smul, ite_smul, one_smul, zero_smul]]
    --> ⊢ g n / 2 * ((∑ i_1, ((if j = i_1 then 1 else 0) - if i = i_1 then 1 else 0) * ∑ j_1, ((if j = j_1 then 1 else 0) - if i = j_1 then 1 else 0) * cos (dot k (x i_1) - dot k (x j_1))) * dd k (dd k fun x => sg (η n) x ^ (n - 1 + 3)) ((proj j - proj i) x)) = …
    have : dot k (x j - x i) = dot k (x j) - dot k (x i) := by simp [dot]; /-> ⊢ k.re * ((x j).re - (x i).re) + k.im * ((x j).im - (x i).im) = k.re * (x j).re + k.im * (x j).im - (k.re * (x i).re + k.im * (x i).im) -/ ring
    simp only [sub_mul, ite_mul, one_mul, zero_mul, sum_sub_distrib, sum_ite_eq, mem_univ, if_true, sub_self, cos_zero, this, ContinuousLinearMap.sub_apply, proj_ap]
    --> ⊢ g n / 2 * (dd k … (x j - x i) - cos (dot k (x j) - dot k (x i)) * dd k (dd k fun x => sg (η n) x ^ (n - 1 + 3)) (x j - x i) - (cos (dot k (x i) - dot k (x j)) * dd k (dd k fun x => sg (η n) x ^ (n - 1 + 3)) (x j - x i) - dd k (dd k fun x => sg (η n) x ^ (n - 1 + 3)) (x j - x i))) = g n * (dd k … (x j - x i) - cos (dot k (x j) - dot k (x i)) * dd k (dd k fun y => sg (η n) y ^ (n - 1 + 3)) (x j - x i))
    rw [← cos_neg (dot k (x i) - _), neg_sub]; /-> ⊢ g n / 2 * (… - (cos (dot k (x j) - dot k (x i)) * … - …)) = … -/ ring
  --> ⊢ ∑ x_1, -M * Hs (lift s (l • proj x_1)) k x = ∑ i, -M * l ^ 2 * dd k (dd k χ) (l • x i)
  · refine sum_congr rfl fun i _ => ?_
    --> i : Fin N;  x✝ : i ∈ univ  ⊢ -M * Hs (lift s (l • proj i)) k x = -M * l ^ 2 * dd k (dd k χ) (l • x i)
    rw [lift_hs _ (fun m => if i = m then l else 0) fun m => by simp [Pi.single_apply]]; simp; /-> ⊢ M * (l * l * dd k (dd k χ) (↑l * x i)) = M * l ^ 2 * dd k (dd k χ) (↑l * x i) -/ ring
theorem Upot_good (c : HasCompactSupport χ) : (∃ B, ∀ x, |Upot N η0 s K g M l E x| ≤ B) ∧ UniformContinuous (Upot N η0 s K g M l E) := by
  let P : Sm N → Prop := fun U => (∃ B, ∀ x, |U x| ≤ B) ∧ UniformContinuous U
  have pc : ∀ c, P (cst c) := fun c => ⟨⟨|c|, fun _ => le_rfl⟩, uniformContinuous_const (b := c)⟩
  have pa : ∀ f g, P f → P g → P (f + g) := fun f g ⟨⟨_, a⟩, b⟩ ⟨⟨_, c⟩, d⟩ => ⟨⟨_, fun x => abs_add_le' (a x) (c x)⟩, b.add d⟩
  have p0 : P 0 := by simpa using pc 0
  have pl : ∀ {F} (s : ContDiff ℝ ∞ F) L c B, (∀ y, |F y| ≤ B) → Tendsto F (cocompact ℂ) (𝓝 0) → P (cst c * lift s L) := fun s L c B h t =>
    ⟨⟨_, fun x => abs_mul_le' (le_refl |c|) (h (L x))⟩, Real.uniformContinuous_const_mul.comp ((s.continuous.uniformContinuous_of_tendsto_cocompact t).comp L.uniformContinuous)⟩
  refine pa _ _ (pa _ _ (sum_induction _ P pa p0 fun n _ => sum_induction _ P pa p0 fun i _ => sum_induction _ P pa p0 fun j _ => pl _ _ _ (sg (η n) 0 ^ (n - 1 + 3)) (fun y => ?_) ?_) (sum_induction _ P pa p0 fun i _ => ?_)) (pc _)
  --> n : ℕ;  x✝² : n ∈ range (K + 1);  i : Fin N;  x✝¹ : i ∈ univ;  j : Fin N;  x✝ : j ∈ univ.erase i
  --> y : ℂ  ⊢ |sg (η n) y ^ (n - 1 + 3)| ≤ sg (η n) 0 ^ (n - 1 + 3)
  · have := sg_pos (η0 n) y; rw [abs_of_pos (by positivity)]; gcongr; /-> this : 0 < sg (η n) y  ⊢ sg (η n) y ≤ sg (η n) 0 -/ exact sg_le (η0 n) y
  --> n : ℕ;  x✝² : n ∈ range (K + 1);  i : Fin N;  x✝¹ : i ∈ univ;  j : Fin N;  x✝ : j ∈ univ.erase i
  --> ⊢ Tendsto (fun x => sg (η n) x ^ (n - 1 + 3)) (cocompact ℂ) (𝓝 0)
  · simpa [sg] using (tendsto_sqrt_atTop.comp (tendsto_atTop_add_const_right _ (η n) ((tendsto_pow_atTop two_ne_zero).comp (tendsto_norm_cocompact_atTop (E := ℂ))))).inv_tendsto_atTop.pow (n - 1 + 3)
  --> i : Fin N;  x✝ : i ∈ univ  ⊢ P (cst (-M) * lift s (l • proj i))
  · obtain ⟨B, h⟩ := s.continuous.bounded_above_of_compact_support c
    --> B : ℝ;  h : ∀ (x : ℂ), ‖χ x‖ ≤ B
    exact pl _ _ _ B h c.is_zero_at_infty
include s in
theorem dd_bound (c : HasCompactSupport χ) : ∃ C, ∀ k y, |dd k (dd k χ) y| ≤ C * ‖k‖ ^ 2 := by
  have s1 : ContDiff ℝ ∞ (fderiv ℝ χ) := s.fderiv_right (by simp)
  obtain ⟨C, h⟩ := (s1.continuous_fderiv (by simp)).bounded_above_of_compact_support ((c.fderiv ℝ).fderiv ℝ)
  --> C : ℝ;  h : ∀ (x : ℂ), ‖fderiv ℝ (fderiv ℝ χ) x‖ ≤ C
  refine ⟨C, fun k y => ?_⟩
  --> k y : ℂ
  have := (fderiv ℝ (fderiv ℝ χ) y).le_of_opNorm₂_le_of_le (h y) (le_refl ‖k‖) (le_refl ‖k‖)
  --> this : ‖((fderiv ℝ (fderiv ℝ χ) y) k) k‖ ≤ C * ‖k‖ * ‖k‖
  unfold dd; /-> ⊢ |(fderiv ℝ (fun y => (fderiv ℝ χ y) k) y) k| ≤ C * ‖k‖ ^ 2 -/ simpa [fderiv_clm_apply (s1.differentiable (by simp) y) (differentiableAt_const _), sq, mul_assoc] using this
theorem Upot_bound (c : HasCompactSupport χ) : ∃ C, ∀ k x, |Hs (Upot N η0 s K g M l E) k x| ≤ C * ‖k‖ ^ 2 := by
  obtain ⟨C, h⟩ := dd_bound s c
  --> C : ℝ;  h : ∀ (k y : ℂ), |dd k (dd k χ) y| ≤ C * ‖k‖ ^ 2
  refine ⟨∑ n ∈ range (K + 1), ∑ i : Fin N, ∑ j ∈ univ.erase i, |g n| * (2 * ((n - 1 + 3 : ℕ) * sg (η n) 0 ^ (n - 1 + 5) * (n - 1 + 5 : ℕ))) + ∑ i : Fin N, |-M * l ^ 2| * C, fun k x => ?_⟩
  --> k : ℂ;  x : Cfg N
  --> ⊢ |Hs (Upot N η0 s K g M l E) k x| ≤ (∑ n ∈ range (K + 1), ∑ i, ∑ j ∈ univ.erase i, |g n| * (2 * (↑(n - 1 + 3) * sg (η n) 0 ^ (n - 1 + 5) * ↑(n - 1 + 5))) + ∑ i, |-M * l ^ 2| * C) * ‖k‖ ^ 2
  simp only [Upot_hs, add_mul, sum_mul]
  --> ⊢ |∑ n ∈ range (K + 1), pairs (fun y => g n * ((1 - cos (dot k y)) * dd k (dd k fun y => sg (η n) y ^ (n - 1 + 3)) y)) x + ∑ i, -M * l ^ 2 * dd k (dd k χ) (l • x i)| ≤ ∑ x ∈ range (K + 1), ∑ x_1, ∑ i ∈ univ.erase x_1, |g x| * (2 * (↑(x - 1 + 3) * sg (η x) 0 ^ (x - 1 + 5) * ↑(x - 1 + 5))) * ‖k‖ ^ 2 + ∑ i, |-M * l ^ 2| * C * ‖k‖ ^ 2
  refine abs_add_le' (norm_sum_le_of_le (E := ℝ) _ fun n _ => norm_sum_le_of_le (E := ℝ) _ fun i _ => norm_sum_le_of_le _ fun j _ => ?_) (norm_sum_le_of_le (E := ℝ) _ fun i _ => (abs_mul_le' le_rfl (h _ _)).trans_eq (by ring))
  --> n : ℕ;  x✝² : n ∈ range (K + 1);  i : Fin N;  x✝¹ : i ∈ univ;  j : Fin N;  x✝ : j ∈ univ.erase i
  --> ⊢ ‖… (x j - x i)‖ ≤ |g n| * (2 * (↑(n - 1 + 3) * sg (η n) 0 ^ (n - 1 + 5) * ↑(n - 1 + 5))) * ‖k‖ ^ 2
  generalize x j - x i = y
  --> y : ℂ
  --> ⊢ ‖(fun y => g n * ((1 - cos (dot k y)) * dd k (dd k fun y => sg (η n) y ^ (n - 1 + 3)) y)) y‖ ≤ |g n| * (2 * (↑(n - 1 + 3) * sg (η n) 0 ^ (n - 1 + 5) * ↑(n - 1 + 5))) * ‖k‖ ^ 2
  rw [mul_assoc, mul_assoc]
  --> ⊢ … ≤ |g n| * (2 * (… * ↑(n - 1 + 5) * ‖k‖ ^ 2))
  refine abs_mul_le' le_rfl (abs_mul_le' (abs_le.2 ⟨by linarith [cos_le_one (dot k y)], by linarith [neg_one_le_cos (dot k y)]⟩) ?_)
  --> ⊢ |…| ≤ … * ‖k‖ ^ 2
  replace η0 := η0 n; generalize η n = η at *; generalize n - 1 = n
  --> η0✝ : ∀ (n : ℕ), 0 < η✝ n;  x✝² : n✝ ∈ range (K + 1);  η : ℝ;  η0 : 0 < η
  --> ⊢ |dd k (dd k fun y => sg η y ^ (n + 3)) y| ≤ ↑(n + 3) * sg η 0 ^ (n + 5) * ↑(n + 5) * ‖k‖ ^ 2
  have p := sg_pos η0 y; have n0 := n.cast_nonneg (α := ℝ)
  --> p : 0 < sg η y;  n0 : 0 ≤ ↑n
  have a : sg η y ^ 2 * dot k y ^ 2 ≤ ‖k‖ ^ 2 := by nlinarith [dot_le k y, sg_mul η0 y, sq_nonneg (sg η y), sq_nonneg ‖k‖]
  rw [show dd k (dd k fun y => sg η y ^ (n + 3)) y = (n + 3) * sg η y ^ (n + 5) * ((n + 5) * (sg η y * dot k y) ^ 2 - ‖k‖ ^ 2) by rw [sg_dd η0]; ring, mul_assoc (_ * sg η 0 ^ _)]; push_cast
  --> ⊢ |(↑n + 3) * sg η y ^ (n + 5) * ((↑n + 5) * (sg η y * dot k y) ^ 2 - ‖k‖ ^ 2)| ≤ (↑n + 3) * sg η 0 ^ (n + 5) * ((↑n + 5) * ‖k‖ ^ 2)
  exact abs_mul_le' (by rw [abs_of_pos (by positivity)]; gcongr; exact sg_le η0 y) (abs_le.2 ⟨by nlinarith [sq_nonneg (sg η y * dot k y), sq_nonneg ‖k‖], by nlinarith [sq_nonneg ‖k‖]⟩)
end

def mom (β : ℝ → ℝ) (n : ℕ) : ℝ := ∫ k : ℂ, β ‖k‖ * ‖k‖ ^ n
def ft (H : ℝ → ℝ) (y : ℂ) : ℝ := ∫ k : ℂ, H ‖k‖ * cos (dot k y)
def I0 (β : ℝ → ℝ) (y : ℂ) : ℝ := ∫ k : ℂ, β ‖k‖ * ‖k‖ ^ 2 * (1 - cos (dot k y))
def J2 (β : ℝ → ℝ) (y : ℂ) : ℝ := ∫ k : ℂ, β ‖k‖ * dot k y ^ 2 * (1 - cos (dot k y))
/-- What is left of the potential `σ ^ 3`, where `σ` is one over the distance, after paying for the third moment. -/
def Xp (β : ℝ → ℝ) (σ : ℝ) (y : ℂ) : ℝ := σ ^ 3 - 15 * σ ^ 7 * J2 β y + 3 * σ ^ 5 * I0 β y
def Xq (β : ℝ → ℝ) (n : ℕ) (σ : ℝ) (y : ℂ) : ℝ := σ ^ (n + 3) - (n + 3) * (n + 5) * σ ^ (n + 7) * J2 β y + (n + 3) * σ ^ (n + 5) * I0 β y
theorem int_cos {F : ℂ → ℝ} (h : Integrable F) (y : ℂ) : Integrable fun k => F k * cos (dot k y) :=
  h.mul_bdd (Continuous.aestronglyMeasurable (by fun_prop)) (.of_forall fun _ => abs_cos_le_one _)
theorem int_vers {F : ℂ → ℝ} (h : Integrable F) (y : ℂ) : Integrable fun k => F k * (1 - cos (dot k y)) := by
  simpa only [mul_one_sub] using h.sub' (int_cos h y)
theorem Wt.zero {H : ℝ → ℝ} (h : Wt H) : Integrable fun k : ℂ => H ‖k‖ := by simpa using h 0
section
variable {β : ℝ → ℝ} (w : Wt β) (p : ∀ k : ℂ, 0 ≤ β ‖k‖)
include p
theorem mom_nonneg (n : ℕ) : 0 ≤ mom β n := integral_nonneg fun k => mul_nonneg (p k) (by positivity)
theorem I0_nonneg (y : ℂ) : 0 ≤ I0 β y := integral_nonneg fun k => mul_nonneg (mul_nonneg (p k) (sq_nonneg _)) (sub_nonneg.2 (cos_le_one _))
theorem J2_nonneg (y : ℂ) : 0 ≤ J2 β y := integral_nonneg fun k => mul_nonneg (mul_nonneg (p k) (sq_nonneg _)) (sub_nonneg.2 (cos_le_one _))
include w
theorem I0_le (y : ℂ) : I0 β y ≤ mom β 2 * 2 := by
  rw [mom, ← integral_mul_const]
  --> ⊢ I0 β y ≤ ∫ (a : ℂ), β ‖a‖ * ‖a‖ ^ 2 * 2
  exact integral_mono (int_vers (w 2) y) ((w 2).mul_const _) fun k => mul_le_mul_of_nonneg_left (by linarith [neg_one_le_cos (dot k y)]) (mul_nonneg (p k) (sq_nonneg _))
theorem J2_le (y : ℂ) : J2 β y ≤ ‖y‖ ^ 4 / 4 * mom β 4 := by
  refine (integral_mono (int_vers (w.dot2 y) y) (((w.pow 2).dot2 y).const_mul (‖y‖ ^ 2 / 2)) fun k => ?_).trans_eq ?_
  --> k : ℂ  ⊢ β ‖k‖ * dot k y ^ 2 * (1 - cos (dot k y)) ≤ ‖y‖ ^ 2 / 2 * (β ‖k‖ * ‖k‖ ^ 2 * dot k y ^ 2)
  · have := mul_le_mul_of_nonneg_left (show 1 - cos (dot k y) ≤ ‖y‖ ^ 2 * ‖k‖ ^ 2 / 2 by linarith [dot_le k y, one_sub_sq_div_two_le_cos (x := dot k y)]) (mul_nonneg (p k) (sq_nonneg (dot k y)))
    --> this : β ‖k‖ * dot k y ^ 2 * (1 - cos (dot k y)) ≤ β ‖k‖ * dot k y ^ 2 * (‖y‖ ^ 2 * ‖k‖ ^ 2 / 2)
    dsimp only; linarith
  --> ⊢ ∫ (x : ℂ), ‖y‖ ^ 2 / 2 * (β ‖x‖ * ‖x‖ ^ 2 * dot x y ^ 2) = ‖y‖ ^ 4 / 4 * mom β 4
  · rw [integral_const_mul, (w.pow 2).iso]; simp only [mom, mul_assoc, ← pow_add]; /-> ⊢ ‖y‖ ^ 2 / 2 * (‖y‖ ^ 2 / 2 * ∫ (k : ℂ), β ‖k‖ * ‖k‖ ^ (2 + 2)) = ‖y‖ ^ 4 / 4 * ∫ (k : ℂ), β ‖k‖ * ‖k‖ ^ 4 -/ ring
theorem Xp_ge {σ : ℝ} {y : ℂ} (σ0 : 0 ≤ σ) (h : σ ^ 2 * ‖y‖ ^ 2 ≤ 1) : σ ^ 3 * (1 - 15 / 4 * mom β 4) ≤ Xp β σ y := by
  have a := mul_le_mul_of_nonneg_left (J2_le w p y) (pow_nonneg σ0 7)
  --> a : σ ^ 7 * J2 β y ≤ σ ^ 7 * (‖y‖ ^ 4 / 4 * mom β 4)
  have b := mul_nonneg (pow_nonneg σ0 5) (I0_nonneg p y)
  --> b : 0 ≤ σ ^ 5 * I0 β y
  have c := mul_le_mul_of_nonneg_left (pow_le_one₀ (n := 2) (by positivity) h) (mul_nonneg (pow_nonneg σ0 3) (mom_nonneg p 4))
  --> c : σ ^ 3 * mom β 4 * (σ ^ 2 * ‖y‖ ^ 2) ^ 2 ≤ σ ^ 3 * mom β 4 * 1
  unfold Xp; /-> ⊢ σ ^ 3 * (1 - 15 / 4 * mom β 4) ≤ σ ^ 3 - 15 * σ ^ 7 * J2 β y + 3 * σ ^ 5 * I0 β y -/ linarith
theorem Xq_bdd {B : ℝ} (B0 : 0 < B) (n : ℕ) : ∃ C, ∀ y, |Xq β n (sg B y) y| ≤ C := by
  have a : ∀ y (m : ℕ), |sg B y ^ m| ≤ sg B 0 ^ m := fun y m => by have := sg_pos B0 y; rw [abs_of_pos (by positivity)]; gcongr; /-> y : ℂ;  m : ℕ;  this : 0 < sg B y  ⊢ sg B y ≤ sg B 0 -/ exact sg_le B0 y
  have b : ∀ y, |sg B y ^ 4 * J2 β y| ≤ mom β 4 / 4 := fun y => by
    --> y : ℂ  ⊢ |sg B y ^ 4 * J2 β y| ≤ mom β 4 / 4
    rw [abs_of_nonneg (mul_nonneg (by positivity) (J2_nonneg p y))]
    --> ⊢ sg B y ^ 4 * J2 β y ≤ mom β 4 / 4
    linarith [mul_le_mul_of_nonneg_left (J2_le w p y) (by positivity : 0 ≤ sg B y ^ 4), mul_le_mul_of_nonneg_left (pow_le_one₀ (n := 2) (by positivity) (sg_mul B0 y)) (mom_nonneg p 4)]
  exact ⟨_, fun y => le_trans (le_of_eq (congrArg abs (by unfold Xq; ring))) (abs_add_le' (abs_mul_le' (a y (n + 3)) (abs_add_le' (le_refl |1|) (abs_mul_le' (le_refl |-(n + 3 : ℝ) * (n + 5)|) (b y))))
    (abs_mul_le' (le_refl |(n + 3 : ℝ)|) (abs_mul_le' (a y (n + 5)) ((abs_of_nonneg (I0_nonneg p y)).trans_le (I0_le w p y)))))⟩
theorem Xp_close {η S : ℝ} (η0 : 0 < η) {y : ℂ} (y0 : 0 < ‖y‖) (h : ‖y‖⁻¹ ≤ S) : Xp β ‖y‖⁻¹ y ≤ Xp β (sg η y) y + η * (S ^ 3 * (3 * S ^ 2 + 30 * S ^ 4 * mom β 2)) := by
  have σ0 := sg_pos η0 y; have s0 := inv_pos.2 y0
  --> σ0 : 0 < sg η y;  s0 : 0 < ‖y‖⁻¹
  have e : ‖y‖⁻¹ ^ 2 - sg η y ^ 2 = η * ‖y‖⁻¹ ^ 2 * sg η y ^ 2 := by have := sg_sq η0 y; field_simp; /-> this : sg η y ^ 2 * (‖y‖ ^ 2 + η) = 1  ⊢ 1 - ‖y‖ ^ 2 * sg η y ^ 2 = sg η y ^ 2 * η -/ linarith
  generalize sg η y = σ at *; generalize ‖y‖⁻¹ = s at *
  --> σ : ℝ;  σ0 : 0 < σ;  s : ℝ;  h : s ≤ S;  s0 : 0 < s;  e : s ^ 2 - σ ^ 2 = η * s ^ 2 * σ ^ 2
  --> ⊢ Xp β s y ≤ Xp β σ y + η * (S ^ 3 * (3 * S ^ 2 + 30 * S ^ 4 * mom β 2))
  have l : σ ≤ s := le_of_sq_le_sq (sub_nonneg.1 (by rw [e]; positivity)) s0.le
  have S0 := s0.trans_le h
  --> S0 : 0 < S
  have d : s - σ ≤ η * S ^ 3 := le_of_mul_le_mul_right (by
    --> ⊢ (s - σ) * s ≤ η * S ^ 3 * s
    have : η * s ^ 2 * σ * σ ≤ η * S ^ 2 * S * s := by gcongr; /-> ⊢ σ ≤ S -/ linarith
    nlinarith) s0
  have m : ∀ n : ℕ, s ^ n - σ ^ n ≤ η * S ^ 3 * n * S ^ (n - 1) := fun n => (le_abs_self _).trans ((abs_pow_sub_pow_le ..).trans (by
    --> n : ℕ  ⊢ |s - σ| * ↑n * max |s| |σ| ^ (n - 1) ≤ η * S ^ 3 * ↑n * S ^ (n - 1)
    rw [abs_of_nonneg (sub_nonneg.2 l), abs_of_pos s0, abs_of_pos σ0, max_eq_left l]; /-> ⊢ (s - σ) * ↑n * s ^ (n - 1) ≤ η * S ^ 3 * ↑n * S ^ (n - 1) -/ gcongr))
  have a := mul_le_mul_of_nonneg_right (pow_le_pow_left₀ σ0.le l 7) (J2_nonneg p y)
  --> a : σ ^ 7 * J2 β y ≤ s ^ 7 * J2 β y
  have b := mul_le_mul (m 5) (I0_le w p y) (I0_nonneg p y) (by positivity)
  --> b : (s ^ 5 - σ ^ 5) * I0 β y ≤ η * S ^ 3 * ↑5 * S ^ (5 - 1) * (mom β 2 * 2)
  have c := m 3
  --> c : s ^ 3 - σ ^ 3 ≤ η * S ^ 3 * ↑3 * S ^ (3 - 1)
  unfold Xp; push_cast at b c; /-> b : (s ^ 5 - σ ^ 5) * I0 β y ≤ η * S ^ 3 * 5 * S ^ 4 * (mom β 2 * 2);  c : s ^ 3 - σ ^ 3 ≤ η * S ^ 3 * 3 * S ^ 2  ⊢ s ^ 3 - 15 * s ^ 7 * J2 β y + 3 * s ^ 5 * I0 β y ≤ σ ^ 3 - 15 * σ ^ 7 * J2 β y + 3 * σ ^ 5 * I0 β y + … -/ linarith
end

theorem cutoff (N : ℕ) : ∃ K : ℝ, ∀ l > 0, ∃ χ : Sm N, ∀ x, χ x ^ 2 ≤ 1 ∧ gr χ χ x ≤ K * l ^ 2 * (1 - χ x ^ 2) ∧
    (χ x ≠ 0 → ∀ i j, j ≠ i → 1 ≤ l * ‖x j - x i‖) ∧ (χ x = 1 ∨ ∃ i j, j ≠ i ∧ l * ‖x j - x i‖ < 2) := by
  let B : ContDiffBump (0 : ℂ) := ⟨1, 2, one_pos, one_lt_two⟩
  have sB : ContDiff ℝ ∞ B := B.contDiff
  obtain ⟨C, hC⟩ := (sB.continuous_fderiv (by simp)).bounded_above_of_compact_support (B.hasCompactSupport.fderiv ℝ)
  --> C : ℝ;  hC : ∀ (x : ℂ), ‖fderiv ℝ (↑B) x‖ ≤ C
  have dB : ∀ {c : ℝ → ℂ} {a : ℝ}, (∃ d, HasDerivAt c d 0 ∧ ‖d‖ ≤ a) → ∃ d, HasDerivAt (fun t => B (c t)) d 0 ∧ ‖d‖ ≤ C * a := fun ⟨d, h, k⟩ =>
    ⟨_, (sB.differentiable (by simp) _).hasFDerivAt.comp_hasDerivAt 0 h, ContinuousLinearMap.le_of_opNorm_le_of_le _ (hC _) k⟩
  refine ⟨N * 2 * (π / 2 * (C * (2 * ∑ i : Fin N, ∑ j ∈ univ.erase i, C * 2))) ^ 2, fun l l0 => ?_⟩
  --> l : ℝ;  l0 : l > 0
  --> ⊢ ∃ χ, ∀ (x : Cfg N), ↑χ x ^ 2 ≤ 1 ∧ ↑(gr χ χ) x ≤ ↑N * 2 * (π / 2 * (C * (2 * ∑ i, ∑ j ∈ univ.erase i, C * 2))) ^ 2 * l ^ 2 * (1 - ↑χ x ^ 2) ∧ …
  let θ : Cfg N → ℝ := fun x => π / 2 * B ((2 * pairs (fun y => B (l • y)) x : ℝ) • 1)
  let χ : Sm N := Sm.mk (fun x => sin (θ x)) (by unfold θ pairs; /-> ⊢ ContDiff ℝ ∞ fun x => sin (π / 2 * ↑B ((2 * ∑ i, ∑ j ∈ univ.erase i, (fun y => ↑B (l • y)) (x j - x i)) • 1)) -/ fun_prop)
  have ns : ∀ y : ℂ, dist (l • y) 0 = l * ‖y‖ := fun y => by simp [abs_of_pos l0]
  refine ⟨χ, fun x => ⟨sin_sq_le_one _, ?_, fun h i j ij => ?_, ?_⟩⟩
  --> x : Cfg N
  --> ⊢ ↑(gr χ χ) x ≤ ↑N * 2 * (π / 2 * (C * (2 * ∑ i, ∑ j ∈ univ.erase i, C * 2))) ^ 2 * l ^ 2 * (1 - ↑χ x ^ 2)
  · have k : ∀ v : Cfg N, ‖v‖ ≤ 1 → Dv v χ x * Dv v χ x ≤ (π / 2 * (C * (2 * ∑ i : Fin N, ∑ j ∈ univ.erase i, C * 2))) ^ 2 * l ^ 2 * (1 - χ x ^ 2) := fun v hv => by
      --> v : Cfg N;  hv : ‖v‖ ≤ 1  ⊢ ↑((Dv v) χ) x * ↑((Dv v) χ) x ≤ … * l ^ 2 * (1 - ↑χ x ^ 2)
      choose d h1 h2 using fun i j : Fin N => dB (c := fun t => l • ((x + t • v) j - (x + t • v) i)) (a := 2 * l)
        ⟨_, (((hasDerivAt_id' (0 : ℝ)).smul_const (l • (v j - v i))).const_add (l • (x j - x i))).conv (fun t => by simp; ring) rfl, by
          --> i j : Fin N  ⊢ ‖1 • l • (v j - v i)‖ ≤ 2 * l
          rw [one_smul, ← dist_zero_right, ns]; /-> ⊢ l * ‖v j - v i‖ ≤ 2 * l -/ nlinarith [norm_sub_le (v j) (v i), norm_le_pi_norm v i, norm_le_pi_norm v j]⟩
      --> d : Fin N → Fin N → ℝ
      --> h1 : ∀ (i j : Fin N), HasDerivAt (fun t => ↑B (l • ((x + t • v) j - (x + t • v) i))) (d i j) 0
      --> h2 : ∀ (i j : Fin N), ‖d i j‖ ≤ C * (2 * l)
      obtain ⟨e, k1, k2⟩ := dB (a := 2 * ((∑ i : Fin N, ∑ j ∈ univ.erase i, C * 2) * l))
        ⟨_, ((HasDerivAt.fun_sum (u := univ) fun i _ => HasDerivAt.fun_sum (u := univ.erase i) fun j _ => h1 i j).const_mul 2).smul_const (1 : ℂ), by
          --> ⊢ ‖(2 * ∑ i, ∑ i_1 ∈ univ.erase i, d i i_1) • 1‖ ≤ 2 * ((∑ i, ∑ j ∈ univ.erase i, C * 2) * l)
          rw [norm_smul, norm_one, mul_one, norm_mul, Real.norm_two]; simp only [sum_mul, mul_assoc]; gcongr
          --> ⊢ ‖∑ i, ∑ i_1 ∈ univ.erase i, d i i_1‖ ≤ ∑ x, ∑ x ∈ univ.erase x, C * (2 * l)
          exact norm_sum_le_of_le _ fun i _ => norm_sum_le_of_le _ fun j _ => h2 i j⟩
      --> e : ℝ
      --> k1 : HasDerivAt (fun t => ↑B ((2 * ∑ i, ∑ i_1 ∈ univ.erase i, ↑B (l • ((x + t • v) i_1 - (x + t • v) i))) • 1)) e 0
      --> k2 : ‖e‖ ≤ C * (2 * ((∑ i, ∑ j ∈ univ.erase i, C * 2) * l))
      have : Dv v χ x = cos (θ (x + (0 : ℝ) • v)) * (π / 2 * e) := (Dv_line χ x v).unique (k1.const_mul (π / 2)).sin
      rw [this, zero_smul, add_zero, show 1 - χ x ^ 2 = cos (θ x) ^ 2 from (cos_sq' _).symm]
      --> ⊢ cos (θ x) * (π / 2 * e) * (cos (θ x) * (π / 2 * e)) ≤ … * cos (θ x) ^ 2
      linarith [mul_le_mul_of_nonneg_left (sq_le_sq' (abs_le.1 k2).1 (abs_le.1 k2).2) (sq_nonneg (cos (θ x) * (π / 2)))]
    rw [gr, Sm.sum_ap]
    --> ⊢ ∑ i, ↑((Dv (Pi.single i 1)) χ * (Dv (Pi.single i 1)) χ + (Dv (Pi.single i Complex.I)) χ * (Dv (Pi.single i Complex.I)) χ) x ≤ …
    refine (sum_le_sum fun i _ => add_le_add (k _ (by simp [Pi.norm_single])) (k _ (by simp [Pi.norm_single]))).trans_eq ?_
    --> ⊢ ∑ i, (… * l ^ 2 * (1 - ↑χ x ^ 2) + (π / 2 * (C * (2 * ∑ i, ∑ j ∈ univ.erase i, C * 2))) ^ 2 * l ^ 2 * (1 - ↑χ x ^ 2)) = ↑N * 2 * (π / 2 * (C * (2 * ∑ i, ∑ j ∈ univ.erase i, C * 2))) ^ 2 * l ^ 2 * (1 - ↑χ x ^ 2)
    rw [sum_const, card_univ, Fintype.card_fin, nsmul_eq_mul]; /-> ⊢ ↑N * ((π / 2 * (C * (2 * ∑ i, ∑ j ∈ univ.erase i, C * 2))) ^ 2 * l ^ 2 * (1 - ↑χ x ^ 2) + (π / 2 * (C * (2 * ∑ i, ∑ j ∈ univ.erase i, C * 2))) ^ 2 * l ^ 2 * (1 - ↑χ x ^ 2)) = ↑N * 2 * (π / 2 * (C * (2 * ∑ i, ∑ j ∈ univ.erase i, C * 2))) ^ 2 * l ^ 2 * (1 - ↑χ x ^ 2) -/ ring
  --> x : Cfg N;  h : ↑χ x ≠ 0;  i j : Fin N;  ij : j ≠ i  ⊢ 1 ≤ l * ‖x j - x i‖
  · by_contra! c
    --> c : l * ‖x j - x i‖ < 1  ⊢ False
    have : 1 ≤ pairs (fun y => B (l • y)) x := by
      refine le_trans ?_ (single_le_sum (fun _ _ => sum_nonneg fun _ _ => B.nonneg) (mem_univ i))
      --> ⊢ 1 ≤ ∑ i_1 ∈ univ.erase i, ↑B (l • (x i_1 - x i))
      refine le_trans ?_ (single_le_sum (fun _ _ => B.nonneg) (mem_erase.2 ⟨ij, mem_univ _⟩))
      --> ⊢ 1 ≤ ↑B (l • (x j - x i))
      exact (B.one_of_mem_closedBall ((ns _).trans_le c.le)).ge
    refine h (show sin (π / 2 * B _) = 0 from ?_)
    --> ⊢ sin (π / 2 * ↑B ((2 * pairs (fun y => ↑B (l • y)) x) • 1)) = 0
    rw [B.zero_of_le_dist (by simpa [B] using this.trans (le_abs_self _))]; /-> ⊢ sin (π / 2 * 0) = 0 -/ simp
  --> x : Cfg N  ⊢ ↑χ x = 1 ∨ ∃ i j, j ≠ i ∧ l * ‖x j - x i‖ < 2
  · refine or_iff_not_imp_right.2 fun h => ?_
    --> h : ¬∃ i j, j ≠ i ∧ l * ‖x j - x i‖ < 2  ⊢ ↑χ x = 1
    push Not at h
    --> h : ∀ (i j : Fin N), j ≠ i → 2 ≤ l * ‖x j - x i‖
    have : pairs (fun y => B (l • y)) x = 0 := sum_eq_zero fun i _ => sum_eq_zero fun j hj => B.zero_of_le_dist ((h i j (ne_of_mem_erase hj)).trans (ns _).ge)
    show sin (π / 2 * B _) = 1
    --> ⊢ sin (π / 2 * ↑B ((2 * pairs (fun y => ↑B (l • y)) x) • 1)) = 1
    rw [this, B.one_of_mem_closedBall (by simp [B])]; /-> ⊢ sin (π / 2 * 1) = 1 -/ simp

/-- An inequality for states that avoid collisions extends to all states, with a smoothed potential. -/
theorem extend {β H : ℝ → ℝ} {R : ℂ → ℝ} {W : Cfg N → ℝ} {g α α' C ε : ℝ} (w : Wt β) (p : ∀ k : ℂ, 0 ≤ β ‖k‖) (wH : Wt H) (b4 : mom β 4 ≤ 1 / 5)
    (g0 : 0 < g) (α0 : 0 < α) (α1 : α < α') (ε0 : 0 < ε) (hW : ∀ x, C ≤ W x) (hR : ∀ y ≠ 0, R y ≤ g / 2 * Xp β ‖y‖⁻¹ y - ft H y)
    (st : ∀ f : Sm N, CS f → (∀ x ∈ tsupport f, Function.Injective x) → Pos fun x => α / 2 * gr f f x + (pairs R x + W x) * f x ^ 2) :
    ∃ η > 0, ∀ f : Sm N, CS f → Pos fun x => α' / 2 * gr f f x + (pairs (fun y => g / 2 * Xp β (sg η y) y - ft H y) x + W x + ε) * f x ^ 2 := by
  obtain ⟨K, hK⟩ := cutoff N
  --> K : ℝ
  --> hK : ∀ l > 0, ∃ χ, ∀ (x : Cfg N), ↑χ x ^ 2 ≤ 1 ∧ ↑(gr χ χ) x ≤ K * l ^ 2 * (1 - ↑χ x ^ 2) ∧ (↑χ x ≠ 0 → ∀ (i j : Fin N), j ≠ i → 1 ≤ l * ‖x j - x i‖) ∧ (↑χ x = 1 ∨ ∃ i j, j ≠ i ∧ l * ‖x j - x i‖ < 2)
  obtain ⟨t, t0, rfl⟩ : ∃ t > 0, α' = α * (1 + t) := ⟨α' / α - 1, by rwa [gt_iff_lt, sub_pos, one_lt_div α0], by field_simp; /-> ⊢ α' = α + (α' - α) -/ ring⟩
  --> ⊢ ∃ η > 0, ∀ (f : Sm N), CS f → Pos fun x => α * (1 + t) / 2 * ↑(gr f f) x + …
  obtain ⟨B, B0, hB⟩ : ∃ B, 0 ≤ B ∧ ∀ y, ft H y ≤ B := ⟨∫ k : ℂ, |H ‖k‖|, by positivity, fun y => integral_mono (int_cos wH.zero y) wH.zero.abs fun k =>
    (le_abs_self _).trans ((abs_mul_le' le_rfl (abs_cos_le_one _)).trans_eq (mul_one _))⟩
  obtain ⟨l, l0, hl⟩ : ∃ l > 0, α / 2 * (1 + t⁻¹) * K * l ^ 2 + N * (N * B) - C ≤ g / 8 * (l / 3) ^ 3 := by
    obtain ⟨l, a, b⟩ := ((eventually_ge_atTop (1 : ℝ)).and ((tendsto_id.const_mul_atTop g0).eventually_ge_atTop (216 * (α / 2 * (1 + t⁻¹) * K + |N * (N * B) - C|)))).exists
    --> l : ℝ;  a : 1 ≤ l;  b : 216 * (α / 2 * (1 + t⁻¹) * K + |↑N * (↑N * B) - C|) ≤ g * id l
    have := mul_le_mul_of_nonneg_right b (sq_nonneg l)
    --> this : 216 * (α / 2 * (1 + t⁻¹) * K + |↑N * (↑N * B) - C|) * l ^ 2 ≤ g * id l * l ^ 2
    exact ⟨l, by positivity, by simp only [id] at this; /-> this : 216 * (α / 2 * (1 + t⁻¹) * K + |↑N * (↑N * B) - C|) * l ^ 2 ≤ g * l * l ^ 2 -/ nlinarith [le_abs_self (N * (N * B) - C), abs_nonneg (N * (N * B) - C), one_le_pow₀ (n := 2) a]⟩
  obtain ⟨χ, hχ⟩ := hK l l0
  --> χ : Sm N
  --> hχ : ∀ (x : Cfg N), ↑χ x ^ 2 ≤ 1 ∧ ↑(gr χ χ) x ≤ K * l ^ 2 * (1 - ↑χ x ^ 2) ∧ (↑χ x ≠ 0 → ∀ (i j : Fin N), j ≠ i → 1 ≤ l * ‖x j - x i‖) ∧ (↑χ x = 1 ∨ ∃ i j, j ≠ i ∧ l * ‖x j - x i‖ < 2)
  have m2 := mom_nonneg p 2
  --> m2 : 0 ≤ mom β 2
  obtain ⟨η, η0, η1, η2⟩ : ∃ η, 0 < η ∧ η * l ^ 2 < 1 ∧ N * (N * (g / 2 * (η * (l ^ 3 * (3 * l ^ 2 + 30 * l ^ 4 * mom β 2))))) < ε :=
    ((ContinuousAt.eventually_lt (by fun_prop) (by fun_prop) (by simp)).and (ContinuousAt.eventually_lt (by fun_prop) (by fun_prop) (by simpa))).exists_gt
  refine ⟨η, η0, fun f a => (st (χ * f) a.right fun x hx i j e => ?_).mono (.of_forall fun x => ?_)⟩
  --> f : Sm N;  a : CS f;  x : Cfg N;  hx : x ∈ tsupport ↑(χ * f);  i j : Fin N;  e : x i = x j  ⊢ i = j
  · by_contra ne
    --> ne : ¬i = j  ⊢ False
    have : 1 ≤ l * ‖x i - x j‖ := closure_minimal (t := {x : Cfg N | 1 ≤ l * ‖x i - x j‖}) (fun x h => (hχ x).2.2.1 (left_ne_zero_of_mul h) j i ne) (isClosed_le (by fun_prop) (by fun_prop)) hx
    norm_num [e] at this
  --> f : Sm N;  a : CS f;  x : Cfg N
  --> ⊢ α / 2 * ↑(gr (χ * f) (χ * f)) x + (pairs R x + W x) * ↑(χ * f) x ^ 2 ≤ …
  obtain ⟨c1, c2, c3, c4⟩ := hχ x
  --> c1 : ↑χ x ^ 2 ≤ 1;  c2 : ↑(gr χ χ) x ≤ K * l ^ 2 * (1 - ↑χ x ^ 2)
  --> c3 : ↑χ x ≠ 0 → ∀ (i j : Fin N), j ≠ i → 1 ≤ l * ‖x j - x i‖
  --> c4 : ↑χ x = 1 ∨ ∃ i j, j ≠ i ∧ l * ‖x j - x i‖ < 2
  set G := pairs (fun y => g / 2 * Xp β (sg η y) y - ft H y) x with hG
  --> ⊢ … ≤ α * (1 + t) / 2 * ↑(gr f f) x + (G + W x + ε) * ↑f x ^ 2
  have k1 : gr (χ * f) (χ * f) x ≤ (1 + t) * χ x ^ 2 * gr f f x + (1 + t⁻¹) * f x ^ 2 * gr χ χ x := by
    have y : ∀ a b : ℝ, (a + b) * (a + b) ≤ (1 + t) * b ^ 2 + (1 + t⁻¹) * a ^ 2 := fun a b => by field_simp; /-> a b : ℝ  ⊢ (a + b) ^ 2 * t ≤ b ^ 2 * t * (1 + t) + a ^ 2 * (t + 1) -/ nlinarith [sq_nonneg (a - t * b)]
    simp only [gr, Sm.sum_ap, mul_sum, ← sum_add_distrib, Dv_mul, Sm.add_ap, Sm.mul_ap]
    exact sum_le_sum fun i _ => (add_le_add (y _ _) (y _ _)).trans_eq (by ring)
  have k2 : χ x ^ 2 * pairs R x ≤ χ x ^ 2 * (G + ε) := by
    by_cases z : χ x = 0
    --> z : ↑χ x = 0
    · simp [z]
    --> z : ¬↑χ x = 0
    gcongr
    --> ⊢ pairs R x ≤ G + ε
    refine (pairs_mono (by positivity) fun i j ij => ?_).trans (add_le_add le_rfl η2.le)
    --> i j : Fin N;  ij : j ≠ i
    --> ⊢ R (x j - x i) ≤ g / 2 * Xp β (sg η (x j - x i)) (x j - x i) - ft H (x j - x i) + g / 2 * (η * (l ^ 3 * (3 * l ^ 2 + 30 * l ^ 4 * mom β 2)))
    have q := c3 z i j ij
    --> q : 1 ≤ l * ‖x j - x i‖
    have y0 : 0 < ‖x j - x i‖ := pos_of_mul_pos_right (one_pos.trans_le q) l0.le
    have := Xp_close w p η0 y0 ((inv_le_iff_one_le_mul₀ y0).2 q)
    --> this : Xp β ‖x j - x i‖⁻¹ (x j - x i) ≤ Xp β (sg η (x j - x i)) (x j - x i) + η * (l ^ 3 * (3 * l ^ 2 + 30 * l ^ 4 * mom β 2))
    nlinarith [hR _ (norm_pos_iff.1 y0)]
  have k3 : (1 - χ x ^ 2) * (α / 2 * (1 + t⁻¹) * K * l ^ 2) ≤ (1 - χ x ^ 2) * (G + W x + ε) := by
    rcases c4 with z | ⟨i, j, ij, z⟩
    --> z : ↑χ x = 1
    · simp [z]
    --> i j : Fin N;  ij : j ≠ i;  z : l * ‖x j - x i‖ < 2
    refine mul_le_mul_of_nonneg_left ?_ (sub_nonneg.2 c1)
    --> ⊢ α / 2 * (1 + t⁻¹) * K * l ^ 2 ≤ G + W x + ε
    have q : pairs (fun y => g / 8 * sg η y ^ 3) x ≤ G + N * (N * B) := pairs_mono B0 fun i j _ => by
      --> ij : j✝ ≠ i✝;  z : l * ‖x j✝ - x i✝‖ < 2
      --> ⊢ g / 8 * sg η (x j - x i) ^ 3 ≤ g / 2 * Xp β (sg η (x j - x i)) (x j - x i) - ft H (x j - x i) + B
      have σ0 := (sg_pos η0 (x j - x i)).le
      --> σ0 : 0 ≤ sg η (x j - x i)
      have : sg η (x j - x i) ^ 3 / 4 ≤ Xp β (sg η (x j - x i)) (x j - x i) := by nlinarith [Xp_ge w p σ0 (sg_mul η0 _), pow_nonneg σ0 3]
      nlinarith [hB (x j - x i)]
    have nn : ∀ y, 0 ≤ g / 8 * sg η y ^ 3 := fun y => by have := sg_pos η0 y; /-> y : ℂ;  this : 0 < sg η y  ⊢ 0 ≤ g / 8 * sg η y ^ 3 -/ positivity
    have : g / 8 * (l / 3) ^ 3 ≤ pairs (fun y => g / 8 * sg η y ^ 3) x := by
      refine le_trans ?_ (single_le_sum (fun _ _ => sum_nonneg fun _ _ => nn _) (mem_univ i))
      --> ⊢ g / 8 * (l / 3) ^ 3 ≤ ∑ i_1 ∈ univ.erase i, g / 8 * sg η (x i_1 - x i) ^ 3
      refine le_trans ?_ (single_le_sum (fun _ _ => nn _) (mem_erase.2 ⟨ij, mem_univ _⟩))
      --> ⊢ g / 8 * (l / 3) ^ 3 ≤ g / 8 * sg η (x j - x i) ^ 3
      gcongr
      --> ⊢ l / 3 ≤ sg η (x j - x i)
      rw [sg, le_inv_comm₀ (by positivity) (by positivity), sqrt_le_left (by positivity)]
      --> ⊢ ‖x j - x i‖ ^ 2 + η ≤ (l / 3)⁻¹ ^ 2
      have := pow_le_pow_left₀ (by positivity) z.le 2
      --> this : (l * ‖x j - x i‖) ^ 2 ≤ 2 ^ 2
      field_simp; /-> ⊢ (‖x j - x i‖ ^ 2 + η) * l ^ 2 ≤ 3 ^ 2 -/ nlinarith
    linarith [hW x]
  have k4 := mul_le_mul_of_nonneg_left c2 (by positivity : 0 ≤ α / 2 * (1 + t⁻¹) * f x ^ 2)
  --> k4 : α / 2 * (1 + t⁻¹) * ↑f x ^ 2 * ↑(gr χ χ) x ≤ α / 2 * (1 + t⁻¹) * ↑f x ^ 2 * (K * l ^ 2 * (1 - ↑χ x ^ 2))
  have k5 := mul_le_mul_of_nonneg_left c1 (mul_nonneg (by positivity : 0 ≤ α / 2 * (1 + t)) (gr_nonneg f x))
  --> k5 : α / 2 * (1 + t) * ↑(gr f f) x * ↑χ x ^ 2 ≤ α / 2 * (1 + t) * ↑(gr f f) x * 1
  rw [Sm.mul_ap]
  --> ⊢ α / 2 * ↑(gr (χ * f) (χ * f)) x + (pairs R x + W x) * (↑χ x * ↑f x) ^ 2 ≤ …
  linarith [mul_le_mul_of_nonneg_left k1 α0.le, mul_le_mul_of_nonneg_left k2 (sq_nonneg (f x)), mul_le_mul_of_nonneg_left k3 (sq_nonneg (f x))]
end Dip
end

/-! # From a local inequality and the sum rule to the bound -/
noncomputable section
namespace Dip
open Finset Filter Topology Real
open scoped ContDiff
variable {N : ℕ}

/-- The inequality that the Voronoi certificate proves, for the short-range potential `R` at pressure `P`. -/
def Static (α rm e P : ℝ) (R : ℂ → ℝ) : Prop := ∀ (N : ℕ) (out : ℂ → ℝ) (J : Set ℂ) (A : ℝ), 0 ≤ A → volume J ≤ .ofReal A →
  (∀ z, 1 ≤ out z ∨ 0 ≤ out z ∧ Metric.ball z rm ⊆ J) → ∀ f : Sm N, CS f → (∀ x ∈ tsupport f, Function.Injective x) →
  Pos fun x => α / 2 * gr f f x + (pairs R x + (P * (A + π * rm ^ 2 * ∑ i, out (x i)) - N * e)) * f x ^ 2

/-- `F` is integrable, with integral at most `c`. -/
def ILe (F : ℂ → ℝ) (c : ℝ) : Prop := Integrable F ∧ ∫ k, F k ≤ c
namespace ILe
variable {F G : ℂ → ℝ} {c d : ℝ}
theorem add (a : ILe F c) (b : ILe G d) : ILe (fun k => F k + G k) (c + d) := ⟨a.1.add b.1, (integral_add a.1 b.1).trans_le (add_le_add a.2 b.2)⟩
theorem mul (a : ILe F c) (t : ℝ) (h : 0 ≤ t := by positivity) : ILe (fun k => t * F k) (t * c) := ⟨a.1.const_mul t, by rw [integral_const_mul]; gcongr; /-> ⊢ ∫ (a : ℂ), F a ≤ c -/ exact a.2⟩
theorem sum {ι} {s : Finset ι} {F : ι → ℂ → ℝ} {c : ι → ℝ} (a : ∀ i, ILe (F i) (c i)) : ILe (fun k => ∑ i ∈ s, F i k) (∑ i ∈ s, c i) :=
  ⟨integrable_finset_sum _ fun i _ => (a i).1, (integral_finset_sum _ fun i _ => (a i).1).trans_le (sum_le_sum fun i _ => (a i).2)⟩
theorem congr (a : ILe F c) (h : ∀ k, G k = F k) : ILe G c := by rwa [funext h]
end ILe

def Xs (β : ℝ → ℝ) (K : ℕ) (g : ℕ → ℝ) (D : ℝ) (y : ℂ) : ℝ := ∑ n ∈ range K, g (n + 1) / 2 * Xq β n (sg D y) y
/-- Half of an intermediate pair potential: a multiple of `1 / r ^ 3`, plus a smooth part. -/
def Vh (K : ℕ) (g : ℕ → ℝ) (D : ℝ) (y : ℂ) : ℝ := g 0 / 2 * ‖y‖⁻¹ ^ 3 + ∑ n ∈ range K, g (n + 1) / 2 * sg D y ^ (n + 3)
theorem pairs_sum (K : ℕ) (c : ℕ → ℝ) (F : ℕ → ℂ → ℝ) (x : Cfg N) : ∑ n ∈ range K, c n * pairs (F n) x = pairs (fun y => ∑ n ∈ range K, c n * F n y) x := by
  simp only [pairs, mul_sum]; /-> ⊢ ∑ n ∈ range K, ∑ x_1, ∑ i ∈ univ.erase x_1, c n * F n (x i - x x_1) = ∑ x_1, ∑ x_2 ∈ univ.erase x_1, ∑ n ∈ range K, c n * F n (x x_2 - x x_1) -/ exact sum_comm.trans (sum_congr rfl fun _ _ => sum_comm)
theorem finite_bound {β q H : ℝ → ℝ} {R χ : ℂ → ℝ} {W : Cfg N → ℝ} {K : ℕ} {g : ℕ → ℝ} {D α C Cχ M l r b : ℝ} (D0 : 0 < D) (s : ContDiff ℝ ∞ χ) (c : HasCompactSupport χ)
    (w : Wt β) (wq : Wt q) (wH : Wt H) (cone : ∀ k : ℂ, Cone (β ‖k‖) (q ‖k‖) (H ‖k‖)) (b4 : mom β 4 ≤ 1 / 5) (g0 : 0 < g 0) (α0 : 0 < α)
    (α1 : α < 1 - 3 / 2 * mom β 4) (M0 : 0 ≤ M) (hχ : ∀ k y, |dd k (dd k χ) y| ≤ Cχ * ‖k‖ ^ 2) (hW : ∀ x, C ≤ W x)
    (hR : ∀ y ≠ 0, R y ≤ g 0 / 2 * Xp β ‖y‖⁻¹ y - ft H y + Xs β K g D y)
    (st : ∀ f : Sm N, CS f → (∀ x ∈ tsupport f, Function.Injective x) → Pos fun x => α / 2 * gr f f x + (pairs R x + W x) * f x ^ 2)
    (hb : ∀ x, b + 3 + W x + N * (mom β 6 / 8 + (∫ k in (Metric.ball (0 : ℂ) r)ᶜ, q ‖k‖ * ‖k‖ ^ 2) / 2 + mom H 0 + M * l ^ 2 * Cχ * mom β 2 / 2) ≤
      (∫ k in Metric.ball 0 r, H ‖k‖ * m0 k x) + M * (N - ∑ i, χ (l • x i))) :
    ∃ U : Sm N, (∀ x, Function.Injective x → U x ≤ pairs (Vh K g D) x + M * (N - ∑ i, χ (l • x i))) ∧ ∀ f : Sm N, CS f → b * In (f * f) ≤ Qf U f f := by
  have p : ∀ k : ℂ, 0 ≤ β ‖k‖ := fun k => let ⟨_, _, _, _, h, _⟩ := cone k; by simpa using h 1 0
  choose Cq hq using Xq_bdd w p D0
  --> Cq : ℕ → ℝ;  hq : ∀ (n : ℕ) (y : ℂ), |Xq β n (sg D y) y| ≤ Cq n
  obtain ⟨η, ηp, ex⟩ := extend (R := fun y => R y - Xs β K g D y) (W := fun x => W x + pairs (Xs β K g D) x) w p wH b4 g0 α0 α1 one_pos
    (fun x => add_le_add (hW x) (sum_le_sum fun i _ => sum_le_sum fun j _ => sum_le_sum fun n _ => (abs_le.1 (abs_mul_le' (le_refl |g (n + 1) / 2|) (hq n (x j - x i)))).1))
    (fun y h => sub_le_iff_le_add.2 (hR y h)) fun f a i => (st f a i).mono (.of_forall fun x => by simp only [pairs, sum_sub_distrib]; /-> f : Sm N;  a : CS f;  i : ∀ x ∈ tsupport ↑f, Function.Injective x;  x : Cfg N  ⊢ α / 2 * ↑(gr f f) x + (∑ i, ∑ j ∈ univ.erase i, R (x j - x i) + W x) * ↑f x ^ 2 ≤ α / 2 * ↑(gr f f) x + (∑ x_1, ∑ x_2 ∈ univ.erase x_1, R (x x_2 - x x_1) - ∑ x_1, ∑ x_2 ∈ univ.erase x_1, Xs β K g D (x x_2 - x x_1) + (W x + ∑ i, ∑ j ∈ univ.erase i, Xs β K g D (x j - x i))) * ↑f x ^ 2 -/ linarith)
  --> η : ℝ;  ηp : η > 0
  --> ex : ∀ (f : Sm N), CS f → Pos fun x => (1 - 3 / 2 * mom β 4) / 2 * ↑(gr f f) x + (pairs (fun y => g 0 / 2 * Xp β (sg η y) y - ft H y) x + (W x + pairs (Xs β K g D) x) + 1) * ↑f x ^ 2
  have η0 : ∀ n, 0 < if n = 0 then η else D := fun n => by positivity
  refine ⟨Upot N η0 s K g M l (M * N), fun x inj => ?_, ?_⟩
  --> x : Fin N → ℂ;  inj : Function.Injective x
  --> ⊢ ↑(Upot N η0 s K g M l (M * ↑N)) x ≤ pairs (Vh K g D) x + M * (↑N - ∑ i, χ (l • x i))
  · rw [Upot_ap, pairs_sum, sub_add, ← mul_sub, ← neg_sub (N : ℝ), mul_neg, sub_neg_eq_add, add_le_add_iff_right]
    --> ⊢ pairs (fun y => ∑ n ∈ range (K + 1), g n / 2 * sg (if n = 0 then η else D) y ^ (n - 1 + 3)) x ≤ pairs (Vh K g D) x
    refine sum_le_sum fun i _ => sum_le_sum fun j hj => ?_
    --> i : Fin N;  x✝ : i ∈ univ;  j : Fin N;  hj : j ∈ univ.erase i  ⊢ … (x j - x i) ≤ Vh K g D (x j - x i)
    have y0 : 0 < ‖x j - x i‖ := norm_sub_pos_iff.2 (inj.ne (ne_of_mem_erase hj))
    have := sg_pos ηp (x j - x i)
    --> this : 0 < sg η (x j - x i)
    simp only [Vh, sum_range_succ', Nat.add_one_ne_zero, if_true, if_false, Nat.add_sub_cancel, Nat.zero_sub, zero_add]
    --> ⊢ ∑ x_1 ∈ range K, g (x_1 + 1) / 2 * sg D (x j - x i) ^ (x_1 + 3) + g 0 / 2 * sg η (x j - x i) ^ 3 ≤ g 0 / 2 * ‖x j - x i‖⁻¹ ^ 3 + ∑ n ∈ range K, g (n + 1) / 2 * sg D (x j - x i) ^ (n + 3)
    rw [add_comm, add_le_add_iff_right]; gcongr; unfold sg; gcongr; /-> ⊢ ‖x j - x i‖ ≤ √(‖x j - x i‖ ^ 2 + η) -/ exact le_sqrt_of_sq_le (by linarith)
  --> ⊢ ∀ (f : Sm N), CS f → b * In (f * f) ≤ Qf (Upot N η0 s K g M l (M * ↑N)) f f
  have sh : ∀ E E' (f : Sm N), Qf (Upot N η0 s K g M l (E - E')) f f = Qf (Upot N η0 s K g M l E) f f - E' * In (f * f) := fun E E' f => by
    --> E E' : ℝ;  f : Sm N
    --> ⊢ Qf (Upot N η0 s K g M l (E - E')) f f = Qf (Upot N η0 s K g M l E) f f - E' * In (f * f)
    simp only [Qf, Upot, add_mul, In.map_add, In_cst]; ring
  obtain ⟨B, hB⟩ := (Upot_good (N := N) η0 s K g M l (M * N) c).1
  --> B : ℝ;  hB : ∀ (x : Cfg N), |↑(Upot N η0 s K g M l (M * ↑N)) x| ≤ B
  set U := Upot N η0 s K g M l (M * N) with hU
  --> ⊢ ∀ (f : Sm N), CS f → b * In (f * f) ≤ Qf U f f
  have lo : ∀ f, CS f → -B * In (f * f) ≤ Qf U f f := fun f a => by
    --> f : Sm N;  a : CS f  ⊢ -B * In (f * f) ≤ Qf U f f
    have := In_mono (cst (-B) * (f * f)) (cst (1 / 2) * gr f f + U * (f * f)) fun x => by
      --> x : Cfg N  ⊢ ↑(cst (-B) * (f * f)) x ≤ ↑(cst (1 / 2) * gr f f + U * (f * f)) x
      simp only [Sm.add_ap, Sm.mul_ap, Sm.cst_ap]; /-> ⊢ -B * (↑f x * ↑f x) ≤ 1 / 2 * ↑(gr f f) x + ↑U x * (↑f x * ↑f x) -/ nlinarith [gr_nonneg f x, (abs_le.1 (hB x)).1, mul_self_nonneg (f x)]
    --> this : In (cst (-B) * (f * f)) ≤ In (cst (1 / 2) * gr f f + U * (f * f))
    rwa [map_add, In_cst, In_cst] at this
  let S := {e | ∃ f, CS f ∧ In (f * f) = 1 ∧ Qf U f f = e}
  have le : ∀ f, CS f → In (f * f) = 1 → sInf S ≤ Qf U f f := fun f a n => csInf_le ⟨-B, fun e ⟨f, a, n, h⟩ => by simpa [n, h] using lo f a⟩ ⟨f, a, n, rfl⟩
  have sc : ∀ b, (∀ f, CS f → In (f * f) = 1 → b ≤ Qf U f f) → ∀ f, CS f → b * In (f * f) ≤ Qf U f f := fun b le f a => by
    --> hb : ∀ (x : Cfg N), b✝ + 3 + W x + … ≤ …;  le : ∀ (f : Sm N), CS f → In (f * f) = 1 → b ≤ Qf U f f
    --> f : Sm N;  a : CS f
    rcases (In_sq a).eq_or_lt with z | z
    --> z : 0 = In (f * f)
    · simpa [← z] using lo f a
    --> z : 0 < In (f * f)
    obtain ⟨c, hc⟩ : ∃ c, c * c = (In (f * f))⁻¹ := ⟨_, mul_self_sqrt (by positivity)⟩
    have := le (cst c * f) a.right (by rw [mul_mul_mul_comm, ← map_mul, In_cst, hc, inv_mul_cancel₀ z.ne'])
    --> this : b ≤ Qf U (cst c * f) (cst c * f)
    rw [Qf_cst, Qf_comm, Qf_cst, ← mul_assoc, hc, le_inv_mul_iff₀ z] at this; /-> this : In (f * f) * b ≤ Qf U f f -/ linarith
  refine sc _ fun f0 a0 n0 => le_trans ?_ (le f0 a0 n0)
  --> f0 : Sm N;  a0 : CS f0;  n0 : In (f0 * f0) = 1  ⊢ b ≤ sInf S
  obtain ⟨⟨B', hB'⟩, uc⟩ := Upot_good (N := N) η0 s K g M l (M * N - sInf S) c
  --> uc : UniformContinuous ↑(Upot N η0 s K g M l (M * ↑N - sInf S));  B' : ℝ
  --> hB' : ∀ (x : Cfg N), |↑(Upot N η0 s K g M l (M * ↑N - sInf S)) x| ≤ B'
  obtain ⟨C', hC'⟩ := Upot_bound (N := N) η0 s K g M l (M * N - sInf S) c
  --> C' : ℝ;  hC' : ∀ (k : ℂ) (x : Cfg N), |Hs (Upot N η0 s K g M l (M * ↑N - sInf S)) k x| ≤ C' * ‖k‖ ^ 2
  have mA : MeasurableSet (Metric.ball (0 : ℂ) r)ᶜ := measurableSet_ball.compl
  have ind : ∀ {F G : ℂ → ℝ}, Integrable (fun k => F k * G k) → ILe (fun k => (Metric.ball (0 : ℂ) r)ᶜ.indicator F k * G k) (∫ k in (Metric.ball (0 : ℂ) r)ᶜ, F k * G k) := fun h =>
    ILe.congr ⟨h.indicator mA, (integral_indicator mA).le⟩ fun k => (Set.indicator_mul_left ..).symm
  obtain ⟨f, a, n, e, P⟩ := sum_rule hB' uc (fun f a => by rw [sh]; /-> f : Sm N;  a : CS f  ⊢ 0 ≤ Qf (Upot N η0 s K g M l (M * ↑N)) f f - sInf S * In (f * f) -/ exact sub_nonneg.2 (sc _ le f a))
    (fun δ h => by
      --> δ : ℝ;  h : δ > 0  ⊢ ∃ f, CS f ∧ In (f * f) = 1 ∧ Qf (Upot N η0 s K g M l (M * ↑N - sInf S)) f f ≤ δ
      obtain ⟨_, ⟨f, a, n, rfl⟩, k⟩ := Real.lt_sInf_add_pos (s := S) ⟨_, f0, a0, n0, rfl⟩ h
      --> f : Sm N;  a : CS f;  n : In (f * f) = 1;  k : Qf U f f < sInf S + δ
      exact ⟨f, a, n, by rw [sh, n]; linarith⟩) hC' (Hs_cont _) (β := fun k => β ‖k‖)
    (q := (Metric.ball (0 : ℂ) r)ᶜ.indicator fun k => q ‖k‖) (H := (Metric.ball (0 : ℂ) r)ᶜ.indicator fun k => H ‖k‖) (fun k => by
      --> k : ℂ
      --> ⊢ Cone (β ‖k‖) ((Metric.ball 0 r)ᶜ.indicator (fun k => q ‖k‖) k) ((Metric.ball 0 r)ᶜ.indicator (fun k => H ‖k‖) k)
      unfold Set.indicator; split_ifs
      --> h✝ : k ∈ (Metric.ball 0 r)ᶜ  ⊢ Cone (β ‖k‖) ((fun k => q ‖k‖) k) ((fun k => H ‖k‖) k)
      exacts [cone k, ⟨0, 0, 0, by simp, fun x y => by simpa using mul_nonneg (p k) (sq_nonneg x), by simp⟩]) w (ind (wq 2)).1 (wH.zero.indicator mA) one_pos
  --> f : Sm N;  a : CS f;  n : In (f * f) = 1;  e : Qf (Upot N η0 s K g M l (M * ↑N - sInf S)) f f < 1
  --> P : Pos fun x => (∫ (k : ℂ), Zd (Upot N η0 s K g M l (M * ↑N - sInf S)) f (β ‖k‖) ((Metric.ball 0 r)ᶜ.indicator (fun k => q ‖k‖) k) ((Metric.ball 0 r)ᶜ.indicator (fun k => H ‖k‖) k) k x) + 1 * ↑f x ^ 2
  rw [sh, n] at e
  --> e : Qf (Upot N η0 s K g M l (M * ↑N)) f f - sInf S * 1 < 1
  have P2 := Pos.of (f := cst (sInf S + 1) * (f * f) - (cst (1 / 2) * gr f f + U * (f * f))) (by cs) (by rw [map_sub, In.map_add, In_cst, In_cst, n]; unfold Qf at e; /-> e : 1 / 2 * In (gr f f) + In (Upot N η0 s K g M l (M * ↑N) * (f * f)) - sInf S * 1 < 1  ⊢ 0 ≤ (sInf S + 1) * 1 - (1 / 2 * In (gr f f) + In (U * (f * f))) -/ linarith)
  --> P2 : Pos ↑(cst (sInf S + 1) * (f * f) - (cst (1 / 2) * gr f f + U * (f * f)))
  suffices Pos (Sm.fn (cst (sInf S - b) * (f * f))) by have := Pos.to (f := cst (sInf S - b) * (f * f)) a.left.right this; rw [In_cst, n] at this; /-> this✝ : Pos ↑(cst (sInf S - b) * (f * f));  this : 0 ≤ (sInf S - b) * 1 -/ linarith
  refine ((P.add (ex f a)).add P2).mono (.of_forall fun x => ?_)
  --> x : Cfg N  ⊢ (long)
  have i1 : ILe (fun k => β ‖k‖ * ‖k‖ ^ 2 * ∑ i, Dv (Pi.single i k) f x ^ 2) (gr f f x / 2 * mom β 4) := by
    simp only [mul_sum, gr, Sm.sum_ap, sum_div, sum_mul]
    --> ⊢ ILe (fun k => ∑ i, β ‖k‖ * ‖k‖ ^ 2 * ↑((Dv (Pi.single i k)) f) x ^ 2) (∑ i, ↑((Dv (Pi.single i 1)) f * (Dv (Pi.single i 1)) f + (Dv (Pi.single i Complex.I)) f * (Dv (Pi.single i Complex.I)) f) x / 2 * mom β 4)
    refine .sum fun i => ILe.congr ⟨(w.pow 2).dot2 ⟨Dv (Pi.single i 1) f x, Dv (Pi.single i Complex.I) f x⟩, le_of_eq ?_⟩ fun k => by rw [Dv_single]; /-> i : Fin N;  k : ℂ  ⊢ β ‖k‖ * ‖k‖ ^ 2 * (k.re * ↑((Dv (Pi.single i 1)) f) x + k.im * ↑((Dv (Pi.single i Complex.I)) f) x) ^ 2 = β ‖k‖ * ‖k‖ ^ 2 * dot k { re := ↑((Dv (Pi.single i 1)) f) x, im := ↑((Dv (Pi.single i Complex.I)) f) x } ^ 2 -/ rfl
    --> i : Fin N
    --> ⊢ ∫ (k : ℂ), β ‖k‖ * ‖k‖ ^ 2 * dot k { re := ↑((Dv (Pi.single i 1)) f) x, im := ↑((Dv (Pi.single i Complex.I)) f) x } ^ 2 = …
    rw [(w.pow 2).iso, Complex.sq_norm]; simp only [mom, mul_assoc, ← pow_add]; /-> ⊢ Complex.normSq … / 2 * ∫ (k : ℂ), β ‖k‖ * ‖k‖ ^ (2 + 2) = … * ∫ (k : ℂ), β ‖k‖ * ‖k‖ ^ 4 -/ rfl
  have i2 : ILe (fun k => β ‖k‖ * Hs (Upot N η0 s K g M l (M * N - sInf S)) k x)
      (∑ n ∈ range (K + 1), g n * pairs (fun y => sg (if n = 0 then η else D) y ^ (n - 1 + 3) - Xq β (n - 1) (sg (if n = 0 then η else D) y) y) x + ∑ i : Fin N, M * l ^ 2 * Cχ * mom β 2) := by
    simp only [Upot_hs, pairs, mul_add (β _), mul_sum]
    refine .add (.sum fun n => .sum fun i => .sum fun j => ?_) (.sum fun i => ?_)
    --> n : ℕ;  i j : Fin N
    --> ⊢ ILe (fun k => β ‖k‖ * (g n * ((1 - cos (dot k (x j - x i))) * dd k (dd k fun y => …) (x j - x i)))) (g n * (sg (if n = 0 then η else D) (x j - x i) ^ (n - 1 + 3) - Xq β (n - 1) (sg (if n = 0 then η else D) (x j - x i)) (x j - x i)))
    · have d := sg_dd (η0 n) (n - 1)
      --> d : ∀ (k y : ℂ), dd k (dd k fun y => sg (if n = 0 then η else D) y ^ (n - 1 + 3)) y = (↑(n - 1) + 3) * (↑(n - 1) + 5) * sg (if n = 0 then η else D) y ^ (n - 1 + 7) * dot k y ^ 2 - (↑(n - 1) + 3) * sg (if n = 0 then η else D) y ^ (n - 1 + 5) * ‖k‖ ^ 2
      generalize x j - x i = y; generalize (if n = 0 then η else D) = t at d ⊢; generalize n - 1 = m at d ⊢
      --> y : ℂ;  t : ℝ;  m : ℕ
      --> d : ∀ (k y : ℂ), dd k (dd k fun y => sg t y ^ (m + 3)) y = (↑m + 3) * (↑m + 5) * sg t y ^ (m + 7) * dot k y ^ 2 - (↑m + 3) * sg t y ^ (m + 5) * ‖k‖ ^ 2
      --> ⊢ ILe (fun k => β ‖k‖ * (g n * ((1 - cos (dot k y)) * dd k (dd k fun y => sg t y ^ (m + 3)) y))) (g n * (sg t y ^ (m + 3) - Xq β m (sg t y) y))
      have u := (int_vers (w.dot2 y) y).const_mul (g n * (m + 3) * (m + 5) * sg t y ^ (m + 7)); have v := (int_vers (w 2) y).const_mul (g n * (m + 3) * sg t y ^ (m + 5))
      --> u : Integrable (fun x => g n * (↑m + 3) * (↑m + 5) * sg t y ^ (m + 7) * (β ‖x‖ * dot x y ^ 2 * (1 - cos (dot x y)))) volume
      --> v : Integrable (fun x => g n * (↑m + 3) * sg t y ^ (m + 5) * (β ‖x‖ * ‖x‖ ^ 2 * (1 - cos (dot x y)))) volume
      refine ILe.congr ⟨u.sub' v, ?_⟩ fun k => by rw [d]; /-> k : ℂ  ⊢ β ‖k‖ * (g n * ((1 - cos (dot k y)) * ((↑m + 3) * (↑m + 5) * sg t y ^ (m + 7) * dot k y ^ 2 - (↑m + 3) * sg t y ^ (m + 5) * ‖k‖ ^ 2))) = g n * (↑m + 3) * (↑m + 5) * sg t y ^ (m + 7) * (β ‖k‖ * dot k y ^ 2 * (1 - cos (dot k y))) - g n * (↑m + 3) * sg t y ^ (m + 5) * (β ‖k‖ * ‖k‖ ^ 2 * (1 - cos (dot k y))) -/ ring
      --> ⊢ ∫ (k : ℂ), g n * (↑m + 3) * (↑m + 5) * sg t y ^ (m + 7) * (β ‖k‖ * dot k y ^ 2 * (1 - cos (dot k y))) - g n * (↑m + 3) * sg t y ^ (m + 5) * (β ‖k‖ * ‖k‖ ^ 2 * (1 - cos (dot k y))) ≤ g n * …
      rw [integral_sub u v, integral_const_mul, integral_const_mul, Xq, J2, I0]; /-> ⊢ (… * ∫ (a : ℂ), β ‖a‖ * dot a y ^ 2 * (1 - cos (dot a y))) - g n * (↑m + 3) * sg t y ^ (m + 5) * ∫ (a : ℂ), β ‖a‖ * ‖a‖ ^ 2 * (1 - cos (dot a y)) ≤ g n * (sg t y ^ (m + 3) - ((sg t y ^ (m + 3) - (↑m + 3) * (↑m + 5) * sg t y ^ (m + 7) * ∫ (k : ℂ), β ‖k‖ * dot k y ^ 2 * (1 - cos (dot k y))) + (↑m + 3) * sg t y ^ (m + 5) * ∫ (k : ℂ), β ‖k‖ * ‖k‖ ^ 2 * (1 - cos (dot k y)))) -/ linarith
    --> i : Fin N  ⊢ ILe (fun k => β ‖k‖ * (-M * l ^ 2 * dd k (dd k χ) (l • x i))) (M * l ^ 2 * Cχ * mom β 2)
    · have s1 : ContDiff ℝ ∞ (fderiv ℝ χ) := s.fderiv_right (by simp)
      have u := (w.int _ 2 (fun k => hχ k (l • x i)) (by
        --> ⊢ Continuous fun k => dd k (dd k χ) (l • x i)
        unfold dd; simp only [fderiv_clm_apply (s1.differentiable (by simp) _) (differentiableAt_const _), fderiv_fun_const]; fun_prop)).const_mul (-M * l ^ 2)
      --> u : Integrable (fun x_1 => -M * l ^ 2 * (β ‖x_1‖ * dd x_1 (dd x_1 χ) (l • x i))) volume
      refine ILe.congr ⟨u, ?_⟩ fun k => by ring
      --> ⊢ ∫ (k : ℂ), -M * l ^ 2 * (β ‖k‖ * dd k (dd k χ) (l • x i)) ≤ M * l ^ 2 * Cχ * mom β 2
      rw [mom, ← integral_const_mul]
      --> ⊢ ∫ (k : ℂ), -M * l ^ 2 * (β ‖k‖ * dd k (dd k χ) (l • x i)) ≤ ∫ (a : ℂ), M * l ^ 2 * Cχ * (β ‖a‖ * ‖a‖ ^ 2)
      exact integral_mono u ((w 2).const_mul _) fun k => by
        --> k : ℂ  ⊢ -M * l ^ 2 * (β ‖k‖ * dd k (dd k χ) (l • x i)) ≤ M * l ^ 2 * Cχ * (β ‖k‖ * ‖k‖ ^ 2)
        dsimp only; linarith [mul_le_mul_of_nonneg_left (abs_le.1 (hχ k (l • x i))).1 (mul_nonneg (mul_nonneg M0 (sq_nonneg l)) (p k))]
  have i3 : ILe (fun k => H ‖k‖ * m0 k x) (∑ i : Fin N, mom H 0 + pairs (ft H) x) := by
    have : ∀ i, mom H 0 + ∑ j ∈ univ.erase i, ft H (x j - x i) = ∑ j, ft H (x j - x i) := fun i => by simp [ft, mom, dot]
    simp only [pairs, ← sum_add_distrib, this, m0, mul_sum]
    --> ⊢ ILe (fun k => ∑ x_1, ∑ i, H ‖k‖ * cos (dot k (x x_1) - dot k (x i))) (∑ x_1, ∑ j, ft H (x j - x x_1))
    exact .sum fun i => .sum fun j => ILe.congr ⟨int_cos wH.zero _, le_rfl⟩ fun k => by rw [← cos_neg]; congr 2; simp [dot]; /-> i j : Fin N;  k : ℂ  ⊢ k.re * (x j).re + k.im * (x j).im - (k.re * (x i).re + k.im * (x i).im) = k.re * ((x j).re - (x i).re) + k.im * ((x j).im - (x i).im) -/ ring
  have := ((i1.mul (3 / 2)).add (((((ILe.mul (c := mom β 6) ⟨w 6, le_rfl⟩ (N / 8)).add (i2.mul (1 / 2))).add ((ind (wq 2)).mul (N / 2))).add (ind i3.1)).mul (f x ^ 2))).2
  simp only [mul_comm (f x ^ 2)] at this
  refine (add_le_add (add_le_add (add_le_add this le_rfl) le_rfl) le_rfl).trans ?_
  have k := (integral_add_compl (measurableSet_ball (x := 0) (ε := r)) i3.1).trans_le i3.2
  --> k : (∫ (x_1 : ℂ) in Metric.ball 0 r, H ‖x_1‖ * m0 x_1 x) + ∫ (x_1 : ℂ) in (Metric.ball 0 r)ᶜ, H ‖x_1‖ * m0 x_1 x ≤ ∑ i, mom H 0 + pairs (ft H) x
  --> ⊢ (long)
  have k1 := mul_le_mul_of_nonneg_right (add_le_add k (hb x)) (sq_nonneg (f x))
  --> k1 : (((∫ (x_1 : ℂ) in Metric.ball 0 r, H ‖x_1‖ * m0 x_1 x) + ∫ (x_1 : ℂ) in (Metric.ball 0 r)ᶜ, H ‖x_1‖ * m0 x_1 x) + (b + 3 + W x + ↑N * (mom β 6 / 8 + (∫ (k : ℂ) in (Metric.ball 0 r)ᶜ, q ‖k‖ * ‖k‖ ^ 2) / 2 + mom H 0 + M * l ^ 2 * Cχ * mom β 2 / 2))) * ↑f x ^ 2 ≤ (∑ i, mom H 0 + pairs (ft H) x + ((∫ (k : ℂ) in Metric.ball 0 r, H ‖k‖ * m0 k x) + M * (↑N - ∑ i, χ (l • x i)))) * ↑f x ^ 2
  --> ⊢ (long)
  have x0 : ∀ σ y, Xq β 0 σ y = Xp β σ y := fun σ y => by norm_num [Xq, Xp]
  simp only [hU, Sm.add_ap, Sm.mul_ap, Sm.sub_ap, Sm.cst_ap, Upot_ap, pairs_sum]
  simp only [pairs, Xs, sum_range_succ', Nat.add_one_ne_zero, if_true, if_false, Nat.add_sub_cancel, Nat.zero_sub, zero_add, x0, mul_sub (g _), div_mul_eq_mul_div (g _), ← sum_div, sum_add_distrib, sum_sub_distrib, ← mul_sum, sum_const, card_univ, Fintype.card_fin, nsmul_eq_mul] at k1 ⊢
  --> k1 : … ≤ (↑N * mom H 0 + ∑ i, ∑ j ∈ univ.erase i, ft H (x j - x i) + ((∫ (x_1 : ℂ) in Metric.ball 0 r, H ‖x_1‖ * m0 x_1 x) + M * (↑N - ∑ i, χ (l • x i)))) * ↑f x ^ 2
  --> ⊢ (long)
  linarith

def Sq (c r : ℝ) : Set ℂ := {z | |z.re - c| ≤ r ∧ |z.im - c| ≤ r}
theorem Sq_vol (c : ℝ) {r : ℝ} (h : 0 ≤ r) : volume (Sq c r) = .ofReal ((2 * r) ^ 2) := by
  refine (Complex.volume_preserving_equiv_real_prod.measure_preimage_equiv (Metric.closedBall c r ×ˢ Metric.closedBall c r)).trans ?_
  --> ⊢ volume (Metric.closedBall c r ×ˢ Metric.closedBall c r) = ENNReal.ofReal ((2 * r) ^ 2)
  rw [Measure.volume_eq_prod, Measure.prod_prod, Real.volume_closedBall, ← ENNReal.ofReal_mul (by positivity), sq]
def Win (δ : ℝ) (χ : ℂ → ℝ) : Prop := ContDiff ℝ ∞ χ ∧ HasCompactSupport χ ∧ (∀ z, χ z ≤ 1) ∧ (∀ z ∈ Sq (1 / 2) (1 / 2), χ z = 1) ∧
    (∀ z ∉ Sq (1 / 2) (1 / 2 + δ), χ z = 0) ∧ ∫ z, χ z ^ 2 ≤ (2 * (1 / 2 + δ)) ^ 2
theorem window {δ : ℝ} (δ0 : 0 < δ) : ∃ χ, Win δ χ := by
  let B : ContDiffBump (1 / 2 : ℝ) := ⟨1 / 2, 1 / 2 + δ, by norm_num, by linarith⟩
  have sB : ContDiff ℝ ∞ B := B.contDiff
  have z : ∀ z ∉ Sq (1 / 2) (1 / 2 + δ), B z.re * B z.im = 0 := fun z h => mul_eq_zero.2 ((not_and_or.1 h).imp (fun h => B.zero_of_le_dist (le_of_not_ge h)) fun h => B.zero_of_le_dist (le_of_not_ge h))
  have o : ∀ z : ℂ, B z.re * B z.im ≤ 1 := fun z => mul_le_one₀ B.le_one B.nonneg B.le_one
  refine ⟨fun z => B z.re * B z.im, by fun_prop, .intro ((isCompact_closedBall _ _).reProdIm (isCompact_closedBall _ _)) z, o,
    fun z h => by simp only [B.one_of_mem_closedBall h.1, B.one_of_mem_closedBall h.2, mul_one], z, ?_⟩
  --> ⊢ ∫ (z : ℂ), (fun z => ↑B z.re * ↑B z.im) z ^ 2 ≤ (2 * (1 / 2 + δ)) ^ 2
  have v := Sq_vol (1 / 2) (r := 1 / 2 + δ) (by positivity)
  --> v : volume (Sq (1 / 2) (1 / 2 + δ)) = ENNReal.ofReal ((2 * (1 / 2 + δ)) ^ 2)
  rw [← setIntegral_eq_integral_of_forall_compl_eq_zero fun w h => by simp only [z w h]; /-> w : ℂ;  h : w ∉ ?m.310  ⊢ 0 ^ 2 = 0 -/ simp]
  --> ⊢ ∫ (x : ℂ) in ?m.310, (fun z => ↑B z.re * ↑B z.im) x ^ 2 ≤ (2 * (1 / 2 + δ)) ^ 2
  refine (le_abs_self _).trans ((norm_setIntegral_le_of_norm_le_const (E := ℝ) (C := 1) (v.trans_lt ENNReal.ofReal_lt_top) fun z _ => ?_).trans ?_)
  --> z : ℂ;  x✝ : z ∈ Sq (1 / 2) (1 / 2 + δ)  ⊢ ‖(fun z => ↑B z.re * ↑B z.im) z ^ 2‖ ≤ 1
  · exact (abs_sq _).trans_le (pow_le_one₀ (mul_nonneg B.nonneg B.nonneg) (o z))
  --> ⊢ 1 * volume.real (Sq (1 / 2) (1 / 2 + δ)) ≤ (2 * (1 / 2 + δ)) ^ 2
  · rw [Measure.real, v, ENNReal.toReal_ofReal (by positivity), one_mul]

theorem ae_move (l : Fin N) {p : Cfg N → Prop} (m : Measurable p) (h : ∀ x : Cfg N, ∀ᵐ z, p (Function.update x l z)) : ∀ᵐ x, p x := by
  refine ae_mem_of_ae_add_linearMap_mem (LinearMap.single ℝ (fun _ => ℂ) l) volume volume (s := {x | p x}) m.setOf fun x => ?_
  --> x : Fin N → ℂ  ⊢ ∀ᵐ (x_1 : ℂ), x + (LinearMap.single ℝ (fun x => ℂ) l) x_1 ∈ {x | p x}
  filter_upwards [(measurePreserving_add_left volume (x l)).quasiMeasurePreserving.ae (h x)] with z hz
  --> z : ℂ;  hz : p (Function.update x l (x l + z))  ⊢ p (x + (LinearMap.single ℝ (fun x => ℂ) l) z)
  refine (congrArg p (funext fun j => ?_)).mp hz
  --> j : Fin N  ⊢ Function.update x l (x l + z) j = (x + (LinearMap.single ℝ (fun x => ℂ) l) z) j
  by_cases e : j = l <;> simp [e]
theorem ae_sphere (c : ℂ) (r : ℝ) : ∀ᵐ z, ‖z - c‖ ≠ r := by
  simpa only [mem_sphere_iff_norm] using measure_eq_zero_iff_ae_notMem.1 (Measure.addHaar_sphere volume c r)
theorem ae_dist (N : ℕ) (r : ℝ) : ∀ᵐ x : Cfg N, ∀ i j, i ≠ j → ‖x j - x i‖ ≠ r := by
  simp only [eventually_all]
  --> ⊢ ∀ (i i_1 : Fin N), i ≠ i_1 → ∀ᵐ (x : Cfg N), ‖x i_1 - x i‖ ≠ r
  exact fun i j h => ae_move j (by fun_prop) fun x => by simpa [h] using ae_sphere (x i) r
theorem ae_inj (N : ℕ) : ∀ᵐ x : Cfg N, Function.Injective x := (ae_dist N 0).mono fun x h i j e => by_contra fun k => h i j k (by simp [e])

theorem transfer {ψ : (Fin N → Space) → ℝ} (h : IsState N ψ) : ∃ f : Sm N, CS f ∧ In (f * f) = 1 ∧
    ∀ U : Sm N, (∀ x : Cfg N, Function.Injective x → ψ (fun i => Complex.orthonormalBasisOneI.repr (x i)) ≠ 0 →
      U x ≤ pairs (fun y => pair ‖y‖ / 2) x) → Qf U f f ≤ energy potential ψ := by
  obtain ⟨s, c, -, n, I⟩ := h
  --> s : ContDiff ℝ ∞ ψ;  c : HasCompactSupport ψ;  n : ∫ (x : Fin N → Space), ψ x ^ 2 = 1
  --> I : Integrable (fun x => potential x * ψ x ^ 2) volume
  let e := Complex.orthonormalBasisOneI.repr
  let L : Cfg N ≃L[ℝ] (Fin N → Space) := ContinuousLinearEquiv.piCongrRight fun _ => e.toContinuousLinearEquiv
  have mp : MeasurePreserving L := volume_preserving_pi fun _ => e.measurePreserving
  have me : MeasurableEmbedding L := L.toHomeomorph.measurableEmbedding
  let f : Sm N := Sm.mk (ψ ∘ L) (s.comp L.contDiff)
  have a : CS f := c.comp_homeomorph L.toHomeomorph
  refine ⟨f, a, by rw [In_eq a.left, ← n, ← mp.integral_comp me]; simp [f, sq], fun U hU => add_le_add (le_of_eq ?_) ?_⟩
  --> U : Sm N
  --> hU : ∀ (x : Cfg N), Function.Injective x → (ψ fun i => Complex.orthonormalBasisOneI.repr (x i)) ≠ 0 → ↑U x ≤ pairs (fun y => pair ‖y‖ / 2) x
  --> ⊢ 1 / 2 * In (gr f f) = kinetic ψ
  · rw [kinetic, In_eq a.gr, ← mp.integral_comp me]
    --> ⊢ 1 / 2 * ∫ (x : Cfg N), ↑(gr f f) x = 1 / 2 * ∫ (x : Cfg N), ∑ i, ∑ k, (fderiv ℝ ψ (L x)) (Pi.single i (EuclideanSpace.single k 1)) ^ 2 ∂volume
    have d : ∀ i z k x, e z = EuclideanSpace.single k 1 → Dv (Pi.single i z) f x = fderiv ℝ ψ (L x) (Pi.single i (EuclideanSpace.single k 1)) := fun i z k x h => by
      --> i : Fin N;  z : ℂ;  k : Fin 2;  x : Cfg N;  h : e z = EuclideanSpace.single k 1
      --> ⊢ ↑((Dv (Pi.single i z)) f) x = (fderiv ℝ ψ (L x)) (Pi.single i (EuclideanSpace.single k 1))
      rw [Dv_ap, Sm.mk_ap, L.comp_right_fderiv, ← h]; refine congrArg (fderiv ℝ ψ (L x)) (funext fun j => ?_)
      --> j : Fin N  ⊢ ↑↑L (Pi.single i z) j = Pi.single i (e z) j
      exact Pi.apply_single (fun _ => e) (fun _ => map_zero e) i z j
    congr 2; ext x
    --> x : Cfg N  ⊢ ↑(gr f f) x = ∑ i, ∑ k, (fderiv ℝ ψ (L x)) (Pi.single i (EuclideanSpace.single k 1)) ^ 2
    simp only [gr, Sm.sum_ap, Sm.add_ap, Sm.mul_ap, Fin.sum_univ_two, sq, d _ 1 0 _ (by ext k; fin_cases k <;> simp [e]), d _ Complex.I 1 _ (by ext k; /-> k : Fin 2  ⊢ (e Complex.I).ofLp k = (EuclideanSpace.single 1 1).ofLp k -/ fin_cases k <;> simp [e])]
  --> U : Sm N
  --> hU : ∀ (x : Cfg N), Function.Injective x → (ψ fun i => Complex.orthonormalBasisOneI.repr (x i)) ≠ 0 → ↑U x ≤ pairs (fun y => pair ‖y‖ / 2) x
  --> ⊢ In (U * (f * f)) ≤ ∫ (x : Fin N → Space), potential x * ψ x ^ 2
  rw [In_eq a.left.right, ← mp.integral_comp me]
  --> ⊢ ∫ (x : Cfg N), ↑(U * (f * f)) x ≤ ∫ (x : Cfg N), potential (L x) * ψ (L x) ^ 2 ∂volume
  refine integral_mono_ae a.left.right.int ((mp.integrable_comp_emb me).2 I) ?_
  --> ⊢ ↑(U * (f * f)) ≤ᵐ[volume] fun x => potential (L x) * ψ (L x) ^ 2
  filter_upwards [ae_inj N] with x hx
  --> x : Cfg N;  hx : Function.Injective x  ⊢ ↑(U * (f * f)) x ≤ potential (L x) * ψ (L x) ^ 2
  show U x * (ψ (L x) * ψ (L x)) ≤ potential (L x) * ψ (L x) ^ 2
  by_cases z : ψ (L x) = 0
  --> z : ψ (L x) = 0
  · simp [z]
  --> z : ¬ψ (L x) = 0
  rw [← sq]; gcongr
  --> ⊢ ↑U x ≤ potential (L x)
  refine (hU x hx z).trans_eq ?_
  --> ⊢ pairs (fun y => pair ‖y‖ / 2) x = potential (L x)
  have k : ∀ i j, ‖L x i - L x j‖ = ‖x i - x j‖ := fun i j => by rw [← e.norm_map, map_sub]; /-> i j : Fin N  ⊢ ‖L x i - L x j‖ = ‖e (x i) - e (x j)‖ -/ rfl
  have u : ∀ (i : Fin N) (F : Fin N → ℝ), ∑ j ∈ univ.erase i, F j = ∑ j ∈ Iio i, F j + ∑ j ∈ Ioi i, F j := fun i F => by
    --> i : Fin N;  F : Fin N → ℝ  ⊢ ∑ j ∈ univ.erase i, F j = ∑ j < i, F j + ∑ j > i, F j
    rw [← sum_union (disjoint_Ioi_Iio i).symm]; congr 1; ext j; /-> j : Fin N  ⊢ j ∈ univ.erase i ↔ j ∈ Iio i ∪ Ioi i -/ simp
  simp only [potential, k, pairs, u, sum_add_distrib]
  --> ⊢ ∑ x_1, ∑ j < x_1, pair ‖x j - x x_1‖ / 2 + ∑ x_1, ∑ j > x_1, pair ‖x j - x x_1‖ / 2 = ∑ x_1, ∑ x_2 < x_1, pair ‖x x_1 - x x_2‖
  rw [sum_comm' (s := univ) (t := fun i : Fin N => Ioi i) (t' := univ) (s' := fun i => Iio i) (by simp)]
  --> ⊢ … + ∑ y, ∑ x_1 < y, pair ‖x y - x x_1‖ / 2 = …
  simp only [← sum_add_distrib]
  --> ⊢ ∑ x_1, ∑ x_2 < x_1, (pair ‖x x_2 - x x_1‖ / 2 + pair ‖x x_1 - x x_2‖ / 2) = …
  exact sum_congr rfl fun i _ => sum_congr rfl fun j _ => by rw [norm_sub_rev]; /-> i : Fin N;  x✝¹ : i ∈ univ;  j : Fin N;  x✝ : j ∈ Iio i  ⊢ pair ‖x i - x j‖ / 2 + pair ‖x i - x j‖ / 2 = pair ‖x i - x j‖ -/ ring

/-- Something holds for every energy per particle below `e`, in large boxes with a thin, soft and high enough wall. -/
def Large (e : ℝ) (P : ∀ N, (Cfg N → ℝ) → ℝ → Prop) : Prop := ∀ b < e, ∀ᶠ δ in 𝓝 0, 0 < δ → ∀ χ, Win δ χ → ∃ M ≥ (0 : ℝ), ∀ᶠ n : ℕ in atTop,
  P (n ^ 2) (fun x => M * ((n ^ 2 : ℕ) - ∑ i, χ ((n : ℝ)⁻¹ • x i))) (n ^ 2 * b)
/-- `α T` plus the pair potential `2 R` is at least `e` per particle, in states that avoid collisions. -/
def Low (α : ℝ) (R : ℂ → ℝ) (e : ℝ) : Prop := Large e fun N W b => ∀ f : Sm N, CS f → (∀ x ∈ tsupport f, Function.Injective x) →
  Pos fun x => α / 2 * gr f f x + (pairs R x + (W x - b)) * f x ^ 2
/-- The same for all states, with a smooth potential below `2 R`. -/
def LowQ (R : ℂ → ℝ) (e : ℝ) : Prop := Large e fun N W b => ∃ U : Sm N, (∀ x, Function.Injective x → U x ≤ pairs R x + W x) ∧ ∀ f : Sm N, CS f → b * In (f * f) ≤ Qf U f f
theorem LowQ.low {R : ℂ → ℝ} {e : ℝ} (h : LowQ R e) : Low 1 R e := fun b k => (h b k).mono fun δ h δ0 χ w => (h δ0 χ w).imp fun M h => ⟨h.1, h.2.mono fun n ⟨U, u, v⟩ f a _ =>
  (Pos.of (f := cst (1 / 2) * gr f f + U * (f * f) - cst (n ^ 2 * b) * (f * f)) (by cs) (by rw [map_sub, In.map_add, In_cst, In_cst]; exact sub_nonneg.2 (v f a))).mono
    ((ae_inj _).mono fun x i => by simp only [Sm.add_ap, Sm.mul_ap, Sm.sub_ap, Sm.cst_ap]; /-> ⊢ 1 / 2 * ↑(gr f f) x + ↑U x * (↑f x * ↑f x) - ↑n ^ 2 * b * (↑f x * ↑f x) ≤ 1 / 2 * ↑(gr f f) x + (pairs R x + (M * (↑(n ^ 2) - ∑ i, χ ((↑n)⁻¹ • x i)) - ↑n ^ 2 * b)) * ↑f x ^ 2 -/ linarith [mul_le_mul_of_nonneg_right (u x i) (sq_nonneg (f x))])⟩
theorem Low.scale {R : ℂ → ℝ} {α e c : ℝ} (h : Low α R e) (c0 : 0 < c) : Low (c * α) (fun y => c * R y) (c * e) := fun b k => (h (b / c) ((div_lt_iff₀' c0).2 k)).mono fun δ h δ0 χ w => by
  --> ⊢ ∃ M ≥ 0, ∀ᶠ (n : ℕ) in atTop, (fun N W b => ∀ (f : Sm N), CS f → (∀ x ∈ tsupport ↑f, Function.Injective x) → Pos fun x => c * α / 2 * ↑(gr f f) x + (pairs (fun y => c * R y) x + (W x - b)) * ↑f x ^ 2) (n ^ 2) (fun x => M * (↑(n ^ 2) - ∑ i, χ ((↑n)⁻¹ • x i))) (↑n ^ 2 * b)
  obtain ⟨M, M0, h⟩ := h δ0 χ w
  --> M : ℝ;  M0 : M ≥ 0
  --> h : ∀ᶠ (n : ℕ) in atTop, (fun N W b => ∀ (f : Sm N), CS f → (∀ x ∈ tsupport ↑f, Function.Injective x) → Pos fun x => α / 2 * ↑(gr f f) x + (pairs R x + (W x - b)) * ↑f x ^ 2) (n ^ 2) (fun x => M * (↑(n ^ 2) - ∑ i, χ ((↑n)⁻¹ • x i))) (↑n ^ 2 * (b / c))
  refine ⟨c * M, by positivity, h.mono fun n h f a i => ?_⟩
  --> n : ℕ
  --> h : (fun N W b => ∀ (f : Sm N), CS f → (∀ x ∈ tsupport ↑f, Function.Injective x) → Pos fun x => α / 2 * ↑(gr f f) x + (pairs R x + (W x - b)) * ↑f x ^ 2) (n ^ 2) (fun x => M * (↑(n ^ 2) - ∑ i, χ ((↑n)⁻¹ • x i))) (↑n ^ 2 * (b / c))
  --> f : Sm (n ^ 2);  a : CS f;  i : ∀ x ∈ tsupport ↑f, Function.Injective x
  --> ⊢ Pos fun x => c * α / 2 * ↑(gr f f) x + (pairs (fun y => c * R y) x + ((fun x => c * M * (↑(n ^ 2) - ∑ i, χ ((↑n)⁻¹ • x i))) x - ↑n ^ 2 * b)) * ↑f x ^ 2
  obtain ⟨g, g1, g2, g3⟩ := h f a i
  --> g : Cfg (n ^ 2) → ℝ;  g1 : Integrable g volume;  g2 : 0 ≤ ∫ (x : Cfg (n ^ 2)), g x
  --> g3 : ∀ᵐ (x : Cfg (n ^ 2)), g x ≤ (fun x => α / 2 * ↑(gr f f) x + (pairs R x + ((fun x => M * (↑(n ^ 2) - ∑ i, χ ((↑n)⁻¹ • x i))) x - ↑n ^ 2 * (b / c))) * ↑f x ^ 2) x
  exact ⟨_, g1.const_mul c, by rw [integral_const_mul]; positivity, g3.mono fun x h => (mul_le_mul_of_nonneg_left h c0.le).trans_eq (by simp only [pairs, ← mul_sum]; /-> x : Cfg (n ^ 2);  h : g x ≤ (fun x => α / 2 * ↑(gr f f) x + (pairs R x + (… x - ↑n ^ 2 * (b / c))) * ↑f x ^ 2) x  ⊢ c * (α / 2 * ↑(gr f f) x + (∑ i, ∑ j ∈ univ.erase i, R (x j - x i) + (M * (↑(n ^ 2) - ∑ i, χ ((↑n)⁻¹ • x i)) - ↑n ^ 2 * (b / c))) * ↑f x ^ 2) = c * α / 2 * ↑(gr f f) x + (c * ∑ i, ∑ i_1 ∈ univ.erase i, R (x i_1 - x i) + (… - ↑n ^ 2 * b)) * ↑f x ^ 2 -/ field_simp)⟩
theorem sq_scale {n : ℕ} (np : (0 : ℝ) < n) (t u : ℝ) : |(n : ℝ)⁻¹ * t - 1 / 2| ≤ u ↔ |t - n / 2| ≤ n * u := by
  rw [show (n : ℝ)⁻¹ * t - 1 / 2 = (t - n / 2) / n by field_simp, abs_div, Nat.abs_cast, div_le_iff₀' np]
theorem Static.low {R : ℂ → ℝ} {α rm e P : ℝ} (st : Static α rm e P R) (P0 : 0 ≤ P) : Low α R (e - P) := fun b hb => by
  --> ⊢ ∀ᶠ (δ : ℝ) in 𝓝 0, 0 < δ → ∀ (χ : ℂ → ℝ), Win δ χ → ∃ M ≥ 0, ∀ᶠ (n : ℕ) in atTop, (fun N W b => ∀ (f : Sm N), CS f → (∀ x ∈ tsupport ↑f, Function.Injective x) → Pos fun x => α / 2 * ↑(gr f f) x + (pairs R x + (W x - b)) * ↑f x ^ 2) (n ^ 2) (fun x => M * (↑(n ^ 2) - ∑ i, χ ((↑n)⁻¹ • x i))) (↑n ^ 2 * b)
  have : ∀ᶠ δ in 𝓝 (0 : ℝ), b < e - P * (1 + 4 * δ) ^ 2 := ContinuousAt.eventually_lt (by fun_prop) (by fun_prop) (by linarith)
  refine this.mono fun δ δ2 δ0 χ ⟨s, c, χ1, χ2, χ3, χ4⟩ => ⟨P * (π * rm ^ 2), by positivity, ?_⟩
  --> δ : ℝ;  δ2 : b < e - P * (1 + 4 * δ) ^ 2;  δ0 : 0 < δ;  χ : ℂ → ℝ;  x✝ : Win δ χ;  s : ContDiff ℝ ∞ χ
  --> c : HasCompactSupport χ;  χ1 : ∀ (z : ℂ), χ z ≤ 1;  χ2 : ∀ z ∈ Sq (1 / 2) (1 / 2), χ z = 1
  --> χ3 : ∀ z ∉ Sq (1 / 2) (1 / 2 + δ), χ z = 0;  χ4 : ∫ (z : ℂ), χ z ^ 2 ≤ (2 * (1 / 2 + δ)) ^ 2
  --> ⊢ ∀ᶠ (n : ℕ) in atTop, … (n ^ 2) (fun x => P * (π * rm ^ 2) * (↑(n ^ 2) - ∑ i, χ ((↑n)⁻¹ • x i))) (↑n ^ 2 * b)
  have sm : ∀ᶠ l in 𝓝 (0 : ℝ), rm * l < δ := ContinuousAt.eventually_lt (by fun_prop) (by fun_prop) (by simpa)
  filter_upwards [eventually_gt_atTop 0, tendsto_inv_atTop_nhds_zero_nat.eventually sm] with n n0 n1 f a i
  --> n : ℕ;  n0 : 0 < n;  n1 : rm * (↑n)⁻¹ < δ;  f : Sm (n ^ 2);  a : CS f
  --> i : ∀ x ∈ tsupport ↑f, Function.Injective x
  --> ⊢ Pos fun x => α / 2 * ↑(gr f f) x + (pairs R x + (… - ↑n ^ 2 * b)) * ↑f x ^ 2
  have np : (0 : ℝ) < n := by positivity
  have sc := sq_scale np
  --> sc : ∀ (t u : ℝ), |(↑n)⁻¹ * t - 1 / 2| ≤ u ↔ |t - ↑n / 2| ≤ ↑n * u
  have st' := st (n ^ 2) (fun z => 1 - χ ((n : ℝ)⁻¹ • z)) (Sq (n / 2) (n * (1 / 2 + 2 * δ))) _ (by positivity) (Sq_vol _ (by positivity)).le fun z => by
    --> z : ℂ
    --> ⊢ 1 ≤ 1 - χ ((↑n)⁻¹ • z) ∨ 0 ≤ 1 - χ ((↑n)⁻¹ • z) ∧ Metric.ball z rm ⊆ Sq (↑n / 2) (↑n * (1 / 2 + 2 * δ))
    by_cases h : (n : ℝ)⁻¹ • z ∈ Sq (1 / 2) (1 / 2 + δ)
    swap; /-> h : (↑n)⁻¹ • z ∉ Sq (1 / 2) (1 / 2 + δ) -/ · left; simp only [χ3 _ h]; /-> ⊢ 1 ≤ 1 - 0 -/ simp
    --> h : (↑n)⁻¹ • z ∈ Sq (1 / 2) (1 / 2 + δ)
    refine .inr ⟨sub_nonneg.2 (χ1 _), fun y hy => ?_⟩
    --> y : ℂ;  hy : y ∈ Metric.ball z rm  ⊢ y ∈ Sq (↑n / 2) (↑n * (1 / 2 + 2 * δ))
    rw [mem_ball_iff_norm] at hy; rw [mul_inv_lt_iff₀ np] at n1
    --> n1 : rm < δ * ↑n;  hy : ‖y - z‖ < rm
    obtain ⟨u, v⟩ := h
    --> u : |((↑n)⁻¹ • z).re - 1 / 2| ≤ 1 / 2 + δ;  v : |((↑n)⁻¹ • z).im - 1 / 2| ≤ 1 / 2 + δ
    rw [Complex.smul_re, smul_eq_mul, sc] at u; rw [Complex.smul_im, smul_eq_mul, sc] at v
    --> u : |z.re - ↑n / 2| ≤ ↑n * (1 / 2 + δ);  v : |z.im - ↑n / 2| ≤ ↑n * (1 / 2 + δ)
    have a : |y.re - z.re| ≤ _ := (y - z).abs_re_le_norm; have b : |y.im - z.im| ≤ _ := (y - z).abs_im_le_norm
    --> hb : b✝ < e - P;  this : ∀ᶠ (δ : ℝ) in 𝓝 0, b✝ < e - P * (1 + 4 * δ) ^ 2
    --> δ2 : b✝ < e - P * (1 + 4 * δ) ^ 2;  a : |y.re - z.re| ≤ ‖y - z‖;  b : |y.im - z.im| ≤ ‖y - z‖
    exact ⟨by linarith [abs_sub_le y.re z.re (n / 2)], by linarith [abs_sub_le y.im z.im (n / 2)]⟩
  --> st' : ∀ (f : Sm (n ^ 2)), CS f → (∀ x ∈ tsupport ↑f, Function.Injective x) → Pos fun x => α / 2 * ↑(gr f f) x + (pairs R x + (P * ((2 * (↑n * (1 / 2 + 2 * δ))) ^ 2 + π * rm ^ 2 * ∑ i, (1 - χ ((↑n)⁻¹ • x i))) - ↑(n ^ 2) * e)) * ↑f x ^ 2
  refine (st' f a i).mono (.of_forall fun x => ?_)
  --> x : Cfg (n ^ 2)
  --> ⊢ α / 2 * ↑(gr f f) x + (pairs R x + (P * ((2 * (↑n * (1 / 2 + 2 * δ))) ^ 2 + π * rm ^ 2 * ∑ i, (1 - χ ((↑n)⁻¹ • x i))) - ↑(n ^ 2) * e)) * ↑f x ^ 2 ≤ …
  simp only [sum_sub_distrib, sum_const, card_univ, Fintype.card_fin, nsmul_eq_mul, Nat.cast_pow]
  --> ⊢ α / 2 * ↑(gr f f) x + (pairs R x + (P * ((2 * (↑n * (1 / 2 + 2 * δ))) ^ 2 + π * rm ^ 2 * (↑n ^ 2 * 1 - ∑ x_1, χ ((↑n)⁻¹ • x x_1))) - ↑n ^ 2 * e)) * ↑f x ^ 2 ≤ α / 2 * ↑(gr f f) x + (pairs R x + (P * (π * rm ^ 2) * (↑n ^ 2 - ∑ x_1, χ ((↑n)⁻¹ • x x_1)) - ↑n ^ 2 * b)) * ↑f x ^ 2
  linarith [mul_le_mul_of_nonneg_left δ2.le (sq_nonneg (n * f x))]

/-- One step of the sum rule. -/
theorem Low.step {β q H : ℝ → ℝ} {R : ℂ → ℝ} {K : ℕ} {g : ℕ → ℝ} {D α e : ℝ} (st : Low α R e) (D0 : 0 < D) (w : Wt β) (wq : Wt q) (wH : Wt H) (cH : Continuous H) (H0 : 0 < H 0)
    (cone : ∀ k : ℂ, Cone (β ‖k‖) (q ‖k‖) (H ‖k‖)) (b4 : mom β 4 ≤ 1 / 5) (g0 : 0 < g 0) (α0 : 0 < α) (α1 : α < 1 - 3 / 2 * mom β 4)
    (hR : ∀ y ≠ 0, R y ≤ g 0 / 2 * Xp β ‖y‖⁻¹ y - ft H y + Xs β K g D y) :
    LowQ (Vh K g D) (e + ((2 * π) ^ 2 * H 0 - mom H 0 - mom β 6 / 8 - mom q 2 / 2)) := fun b hb => by
  --> ⊢ ∀ᶠ (δ : ℝ) in 𝓝 0, 0 < δ → ∀ (χ : ℂ → ℝ), Win δ χ → ∃ M ≥ 0, ∀ᶠ (n : ℕ) in atTop, (fun N W b => ∃ U, (∀ (x : Fin N → ℂ), Function.Injective x → ↑U x ≤ pairs (Vh K g D) x + W x) ∧ ∀ (f : Sm N), CS f → b * In (f * f) ≤ Qf U f f) (n ^ 2) (fun x => M * (↑(n ^ 2) - ∑ i, χ ((↑n)⁻¹ • x i))) (↑n ^ 2 * b)
  obtain ⟨δ, δ0, δ1, δ2⟩ : ∃ δ, 0 < δ ∧ δ < H 0 ∧ b + 3 * δ < e - δ + (2 * π) ^ 2 * (H 0 - δ) * (2 - (1 + 2 * δ) ^ 2 - δ) - mom H 0 - mom β 6 / 8 - mom q 2 / 2 :=
    ((gt_mem_nhds H0).and (ContinuousAt.eventually_lt (by fun_prop) (by fun_prop) (by linarith))).exists_gt
  obtain ⟨r, r0, r1, r2⟩ : ∃ r, 0 < r ∧ Metric.ball 0 r ⊆ {k : ℂ | H 0 - δ < H ‖k‖} ∧ -δ < ∫ k in Metric.ball (0 : ℂ) r, q ‖k‖ * ‖k‖ ^ 2 := by
    refine ((eventually_ball_subset (ContinuousAt.eventually_lt (by fun_prop) (by fun_prop) (by simpa))).and
      (((wq 2).tendsto_setIntegral_nhds_zero (s := Metric.ball 0) ?_).eventually (lt_mem_nhds (neg_neg_of_pos δ0)))).exists_gt
    --> ⊢ Tendsto (⇑volume ∘ Metric.ball 0) (𝓝 0) (𝓝 0)
    simpa [Function.comp_def] using ENNReal.Tendsto.mul_const (b := NNReal.pi) (ENNReal.Tendsto.pow (n := 2) (ENNReal.continuous_ofReal.tendsto 0)) (by simp)
  filter_upwards [st (e - δ) (by linarith), gt_mem_nhds δ0] with d st d1 d0 χ win
  --> d : ℝ
  --> st : 0 < d → ∀ (χ : ℂ → ℝ), Win d χ → ∃ M ≥ 0, ∀ᶠ (n : ℕ) in atTop, ∀ (f : Sm (n ^ 2)), CS f → (∀ x ∈ tsupport ↑f, Function.Injective x) → Pos fun x => α / 2 * ↑(gr f f) x + (pairs R x + (M * (↑(n ^ 2) - ∑ i, χ ((↑n)⁻¹ • x i)) - ↑n ^ 2 * (e - δ))) * ↑f x ^ 2
  --> d1 : d < δ;  d0 : 0 < d;  χ : ℂ → ℝ;  win : Win d χ
  --> ⊢ ∃ M ≥ 0, ∀ᶠ (n : ℕ) in atTop, ∃ U, (∀ (x : Fin (n ^ 2) → ℂ), Function.Injective x → ↑U x ≤ pairs (Vh K g D) x + …) ∧ ∀ (f : Sm (n ^ 2)), CS f → ↑n ^ 2 * b * In (f * f) ≤ Qf U f f
  obtain ⟨M', M0, st⟩ := st d0 χ win
  --> M' : ℝ;  M0 : M' ≥ 0
  --> st : ∀ᶠ (n : ℕ) in atTop, ∀ (f : Sm (n ^ 2)), CS f → … → Pos fun x => α / 2 * ↑(gr f f) x + (pairs R x + (M' * (↑(n ^ 2) - ∑ i, χ ((↑n)⁻¹ • x i)) - ↑n ^ 2 * (e - δ))) * ↑f x ^ 2
  obtain ⟨s, c, χ1, χ2, χ3, χ4⟩ := win
  --> s : ContDiff ℝ ∞ χ;  c : HasCompactSupport χ;  χ1 : ∀ (z : ℂ), χ z ≤ 1
  --> χ2 : ∀ z ∈ Sq (1 / 2) (1 / 2), χ z = 1;  χ3 : ∀ z ∉ Sq (1 / 2) (1 / 2 + d), χ z = 0
  --> χ4 : ∫ (z : ℂ), χ z ^ 2 ≤ (2 * (1 / 2 + d)) ^ 2
  replace χ4 : _ ≤ (2 * (1 / 2 + δ)) ^ 2 := χ4.trans (by gcongr)
  --> χ4 : ∫ (z : ℂ), χ z ^ 2 ≤ (2 * (1 / 2 + δ)) ^ 2
  obtain ⟨Cχ, hχ⟩ := dd_bound s c
  --> Cχ : ℝ;  hχ : ∀ (k y : ℂ), |dd k (dd k χ) y| ≤ Cχ * ‖k‖ ^ 2
  have h1 := sub_pos.2 δ1
  --> h1 : 0 < H 0 - δ
  obtain ⟨M, hM⟩ : ∃ M, M = M' + 2 * (2 * π) ^ 2 * (H 0 - δ) := ⟨_, rfl⟩
  have sm : ∀ᶠ l in 𝓝 (0 : ℝ), 3 * l ^ 2 + M * l ^ 2 * Cχ * mom β 2 / 2 < δ := ContinuousAt.eventually_lt (by fun_prop) (by fun_prop) (by simpa)
  refine ⟨M, by rw [hM]; positivity, ?_⟩
  --> ⊢ ∀ᶠ (n : ℕ) in atTop, ∃ U, (∀ (x : Fin (n ^ 2) → ℂ), Function.Injective x → ↑U x ≤ pairs (Vh K g D) x + M * (↑(n ^ 2) - ∑ i, χ ((↑n)⁻¹ • x i))) ∧ ∀ (f : Sm (n ^ 2)), CS f → ↑n ^ 2 * b * In (f * f) ≤ Qf U f f
  filter_upwards [mean_field s c r0 δ0, eventually_gt_atTop 0, tendsto_inv_atTop_nhds_zero_nat.eventually sm, st] with n mf n0 n2 st
  --> n : ℕ
  --> mf : ∀ (x : Cfg (n ^ 2)), (2 * π) ^ 2 * (2 * ∑ i, χ ((↑n)⁻¹ • x i) - ↑n ^ 2 * ((∫ (z : ℂ), χ z ^ 2) + δ)) ≤ ∫ (k : ℂ) in Metric.ball 0 r, m0 k x
  --> n0 : 0 < n;  n2 : 3 * (↑n)⁻¹ ^ 2 + M * (↑n)⁻¹ ^ 2 * Cχ * mom β 2 / 2 < δ
  --> st : ∀ (f : Sm (n ^ 2)), CS f → (∀ x ∈ tsupport ↑f, Function.Injective x) → Pos fun x => α / 2 * ↑(gr f f) x + (pairs R x + (M' * (↑(n ^ 2) - ∑ i, χ ((↑n)⁻¹ • x i)) - ↑n ^ 2 * (e - δ))) * ↑f x ^ 2
  refine finite_bound (r := r) (C := 0 - n ^ 2 * (e - δ)) D0 s c w wq wH cone b4 g0 α0 α1 (by rw [hM]; positivity) hχ
    (fun x => sub_le_sub_right (mul_nonneg M0 (sub_nonneg.2 ((sum_le_sum fun i _ => χ1 _).trans (by simp)))) _) hR st fun x => by
    --> x : Cfg (n ^ 2)
    --> ⊢ ↑n ^ 2 * b + 3 + (M' * (↑(n ^ 2) - ∑ i, χ ((↑n)⁻¹ • x i)) - ↑n ^ 2 * (e - δ)) + ↑(n ^ 2) * (mom β 6 / 8 + (∫ (k : ℂ) in (Metric.ball 0 r)ᶜ, q ‖k‖ * ‖k‖ ^ 2) / 2 + mom H 0 + M * (↑n)⁻¹ ^ 2 * Cχ * mom β 2 / 2) ≤ (∫ (k : ℂ) in Metric.ball 0 r, H ‖k‖ * m0 k x) + …
    have k := setIntegral_mono_on ((m0_int x r).const_mul (H 0 - δ)) (wH.zero.mul_bdd (g := (m0 · x)) (Continuous.aestronglyMeasurable (by unfold m0; fun_prop)) (.of_forall (m0_le · x))).integrableOn
      measurableSet_ball fun k hk => mul_le_mul_of_nonneg_right (le_of_lt (r1 hk)) (by rw [m0_eq]; /-> k : ℂ;  hk : k ∈ Metric.ball 0 r  ⊢ 0 ≤ ‖∑ i, Complex.exp (↑(dot k (x i)) * Complex.I)‖ ^ 2 -/ positivity)
    --> k : ∫ (x_1 : ℂ) in Metric.ball 0 r, (H 0 - δ) * m0 x_1 x ≤ ∫ (x_1 : ℂ) in Metric.ball 0 r, H ‖x_1‖ * m0 x_1 x
    rw [integral_const_mul] at k
    --> k : (H 0 - δ) * ∫ (a : ℂ) in Metric.ball 0 r, m0 a x ≤ ∫ (x_1 : ℂ) in Metric.ball 0 r, H ‖x_1‖ * m0 x_1 x
    have k1 := mul_le_mul_of_nonneg_left (mf x) h1.le
    --> k1 : (H 0 - δ) * ((2 * π) ^ 2 * (2 * ∑ i, χ ((↑n)⁻¹ • x i) - ↑n ^ 2 * ((∫ (z : ℂ), χ z ^ 2) + δ))) ≤ (H 0 - δ) * ∫ (k : ℂ) in Metric.ball 0 r, m0 k x
    have k2 := mul_le_mul_of_nonneg_left χ4 (by positivity : 0 ≤ (H 0 - δ) * (2 * π) ^ 2 * n ^ 2)
    --> k2 : (H 0 - δ) * (2 * π) ^ 2 * ↑n ^ 2 * ∫ (z : ℂ), χ z ^ 2 ≤ (H 0 - δ) * (2 * π) ^ 2 * ↑n ^ 2 * (2 * (1 / 2 + δ)) ^ 2
    have k3 := fun {a b : ℝ} (h : a < b) => mul_le_mul_of_nonneg_left h.le (sq_nonneg (n : ℝ))
    --> k3 : ∀ {a b : ℝ}, a < b → ↑n ^ 2 * a ≤ ↑n ^ 2 * b
    have k4 : (n : ℝ) ^ 2 * (n : ℝ)⁻¹ ^ 2 = 1 := by field_simp
    rw [setIntegral_compl measurableSet_ball (wq 2), ← mom]
    --> ⊢ … + ↑(n ^ 2) * (mom β 6 / 8 + (mom q 2 - ∫ (x : ℂ) in Metric.ball 0 r, q ‖x‖ * ‖x‖ ^ 2 ∂volume) / 2 + mom H 0 + M * (↑n)⁻¹ ^ 2 * Cχ * mom β 2 / 2) ≤ …
    simp only [sum_sub_distrib, sum_const, card_univ, Fintype.card_fin, nsmul_eq_mul, Nat.cast_pow]
    --> ⊢ ↑n ^ 2 * b + 3 + (M' * (↑n ^ 2 - ∑ i, χ ((↑n)⁻¹ • x i)) - ↑n ^ 2 * (e - δ)) + ↑n ^ 2 * … ≤ … + M * (↑n ^ 2 - ∑ i, χ ((↑n)⁻¹ • x i))
    subst hM; /-> sm : ∀ᶠ (l : ℝ) in 𝓝 0, 3 * l ^ 2 + (M' + 2 * (2 * π) ^ 2 * (H 0 - δ)) * l ^ 2 * Cχ * mom β 2 / 2 < δ;  n2 : 3 * (↑n)⁻¹ ^ 2 + (M' + 2 * (2 * π) ^ 2 * (H 0 - δ)) * (↑n)⁻¹ ^ 2 * Cχ * mom β 2 / 2 < δ  ⊢ … + ↑n ^ 2 * (… + (M' + 2 * (2 * π) ^ 2 * (H 0 - δ)) * (↑n)⁻¹ ^ 2 * Cχ * mom β 2 / 2) ≤ … + (M' + 2 * (2 * π) ^ 2 * (H 0 - δ)) * (↑n ^ 2 - ∑ i, χ ((↑n)⁻¹ • x i)) -/ linarith [k3 n2, k3 r2, k3 δ2, k3 δ0]

theorem LowQ.claim {e b : ℝ} (h : LowQ (fun y => pair ‖y‖ / 2) e) (hb : b < e) : Claim b := by
  obtain ⟨δ, δ0, h⟩ := (h b hb).exists_gt
  --> δ : ℝ;  δ0 : 0 < δ
  --> h : 0 < δ → ∀ (χ : ℂ → ℝ), Win δ χ → ∃ M ≥ 0, ∀ᶠ (n : ℕ) in atTop, (fun N W b => ∃ U, (∀ (x : Fin N → ℂ), Function.Injective x → ↑U x ≤ pairs (fun y => pair ‖y‖ / 2) x + W x) ∧ ∀ (f : Sm N), CS f → b * In (f * f) ≤ Qf U f f) (n ^ 2) (fun x => M * (↑(n ^ 2) - ∑ i, χ ((↑n)⁻¹ • x i))) (↑n ^ 2 * b)
  obtain ⟨χ, w⟩ := window δ0; obtain ⟨M, -, h⟩ := h δ0 χ w; have χ2 := w.2.2.2.1
  --> χ : ℂ → ℝ;  w : Win δ χ;  M : ℝ
  --> h : ∀ᶠ (n : ℕ) in atTop, (fun N W b => ∃ U, (∀ (x : Fin N → ℂ), Function.Injective x → ↑U x ≤ pairs (fun y => pair ‖y‖ / 2) x + W x) ∧ ∀ (f : Sm N), CS f → b * In (f * f) ≤ Qf U f f) (n ^ 2) (fun x => M * (↑(n ^ 2) - ∑ i, χ ((↑n)⁻¹ • x i))) (↑n ^ 2 * b)
  --> χ2 : ∀ z ∈ Sq (1 / 2) (1 / 2), χ z = 1
  filter_upwards [h, eventually_gt_atTop 0] with n ⟨U, u, v⟩ n0 ψ hψ sup
  --> n : ℕ;  U : Sm (n ^ 2)
  --> u : ∀ (x : Fin (n ^ 2) → ℂ), Function.Injective x → ↑U x ≤ pairs (fun y => pair ‖y‖ / 2) x + M * (↑(n ^ 2) - ∑ i, χ ((↑n)⁻¹ • x i))
  --> v : ∀ (f : Sm (n ^ 2)), CS f → ↑n ^ 2 * b * In (f * f) ≤ Qf U f f;  n0 : 0 < n
  --> ψ : (Fin (n ^ 2) → Space) → ℝ;  hψ : IsState (n ^ 2) ψ
  --> sup : Function.support ψ ⊆ _root_.box (n ^ 2) !₂[↑n, ↑n]  ⊢ ↑n ^ 2 * b ≤ energy potential ψ
  have sc := sq_scale (n := n) (by positivity)
  --> sc : ∀ (t u : ℝ), |(↑n)⁻¹ * t - 1 / 2| ≤ u ↔ |t - ↑n / 2| ≤ ↑n * u
  obtain ⟨f, a, one, tr⟩ := transfer hψ
  --> f : Sm (n ^ 2);  a : CS f;  one : In (f * f) = 1
  --> tr : ∀ (U : Sm (n ^ 2)), (∀ (x : Cfg (n ^ 2)), Function.Injective x → (ψ fun i => Complex.orthonormalBasisOneI.repr (x i)) ≠ 0 → ↑U x ≤ pairs (fun y => pair ‖y‖ / 2) x) → Qf U f f ≤ energy potential ψ
  refine le_trans (by simpa [one] using v f a) (tr U fun x inj h => (u x inj).trans ?_)
  --> x : Cfg (n ^ 2);  inj : Function.Injective x
  --> h : (ψ fun i => Complex.orthonormalBasisOneI.repr (x i)) ≠ 0
  --> ⊢ pairs (fun y => pair ‖y‖ / 2) x + M * (↑(n ^ 2) - ∑ i, χ ((↑n)⁻¹ • x i)) ≤ pairs (fun y => pair ‖y‖ / 2) x
  have : ∀ i, χ ((n : ℝ)⁻¹ • x i) = 1 := fun i => χ2 _ (by
    --> i : Fin (n ^ 2)  ⊢ (↑n)⁻¹ • x i ∈ Sq (1 / 2) (1 / 2)
    have u := sup h i 0; have v := sup h i 1
    --> u : (Complex.orthonormalBasisOneI.repr (x i)).ofLp 0 ∈ Set.Icc 0 (!₂[↑n, ↑n].ofLp 0)
    --> v : (Complex.orthonormalBasisOneI.repr (x i)).ofLp 1 ∈ Set.Icc 0 (!₂[↑n, ↑n].ofLp 1)
    simp at u v
    --> u : 0 ≤ (x i).re ∧ (x i).re ≤ ↑n;  v : 0 ≤ (x i).im ∧ (x i).im ≤ ↑n
    constructor
    --> ⊢ |((↑n)⁻¹ • x i).re - 1 / 2| ≤ 1 / 2
    · rw [Complex.smul_re, smul_eq_mul, sc, abs_le]; /-> ⊢ -(↑n * (1 / 2)) ≤ (x i).re - ↑n / 2 ∧ (x i).re - ↑n / 2 ≤ ↑n * (1 / 2) -/ constructor <;> linarith
    --> ⊢ |((↑n)⁻¹ • x i).im - 1 / 2| ≤ 1 / 2
    · rw [Complex.smul_im, smul_eq_mul, sc, abs_le]; /-> ⊢ -(↑n * (1 / 2)) ≤ (x i).im - ↑n / 2 ∧ (x i).im - ↑n / 2 ≤ ↑n * (1 / 2) -/ constructor <;> linarith)
  simp only [this]; /-> ⊢ pairs (fun y => pair ‖y‖ / 2) x + M * (↑(n ^ 2) - ∑ x, 1) ≤ pairs (fun y => pair ‖y‖ / 2) x -/ simp
end Dip
end

/-! # Voronoi edges, and the Delaunay triangles at their ends -/
noncomputable section
namespace Dip
open Finset Filter Topology Real Classical
open scoped ComplexConjugate
variable {N : ℕ}

def cross (y z : ℂ) : ℝ := y.re * z.im - y.im * z.re
/-- The point `t` on the bisector of `0` and `y` is at least as far from `z` as from them if `t * cB y z ≤ cA y z`. -/
def cA (y z : ℂ) : ℝ := dot z (z - y)
def cB (y z : ℂ) : ℝ := 2 * cross y z / ‖y‖
def tk (y z : ℂ) : ℝ := cA y z / cB y z
def ctr (y : ℂ) (t : ℝ) : ℂ := y * ⟨1 / 2, t / ‖y‖⟩
def rad (y : ℂ) (t : ℝ) : ℝ := (‖y‖ / 2) ^ 2 + t ^ 2
def tmax (rm : ℝ) (y : ℂ) : ℝ := √(rm ^ 2 - (‖y‖ / 2) ^ 2)
theorem nsq (y : ℂ) : ‖y‖ ^ 2 = y.re ^ 2 + y.im ^ 2 := by rw [Complex.sq_norm, Complex.normSq_apply]; ring
theorem ctr_norm {y : ℂ} (h : y ≠ 0) (t : ℝ) : ‖ctr y t‖ ^ 2 = rad y t := by
  rw [ctr, norm_mul, mul_pow, nsq ⟨1 / 2, _⟩, rad]; /-> ⊢ ‖y‖ ^ 2 * ({ re := 1 / 2, im := t / ‖y‖ }.re ^ 2 + { re := 1 / 2, im := t / ‖y‖ }.im ^ 2) = (‖y‖ / 2) ^ 2 + t ^ 2 -/ field_simp
theorem ctr_dist {y : ℂ} (h : y ≠ 0) (z : ℂ) (t : ℝ) : ‖z - ctr y t‖ ^ 2 = rad y t + cA y z - t * cB y z := by
  rw [← ctr_norm h, nsq, nsq]; simp [ctr, cA, cB, dot, cross]; /-> ⊢ (z.re - (y.re * 2⁻¹ - y.im * (t / ‖y‖))) ^ 2 + (z.im - (y.re * (t / ‖y‖) + y.im * 2⁻¹)) ^ 2 = (y.re * 2⁻¹ - y.im * (t / ‖y‖)) ^ 2 + (y.re * (t / ‖y‖) + y.im * 2⁻¹) ^ 2 + (z.re * (z.re - y.re) + z.im * (z.im - y.im)) - t * (2 * (y.re * z.im - y.im * z.re) / ‖y‖) -/ ring
theorem cA_swap (a b c : ℂ) : cA (a - b) (c - b) = cA (b - a) (c - a) := by simp [cA, dot]; /-> ⊢ (c.re - b.re) * (c.re - a.re) + (c.im - b.im) * (c.im - a.im) = (c.re - a.re) * (c.re - b.re) + (c.im - a.im) * (c.im - b.im) -/ ring
theorem cB_swap (a b c : ℂ) : cB (a - b) (c - b) = -cB (b - a) (c - a) := by simp [cB, cross, norm_sub_rev a]; /-> ⊢ 2 * ((a.re - b.re) * (c.im - b.im) - (a.im - b.im) * (c.re - b.re)) / ‖b - a‖ = -(2 * ((b.re - a.re) * (c.im - a.im) - (b.im - a.im) * (c.re - a.re)) / ‖b - a‖) -/ ring
@[simp] theorem cA_zero (y : ℂ) : cA y 0 = 0 := by simp [cA, dot]
@[simp] theorem cA_self (y : ℂ) : cA y y = 0 := by simp [cA, dot]
@[simp] theorem cB_zero (y : ℂ) : cB y 0 = 0 := by simp [cB, cross]
@[simp] theorem cB_self (y : ℂ) : cB y y = 0 := by simp [cB, cross, mul_comm]
theorem cB_ne {x : Cfg N} {i j k : Fin N} (h : cB (x j - x i) (x k - x i) ≠ 0) : j ≠ i ∧ k ≠ i ∧ k ≠ j := by
  refine ⟨?_, ?_, ?_⟩ <;> rintro rfl <;> simp at h; /-> h : ¬cB 0 (x k - x j) = 0  ⊢ False -/ simp [cB] at h

variable (rm : ℝ) (x : Cfg N)
/-- The Voronoi edge between `i` and `j`, cut off at distance `rm` from them. -/
def Ed (i j : Fin N) : Set ℝ := {t | rad (x j - x i) t ≤ rm ^ 2 ∧ ∀ k, t * cB (x j - x i) (x k - x i) ≤ cA (x j - x i) (x k - x i)}
def Up (i j k : Fin N) : Prop := 0 < cB (x j - x i) (x k - x i) ∧ tk (x j - x i) (x k - x i) ∈ Ed rm x i j
def Top (i j : Fin N) : Prop := tmax rm (x j - x i) ∈ Ed rm x i j
/-- The value at the upper end of an edge: `F k` if particle `k` ends it, `c` if the cutoff does, and 0 if there is no edge. -/
def UE (i j : Fin N) (F : Fin N → ℝ) (c : ℝ) : ℝ := ∑ k, (if Up rm x i j k then F k else 0) + if Top rm x i j then c else 0
structure Generic : Prop where
  inj : Function.Injective x
  far : ∀ i j, j ≠ i → (‖x j - x i‖ / 2) ^ 2 ≠ rm ^ 2
  line : ∀ i j k, j ≠ i → k ≠ i → k ≠ j → cB (x j - x i) (x k - x i) ≠ 0
  top : ∀ i j k, j ≠ i → k ≠ i → k ≠ j → tmax rm (x j - x i) * cB (x j - x i) (x k - x i) ≠ cA (x j - x i) (x k - x i)
  circ : ∀ i j k l, j ≠ i → k ≠ i → k ≠ j → l ≠ i → l ≠ j → l ≠ k → tk (x j - x i) (x k - x i) * cB (x j - x i) (x l - x i) ≠ cA (x j - x i) (x l - x i)

theorem ae_generic (N : ℕ) {rm : ℝ} (r0 : 0 < rm) : ∀ᵐ x : Cfg N, Generic rm x := by
  have c : ∀ {a b : ℂ} (t : ℝ), b ≠ a → ∀ᵐ z, t * cB (b - a) (z - a) ≠ cA (b - a) (z - a) := fun {a b} t h =>
    (ae_sphere (a + ctr (b - a) t) √(rad (b - a) t)).mono fun z k e => k (by
      --> a b : ℂ;  t : ℝ;  h : b ≠ a;  z : ℂ;  k : ‖z - (a + ctr (b - a) t)‖ ≠ √(rad (b - a) t)
      --> e : t * cB (b - a) (z - a) = cA (b - a) (z - a)  ⊢ ‖z - (a + ctr (b - a) t)‖ = √(rad (b - a) t)
      rw [← sqrt_sq (norm_nonneg _), ← sub_sub, ctr_dist (sub_ne_zero.2 h), e, add_sub_cancel_right])
  have h1 : ∀ᵐ x : Cfg N, ∀ i j k, i ≠ k → j ≠ k → x j ≠ x i → cB (x j - x i) (x k - x i) ≠ 0 := by
    simp only [eventually_all]
    --> ⊢ ∀ (i i_1 i_2 : Fin N), i ≠ i_2 → i_1 ≠ i_2 → ∀ᵐ (x : Cfg N), x i_1 ≠ x i → cB (x i_1 - x i) (x i_2 - x i) ≠ 0
    refine fun i j k a b => ae_move k (by unfold cB cross; fun_prop) fun x => ?_
    --> i j k : Fin N;  a : i ≠ k;  b : j ≠ k;  x : Cfg N
    --> ⊢ ∀ᵐ (z : ℂ), Function.update x k z j ≠ Function.update x k z i → cB (Function.update x k z j - Function.update x k z i) (Function.update x k z k - Function.update x k z i) ≠ 0
    simp only [Function.update_of_ne a, Function.update_of_ne b, eventually_all, ← sub_ne_zero (a := x j)]
    --> ⊢ x j - x i ≠ 0 → ∀ᵐ (x_1 : ℂ), cB (x j - x i) (Function.update x k x_1 k - x i) ≠ 0
    generalize x j - x i = y; intro y0
    --> y : ℂ;  y0 : y ≠ 0  ⊢ ∀ᵐ (x_1 : ℂ), cB y (Function.update x k x_1 k - x i) ≠ 0
    have := measure_eq_zero_iff_ae_notMem.1 (Measure.addHaar_submodule volume (LinearMap.ker (y.re • Complex.imLm - y.im • Complex.reLm)) fun h => y0 (by
      --> h : (y.re • Complex.imLm - y.im • Complex.reLm).ker = ⊤  ⊢ y = 0
      rw [LinearMap.ker_eq_top] at h; /-> h : y.re • Complex.imLm - y.im • Complex.reLm = 0 -/ exact Complex.ext (by simpa using congr($h Complex.I)) (by simpa using congr($h 1))))
    --> this : ∀ᵐ (a : ℂ), a ∉ ↑(y.re • Complex.imLm - y.im • Complex.reLm).ker
    filter_upwards [(measurePreserving_sub_right volume (x i)).quasiMeasurePreserving.ae this] with z hz
    --> z : ℂ;  hz : z - x i ∉ ↑(y.re • Complex.imLm - y.im • Complex.reLm).ker
    --> ⊢ cB y (Function.update x k z k - x i) ≠ 0
    simpa [cB, cross, y0] using hz
  have h2 : ∀ᵐ x : Cfg N, ∀ i j k, i ≠ k → j ≠ k → x j ≠ x i → tmax rm (x j - x i) * cB (x j - x i) (x k - x i) ≠ cA (x j - x i) (x k - x i) := by
    simp only [eventually_all]
    --> ⊢ ∀ (i i_1 i_2 : Fin N), i ≠ i_2 → i_1 ≠ i_2 → ∀ᵐ (x : Cfg N), x i_1 ≠ x i → tmax rm (x i_1 - x i) * cB (x i_1 - x i) (x i_2 - x i) ≠ cA (x i_1 - x i) (x i_2 - x i)
    refine fun i j k a b => ae_move k (by unfold tmax cA dot cB cross; fun_prop) fun x => ?_
    --> i j k : Fin N;  a : i ≠ k;  b : j ≠ k;  x : Cfg N
    --> ⊢ ∀ᵐ (z : ℂ), Function.update x k z j ≠ Function.update x k z i → tmax rm (Function.update x k z j - Function.update x k z i) * cB (Function.update x k z j - Function.update x k z i) (Function.update x k z k - Function.update x k z i) ≠ cA (Function.update x k z j - Function.update x k z i) (Function.update x k z k - Function.update x k z i)
    simp only [Function.update_of_ne a, Function.update_of_ne b, Function.update_self, eventually_all]; /-> ⊢ x j ≠ x i → ∀ᵐ (x_1 : ℂ), tmax rm (x j - x i) * cB (x j - x i) (x_1 - x i) ≠ cA (x j - x i) (x_1 - x i) -/ exact c _
  have h3 : ∀ᵐ x : Cfg N, ∀ i j k l, i ≠ l → j ≠ l → k ≠ l → x j ≠ x i → tk (x j - x i) (x k - x i) * cB (x j - x i) (x l - x i) ≠ cA (x j - x i) (x l - x i) := by
    simp only [eventually_all]
    --> ⊢ ∀ (i i_1 i_2 i_3 : Fin N), i ≠ i_3 → i_1 ≠ i_3 → i_2 ≠ i_3 → ∀ᵐ (x : Cfg N), x i_1 ≠ x i → tk (x i_1 - x i) (x i_2 - x i) * cB (x i_1 - x i) (x i_3 - x i) ≠ cA (x i_1 - x i) (x i_3 - x i)
    refine fun i j k l a b d => ae_move l (by unfold tk cA dot cB cross; fun_prop) fun x => ?_
    --> i j k l : Fin N;  a : i ≠ l;  b : j ≠ l;  d : k ≠ l;  x : Cfg N
    --> ⊢ ∀ᵐ (z : ℂ), Function.update x l z j ≠ Function.update x l z i → tk (Function.update x l z j - Function.update x l z i) (Function.update x l z k - Function.update x l z i) * cB (Function.update x l z j - Function.update x l z i) (Function.update x l z l - Function.update x l z i) ≠ cA (Function.update x l z j - Function.update x l z i) (Function.update x l z l - Function.update x l z i)
    simp only [Function.update_of_ne a, Function.update_of_ne b, Function.update_of_ne d, Function.update_self, eventually_all]; /-> ⊢ x j ≠ x i → ∀ᵐ (x_1 : ℂ), tk (x j - x i) (x k - x i) * cB (x j - x i) (x_1 - x i) ≠ cA (x j - x i) (x_1 - x i) -/ exact c _
  filter_upwards [ae_inj N, ae_dist N (2 * rm), h1, h2, h3] with x inj h0 h1 h2 h3
  --> x : Cfg N;  inj : Function.Injective x;  h0 : ∀ (i j : Fin N), i ≠ j → ‖x j - x i‖ ≠ 2 * rm
  --> h1 : ∀ (i j k : Fin N), i ≠ k → j ≠ k → x j ≠ x i → cB (x j - x i) (x k - x i) ≠ 0
  --> h2 : ∀ (i j k : Fin N), i ≠ k → j ≠ k → x j ≠ x i → tmax rm (x j - x i) * cB (x j - x i) (x k - x i) ≠ cA (x j - x i) (x k - x i)
  --> h3 : ∀ (i j k l : Fin N), i ≠ l → j ≠ l → k ≠ l → x j ≠ x i → tk (x j - x i) (x k - x i) * cB (x j - x i) (x l - x i) ≠ cA (x j - x i) (x l - x i)
  exact ⟨inj, fun i j a e => h0 i j a.symm (by linarith [(sq_eq_sq₀ (by positivity) r0.le).1 e]), fun i j k a b c => h1 i j k b.symm c.symm (inj.ne a),
    fun i j k a b c => h2 i j k b.symm c.symm (inj.ne a), fun i j k l a _ _ b c d => h3 i j k l b.symm c.symm d.symm (inj.ne a)⟩

theorem Ed_compact (i j : Fin N) : IsCompact (Ed rm x i j) := by
  refine (isCompact_Icc (a := -|rm|) (b := |rm|)).of_isClosed_subset ?_ fun t h => abs_le.1 (sq_le_sq.1 (le_trans (le_add_of_nonneg_left (sq_nonneg _)) h.1))
  --> ⊢ IsClosed (Ed rm x i j)
  simp only [Ed, Set.setOf_and, Set.setOf_forall, rad]
  --> ⊢ IsClosed ({a | (‖x j - x i‖ / 2) ^ 2 + a ^ 2 ≤ rm ^ 2} ∩ ⋂ i_1, {x_1 | x_1 * cB (x j - x i) (x i_1 - x i) ≤ cA (x j - x i) (x i_1 - x i)})
  exact (isClosed_le (by fun_prop) (by fun_prop)).inter (isClosed_iInter fun k => isClosed_le (by fun_prop) (by fun_prop))
theorem Ed_int (i j : Fin N) {F : ℝ → ℝ} (h : Continuous F) : IntegrableOn F (Ed rm x i j) := h.continuousOn.integrableOn_compact (Ed_compact ..)
variable {rm x} {i j k : Fin N} {t : ℝ}
theorem Ed_swap : t ∈ Ed rm x j i ↔ -t ∈ Ed rm x i j := by
  simp only [Ed, Set.mem_setOf_eq, cA_swap (x i) (x j), cB_swap (x i) (x j), rad, norm_sub_rev (x i), neg_sq, mul_neg, neg_mul]
theorem Ed_le (h : t ∈ Ed rm x i j) : t ≤ tmax rm (x j - x i) := le_sqrt_of_sq_le (le_sub_iff_add_le'.2 h.1)
theorem Ed_near (h : t ∈ Ed rm x i j) : (‖x j - x i‖ / 2) ^ 2 ≤ rm ^ 2 := (le_add_of_nonneg_right (sq_nonneg _)).trans h.1
theorem Top.rad (h : Top rm x i j) : rad (x j - x i) (tmax rm (x j - x i)) = rm ^ 2 := by
  rw [Dip.rad, tmax, sq_sqrt (sub_nonneg.2 (Ed_near h))]; /-> ⊢ (‖x j - x i‖ / 2) ^ 2 + (rm ^ 2 - (‖x j - x i‖ / 2) ^ 2) = rm ^ 2 -/ ring

theorem Generic.upper (G : Generic rm x) (ij : j ≠ i) (h : IsGreatest (Ed rm x i j) t) (Φ : ℝ → ℝ) :
    UE rm x i j (fun k => Φ (tk (x j - x i) (x k - x i))) (Φ (tmax rm (x j - x i))) = Φ t := by
  have u : ∀ {k}, Up rm x i j k → tk (x j - x i) (x k - x i) = t := fun a => (h.2 a.2).antisymm ((le_div_iff₀ a.1).2 (h.1.2 _))
  have v : Top rm x i j → tmax rm (x j - x i) = t := fun a => (h.2 a).antisymm (Ed_le h.1)
  by_cases e : ∃ k, Up rm x i j k
  --> e : ∃ k, Up rm x i j k
  · obtain ⟨k, a⟩ := e
    --> k : Fin N;  a : Up rm x i j k
    obtain ⟨-, ki, kj⟩ := cB_ne a.1.ne'
    --> ki : k ≠ i;  kj : k ≠ j
    have z : t * cB (x j - x i) (x k - x i) = cA (x j - x i) (x k - x i) := by rw [← u a]; /-> ⊢ tk (x j - x i) (x k - x i) * cB (x j - x i) (x k - x i) = cA (x j - x i) (x k - x i) -/ exact div_mul_cancel₀ _ a.1.ne'
    rw [UE, sum_eq_single k (fun l _ ne => if_neg fun (b : Up rm x i j l) => G.circ i j l k ij (cB_ne b.1.ne').2.1 (cB_ne b.1.ne').2.2 ki kj ne.symm (by rwa [u b])) (by simp), if_pos a,
      if_neg fun b => G.top i j k ij ki kj (by rwa [v b]), u a, add_zero]
  --> e : ¬∃ k, Up rm x i j k
  push Not at e
  --> e : ∀ (k : Fin N), ¬Up rm x i j k
  suffices Top rm x i j by simp [UE, e, this, v this]
  rcases (Ed_le h.1).eq_or_lt with z | z
  --> z : t = tmax rm (x j - x i)
  · rw [Top, ← z]; /-> ⊢ t ∈ Ed rm x i j -/ exact h.1
  --> z : t < tmax rm (x j - x i)
  have : ∀ᶠ s in 𝓝 t, ∀ k, 0 < cB (x j - x i) (x k - x i) → s < tk (x j - x i) (x k - x i) := by
    simp only [eventually_all]
    --> ⊢ ∀ (i_1 : Fin N), 0 < cB (x j - x i) (x i_1 - x i) → ∀ᶠ (x_1 : ℝ) in 𝓝 t, x_1 < tk (x j - x i) (x i_1 - x i)
    exact fun k b => gt_mem_nhds (((le_div_iff₀ b).2 (h.1.2 _)).lt_of_ne fun c => e k ⟨b, by rw [tk, ← c]; /-> k : Fin N;  b : 0 < cB (x j - x i) (x k - x i);  c : t = cA (x j - x i) (x k - x i) / cB (x j - x i) (x k - x i)  ⊢ t ∈ Ed rm x i j -/ exact h.1⟩)
  obtain ⟨s, s0, s1, s2⟩ := (this.and (gt_mem_nhds z)).exists_gt
  --> s : ℝ;  s0 : t < s
  --> s1 : ∀ (k : Fin N), 0 < cB (x j - x i) (x k - x i) → s < tk (x j - x i) (x k - x i)
  --> s2 : s < tmax rm (x j - x i)
  refine absurd (h.2 ⟨?_, fun k => ?_⟩) s0.not_ge
  --> ⊢ rad (x j - x i) s ≤ rm ^ 2
  · have := h.1.1; unfold rad at *
    --> this : (‖x j - x i‖ / 2) ^ 2 + t ^ 2 ≤ rm ^ 2  ⊢ (‖x j - x i‖ / 2) ^ 2 + s ^ 2 ≤ rm ^ 2
    rcases le_total 0 s with c | c
    --> c : 0 ≤ s
    · linarith [(lt_sqrt c).1 s2]
    --> c : s ≤ 0
    · nlinarith
  --> k : Fin N  ⊢ s * cB (x j - x i) (x k - x i) ≤ cA (x j - x i) (x k - x i)
  · rcases lt_or_ge 0 (cB (x j - x i) (x k - x i)) with c | c
    --> c : 0 < cB (x j - x i) (x k - x i)
    · exact (le_div_iff₀ c).1 (s1 k c).le
    --> c : cB (x j - x i) (x k - x i) ≤ 0
    · nlinarith [h.1.2 k]

def EV (rm : ℝ) (x : Cfg N) (i j : Fin N) (Φ : ℝ → ℝ) : ℝ := UE rm x i j (fun k => Φ (tk (x j - x i) (x k - x i))) (Φ (tmax rm (x j - x i)))
theorem Generic.cases (G : Generic rm x) (ij : j ≠ i) : (Ed rm x i j = ∅ ∧ (∀ Φ, EV rm x i j Φ = 0) ∧ ∀ Φ, EV rm x j i Φ = 0) ∨
    ∃ a b, a ≤ b ∧ Ed rm x i j = Set.Icc a b ∧ (∀ Φ, EV rm x i j Φ = Φ b) ∧ ∀ Φ, EV rm x j i Φ = Φ (-a) := by
  rcases (Ed rm x i j).eq_empty_or_nonempty with e | e
  --> e : Ed rm x i j = ∅
  · simp [EV, UE, Up, Top, Ed_swap (i := i) (j := j), e]
  --> e : (Ed rm x i j).Nonempty
  obtain ⟨b, hb⟩ := (Ed_compact rm x i j).exists_isGreatest e
  --> b : ℝ;  hb : IsGreatest (Ed rm x i j) b
  obtain ⟨a, ha⟩ := (Ed_compact rm x i j).exists_isLeast e
  --> a : ℝ;  ha : IsLeast (Ed rm x i j) a
  have : Ed rm x i j = Set.Icc a b := Set.ext fun t => ⟨fun h => ⟨ha.2 h, hb.2 h⟩, fun ⟨p, q⟩ => ⟨by
    --> t : ℝ;  x✝ : t ∈ Set.Icc a b;  p : a ≤ t;  q : t ≤ b  ⊢ rad (x j - x i) t ≤ rm ^ 2
    have := ha.1.1; have := hb.1.1; unfold rad at *; /-> this✝ : (‖x j - x i‖ / 2) ^ 2 + a ^ 2 ≤ rm ^ 2;  this : (‖x j - x i‖ / 2) ^ 2 + b ^ 2 ≤ rm ^ 2  ⊢ (‖x j - x i‖ / 2) ^ 2 + t ^ 2 ≤ rm ^ 2 -/ rcases le_total 0 t with c | c <;> nlinarith,
    fun k => by rcases le_total 0 (cB (x j - x i) (x k - x i)) with c | c <;> nlinarith [ha.1.2 k, hb.1.2 k]⟩⟩
  exact .inr ⟨a, b, ha.2 hb.1, this, G.upper ij hb, G.upper ij.symm ⟨Ed_swap.2 (by simpa using ha.1), fun t h => le_neg.1 (ha.2 (Ed_swap.1 h))⟩⟩
theorem Generic.ftc (G : Generic rm x) (ij : j ≠ i) {Φ φ : ℝ → ℝ} (d : ∀ t, HasDerivAt Φ (φ t) t) (c : Continuous φ) :
    ∫ t in Ed rm x i j, φ t = EV rm x i j Φ - EV rm x j i fun t => Φ (-t) := by
  rcases G.cases ij with ⟨e, u, v⟩ | ⟨a, b, h, e, u, v⟩ <;> rw [e, u, v]
  --> e : Ed rm x i j = ∅;  u : ∀ (Φ : ℝ → ℝ), EV rm x i j Φ = 0;  v : ∀ (Φ : ℝ → ℝ), EV rm x j i Φ = 0
  --> ⊢ ∫ (t : ℝ) in ∅, φ t = 0 - 0
  · simp
  --> a b : ℝ;  h : a ≤ b;  e : Ed rm x i j = Set.Icc a b;  u : ∀ (Φ : ℝ → ℝ), EV rm x i j Φ = Φ b
  --> v : ∀ (Φ : ℝ → ℝ), EV rm x j i Φ = Φ (-a)  ⊢ ∫ (t : ℝ) in Set.Icc a b, φ t = Φ b - Φ (- -a)
  rw [neg_neg, integral_Icc_eq_integral_Ioc, ← intervalIntegral.integral_of_le h]
  --> ⊢ ∫ (x : ℝ) in a..b, φ x = Φ b - Φ a
  exact intervalIntegral.integral_eq_sub_of_hasDerivAt (fun t _ => d t) (c.intervalIntegrable _ _)

theorem ev_le {α : Type} [TopologicalSpace α] {f g : α → ℝ} {a : α} (p : ContinuousAt f a) (q : ContinuousAt g a) (h : f a ≠ g a) : ∀ᶠ b in 𝓝 a, (f b ≤ g b ↔ f a ≤ g a) ∧ f b ≠ g b := by
  rcases h.lt_or_gt with h | h
  --> h : f a < g a
  · exact (p.eventually_lt q h).mono fun b k => ⟨iff_of_true k.le h.le, k.ne⟩
  --> h : g a < f a
  · exact (q.eventually_lt p h).mono fun b k => ⟨iff_of_false k.not_ge h.not_ge, k.ne'⟩
theorem Generic.ne (G : Generic rm x) (ij : j ≠ i) : x j - x i ≠ 0 := sub_ne_zero.2 (G.inj.ne ij)

theorem Generic.stable (G : Generic rm x) : ∀ᶠ z in 𝓝 x, Generic rm z ∧ (∀ i j k, Up rm z i j k ↔ Up rm x i j k) ∧ ∀ i j, j ≠ i → (Top rm z i j ↔ Top rm x i j) := by
  have cb : ∀ i j k, j ≠ i → ContinuousAt (fun x : Cfg N => cB (x j - x i) (x k - x i)) x := fun i j k h =>
    .div (by unfold cross; fun_prop) (by fun_prop) (norm_ne_zero_iff.2 (G.ne h))
  have ca : ∀ i j k, ContinuousAt (fun x : Cfg N => cA (x j - x i) (x k - x i)) x := fun i j k => by unfold cA dot; /-> i j k : Fin N  ⊢ ContinuousAt (fun x => (x k - x i).re * (x k - x i - (x j - x i)).re + (x k - x i).im * (x k - x i - (x j - x i)).im) x -/ fun_prop
  have ct := fun i j k a b c => (ca i j k).div (cb i j k a) (G.line i j k a b c)
  --> ct : ∀ (i j k : Fin N), j ≠ i → k ≠ i → k ≠ j → ContinuousAt ((fun x => cA (x j - x i) (x k - x i)) / fun x => cB (x j - x i) (x k - x i)) x
  have h0 := fun i j (a : j ≠ i) => ContinuousAt.eventually_ne (g := fun x : Cfg N => x j - x i) (by fun_prop) (G.ne a)
  --> h0 : ∀ (i j : Fin N), j ≠ i → ∀ᶠ (z : Cfg N) in 𝓝 x, z j - z i ≠ 0
  have h1 := fun i j a => ev_le (f := fun x : Cfg N => (‖x j - x i‖ / 2) ^ 2) (by fun_prop) continuousAt_const (G.far i j a)
  --> h1 : ∀ (i j : Fin N), j ≠ i → ∀ᶠ (b : Cfg N) in 𝓝 x, ((‖b j - b i‖ / 2) ^ 2 ≤ rm ^ 2 ↔ (‖x j - x i‖ / 2) ^ 2 ≤ rm ^ 2) ∧ (‖b j - b i‖ / 2) ^ 2 ≠ rm ^ 2
  have h2 := fun i j k a b c => ev_le (cb i j k a) continuousAt_const (G.line i j k a b c)
  --> h2 : ∀ (i j k : Fin N), j ≠ i → k ≠ i → k ≠ j → ∀ᶠ (b : Cfg N) in 𝓝 x, (cB (b j - b i) (b k - b i) ≤ 0 ↔ cB (x j - x i) (x k - x i) ≤ 0) ∧ cB (b j - b i) (b k - b i) ≠ 0
  have h3 := fun i j k a b c => ev_le (f := fun x : Cfg N => tmax rm (x j - x i) * cB (x j - x i) (x k - x i)) (.mul (by unfold tmax; fun_prop) (cb i j k a)) (ca i j k) (G.top i j k a b c)
  --> h3 : ∀ (i j k : Fin N), j ≠ i → k ≠ i → k ≠ j → ∀ᶠ (b : Cfg N) in 𝓝 x, (tmax rm (b j - b i) * cB (b j - b i) (b k - b i) ≤ cA (b j - b i) (b k - b i) ↔ tmax rm (x j - x i) * cB (x j - x i) (x k - x i) ≤ cA (x j - x i) (x k - x i)) ∧ tmax rm (b j - b i) * cB (b j - b i) (b k - b i) ≠ cA (b j - b i) (b k - b i)
  have h4 := fun i j k l a b c d e f => ev_le ((ct i j k a b c).mul (cb i j l a)) (ca i j l) (G.circ i j k l a b c d e f)
  have h5 := fun i j k a b c => ev_le (f := fun x : Cfg N => rad (x j - x i) (tk (x j - x i) (x k - x i))) (g := fun _ => rm ^ 2) (.add (by fun_prop) ((ct i j k a b c).pow 2)) continuousAt_const fun e => by
    --> i j k : Fin N;  a : j ≠ i;  b : k ≠ i;  c : k ≠ j
    --> e : rad (x j - x i) (tk (x j - x i) (x k - x i)) = rm ^ 2  ⊢ False
    have z : tmax rm (x j - x i) = |tk (x j - x i) (x k - x i)| := by rw [tmax, ← e, rad, add_sub_cancel_left, sqrt_sq_eq_abs]
    have m := div_mul_cancel₀ (cA (x j - x i) (x k - x i)) (G.line i j k a b c)
    --> m : cA (x j - x i) (x k - x i) / cB (x j - x i) (x k - x i) * cB (x j - x i) (x k - x i) = cA (x j - x i) (x k - x i)
    rcases abs_choice (tk (x j - x i) (x k - x i)) with q | q
    --> q : |tk (x j - x i) (x k - x i)| = tk (x j - x i) (x k - x i)
    · exact G.top i j k a b c (by rwa [z, q])
    --> q : |tk (x j - x i) (x k - x i)| = -tk (x j - x i) (x k - x i)
    · exact G.top j i k a.symm c b (by rwa [tmax, norm_sub_rev, ← tmax, z, q, cA_swap, cB_swap, neg_mul_neg])
  --> h5 : ∀ (i j k : Fin N), j ≠ i → k ≠ i → k ≠ j → ∀ᶠ (b : Cfg N) in 𝓝 x, (rad (b j - b i) (tk (b j - b i) (b k - b i)) ≤ rm ^ 2 ↔ rad (x j - x i) (tk (x j - x i) (x k - x i)) ≤ rm ^ 2) ∧ rad (b j - b i) (tk (b j - b i) (b k - b i)) ≠ rm ^ 2
  simp only [← eventually_all] at h0 h1 h2 h3 h4 h5
  --> h0 : ∀ᶠ (x : Cfg N) in 𝓝 x, ∀ (i i_1 : Fin N), i_1 ≠ i → x i_1 - x i ≠ 0
  --> h1 : ∀ᶠ (x_1 : Cfg N) in 𝓝 x, ∀ (i i_1 : Fin N), i_1 ≠ i → ((‖x_1 i_1 - x_1 i‖ / 2) ^ 2 ≤ rm ^ 2 ↔ (‖x i_1 - x i‖ / 2) ^ 2 ≤ rm ^ 2) ∧ (‖x_1 i_1 - x_1 i‖ / 2) ^ 2 ≠ rm ^ 2
  --> h2 : ∀ᶠ (x_1 : Cfg N) in 𝓝 x, ∀ (i i_1 i_2 : Fin N), i_1 ≠ i → i_2 ≠ i → i_2 ≠ i_1 → (cB (x_1 i_1 - x_1 i) (x_1 i_2 - x_1 i) ≤ 0 ↔ cB (x i_1 - x i) (x i_2 - x i) ≤ 0) ∧ cB (x_1 i_1 - x_1 i) (x_1 i_2 - x_1 i) ≠ 0
  --> h3 : ∀ᶠ (x_1 : Cfg N) in 𝓝 x, ∀ (i i_1 i_2 : Fin N), i_1 ≠ i → i_2 ≠ i → i_2 ≠ i_1 → (tmax rm (x_1 i_1 - x_1 i) * cB (x_1 i_1 - x_1 i) (x_1 i_2 - x_1 i) ≤ cA (x_1 i_1 - x_1 i) (x_1 i_2 - x_1 i) ↔ tmax rm (x i_1 - x i) * cB (x i_1 - x i) (x i_2 - x i) ≤ cA (x i_1 - x i) (x i_2 - x i)) ∧ tmax rm (x_1 i_1 - x_1 i) * cB (x_1 i_1 - x_1 i) (x_1 i_2 - x_1 i) ≠ cA (x_1 i_1 - x_1 i) (x_1 i_2 - x_1 i)
  --> h5 : ∀ᶠ (x_1 : Cfg N) in 𝓝 x, ∀ (i i_1 i_2 : Fin N), i_1 ≠ i → i_2 ≠ i → i_2 ≠ i_1 → (rad (x_1 i_1 - x_1 i) (tk (x_1 i_1 - x_1 i) (x_1 i_2 - x_1 i)) ≤ rm ^ 2 ↔ rad (x i_1 - x i) (tk (x i_1 - x i) (x i_2 - x i)) ≤ rm ^ 2) ∧ rad (x_1 i_1 - x_1 i) (tk (x_1 i_1 - x_1 i) (x_1 i_2 - x_1 i)) ≠ rm ^ 2
  filter_upwards [h0, h1, h2, h3, h4, h5] with z h0 h1 h2 h3 h4 h5
  --> z : Cfg N;  h0 : ∀ (i i_1 : Fin N), i_1 ≠ i → z i_1 - z i ≠ 0
  --> h1 : ∀ (i i_1 : Fin N), i_1 ≠ i → ((‖z i_1 - z i‖ / 2) ^ 2 ≤ rm ^ 2 ↔ (‖x i_1 - x i‖ / 2) ^ 2 ≤ rm ^ 2) ∧ (‖z i_1 - z i‖ / 2) ^ 2 ≠ rm ^ 2
  --> h2 : ∀ (i i_1 i_2 : Fin N), i_1 ≠ i → i_2 ≠ i → i_2 ≠ i_1 → (cB (z i_1 - z i) (z i_2 - z i) ≤ 0 ↔ cB (x i_1 - x i) (x i_2 - x i) ≤ 0) ∧ cB (z i_1 - z i) (z i_2 - z i) ≠ 0
  --> h3 : ∀ (i i_1 i_2 : Fin N), i_1 ≠ i → i_2 ≠ i → i_2 ≠ i_1 → (tmax rm (z i_1 - z i) * cB (z i_1 - z i) (z i_2 - z i) ≤ cA (z i_1 - z i) (z i_2 - z i) ↔ …) ∧ tmax rm (z i_1 - z i) * cB (z i_1 - z i) (z i_2 - z i) ≠ cA (z i_1 - z i) (z i_2 - z i)
  --> h5 : ∀ (i i_1 i_2 : Fin N), i_1 ≠ i → i_2 ≠ i → i_2 ≠ i_1 → (rad (z i_1 - z i) (tk (z i_1 - z i) (z i_2 - z i)) ≤ rm ^ 2 ↔ …) ∧ rad (z i_1 - z i) (tk (z i_1 - z i) (z i_2 - z i)) ≠ rm ^ 2
  refine ⟨⟨fun j i e => by_contra fun a => h0 i j a (sub_eq_zero.2 e), fun i j a => (h1 i j a).2, fun i j k a b c => (h2 i j k a b c).2, fun i j k a b c => (h3 i j k a b c).2,
    fun i j k l a b c d e f => (h4 i j k l a b c d e f).2⟩, fun i j k => ?_, fun i j a => ?_⟩
  --> i j k : Fin N  ⊢ Up rm z i j k ↔ Up rm x i j k
  · by_cases d : j ≠ i ∧ k ≠ i ∧ k ≠ j
    swap; /-> d : ¬(j ≠ i ∧ k ≠ i ∧ k ≠ j) -/ · exact iff_of_false (fun h => d (cB_ne h.1.ne')) fun h => d (cB_ne h.1.ne')
    --> d : j ≠ i ∧ k ≠ i ∧ k ≠ j
    obtain ⟨a, b, c⟩ := d
    --> a : j ≠ i;  b : k ≠ i;  c : k ≠ j
    refine and_congr (lt_iff_lt_of_le_iff_le (h2 i j k a b c).1) (and_congr (h5 i j k a b c).1 (forall_congr' fun l => ?_))
    --> l : Fin N
    --> ⊢ tk (z j - z i) (z k - z i) * cB (z j - z i) (z l - z i) ≤ cA (z j - z i) (z l - z i) ↔ tk (x j - x i) (x k - x i) * cB (x j - x i) (x l - x i) ≤ cA (x j - x i) (x l - x i)
    by_cases d : l = i; /-> d : l = i -/ · simp [d]
    --> d : ¬l = i
    by_cases e : l = j; /-> e : l = j -/ · simp [e]
    --> e : ¬l = j
    by_cases f : l = k; /-> f : l = k -/ · simp [f, tk, (h2 i j k a b c).2, G.line i j k a b c]
    --> f : ¬l = k
    exact (h4 i j k l a b c d e f).1
  --> i j : Fin N;  a : j ≠ i  ⊢ Top rm z i j ↔ Top rm x i j
  · refine and_congr (by simpa [rad, tmax, sq_sqrt', ← le_sub_iff_add_le'] using (h1 i j a).1) (forall_congr' fun l => ?_)
    --> l : Fin N
    --> ⊢ tmax rm (z j - z i) * cB (z j - z i) (z l - z i) ≤ cA (z j - z i) (z l - z i) ↔ tmax rm (x j - x i) * cB (x j - x i) (x l - x i) ≤ cA (x j - x i) (x l - x i)
    by_cases d : l = i; · simp [d]
    --> d : ¬l = i
    by_cases e : l = j; · simp [e]
    --> e : ¬l = j
    exact (h3 i j l a d e).1

/-- A Delaunay triangle ends the edges across all three of its sides, at the same point. -/
theorem Up.cyc (h : Up rm x i j k) : Up rm x j k i ∧ x j + ctr (x k - x j) (tk (x k - x j) (x i - x j)) = x i + ctr (x j - x i) (tk (x j - x i) (x k - x i)) := by
  have pos : ∀ {y z : ℂ}, 0 < cross y z → y ≠ 0 := fun h e => by simp [e, cross] at h
  have c1 : 0 < cross (x j - x i) (x k - x i) := by
    by_contra! c; /-> c : cross (x j - x i) (x k - x i) ≤ 0  ⊢ False -/ exact h.1.not_ge (div_nonpos_of_nonpos_of_nonneg (by linarith) (norm_nonneg _))
  have cc : cross (x k - x j) (x i - x j) = cross (x j - x i) (x k - x i) := by simp [cross]; /-> ⊢ ((x k).re - (x j).re) * ((x i).im - (x j).im) - ((x k).im - (x j).im) * ((x i).re - (x j).re) = ((x j).re - (x i).re) * ((x k).im - (x i).im) - ((x j).im - (x i).im) * ((x k).re - (x i).re) -/ ring
  have c2 := cc ▸ c1; have y1 := pos c1; have y2 := pos c2
  --> c2 : 0 < cross (x k - x j) (x i - x j);  y1 : x j - x i ≠ 0;  y2 : x k - x j ≠ 0
  have f : ∀ {y : ℂ} z, y ≠ 0 → tk y z / ‖y‖ = cA y z / (2 * cross y z) := fun z h => by unfold tk cB; /-> y✝ z : ℂ;  h : y✝ ≠ 0  ⊢ cA y✝ z / (2 * cross y✝ z / ‖y✝‖) / ‖y✝‖ = cA y✝ z / (2 * cross y✝ z) -/ field_simp
  have e : x j + ctr (x k - x j) (tk (x k - x j) (x i - x j)) = x i + ctr (x j - x i) (tk (x j - x i) (x k - x i)) := by
    rw [ctr, ctr, f _ y1, f _ y2, cc]; /-> ⊢ x j + (x k - x j) * { re := 1 / 2, im := cA (x k - x j) (x i - x j) / (2 * cross (x j - x i) (x k - x i)) } = x i + (x j - x i) * { re := 1 / 2, im := cA (x j - x i) (x k - x i) / (2 * cross (x j - x i) (x k - x i)) } -/ apply Complex.ext <;> simp <;> field_simp <;> simp [cross, cA, dot] <;> ring
  have d : ∀ z, rad (x k - x j) (tk (x k - x j) (x i - x j)) + cA (x k - x j) (z - x j) - tk (x k - x j) (x i - x j) * cB (x k - x j) (z - x j) =
      rad (x j - x i) (tk (x j - x i) (x k - x i)) + cA (x j - x i) (z - x i) - tk (x j - x i) (x k - x i) * cB (x j - x i) (z - x i) := fun z => by
    --> z : ℂ
    --> ⊢ rad (x k - x j) (tk (x k - x j) (x i - x j)) + cA (x k - x j) (z - x j) - tk (x k - x j) (x i - x j) * cB (x k - x j) (z - x j) = rad (x j - x i) (tk (x j - x i) (x k - x i)) + cA (x j - x i) (z - x i) - tk (x j - x i) (x k - x i) * cB (x j - x i) (z - x i)
    rw [← ctr_dist y1, ← ctr_dist y2, sub_sub, sub_sub, e]
  have d0 := d (x j); simp at d0
  --> d0 : rad (x k - x j) (tk (x k - x j) (x i - x j)) = rad (x j - x i) (tk (x j - x i) (x k - x i))
  exact ⟨⟨by unfold cB; positivity, d0 ▸ h.2.1, fun l => by linarith [d (x l), h.2.2 l]⟩, e⟩
end Dip
end

/-! # Voronoi cells in polar coordinates -/
noncomputable section
namespace Dip
open Finset Filter Topology Real Classical
variable {N : ℕ}

def ray (θ : ℝ) : ℂ := Complex.exp (θ * Complex.I)
@[simp] theorem ray_re (θ : ℝ) : (ray θ).re = cos θ := Complex.exp_ofReal_mul_I_re θ
@[simp] theorem ray_im (θ : ℝ) : (ray θ).im = sin θ := Complex.exp_ofReal_mul_I_im θ
@[simp] theorem ray_norm (θ : ℝ) : ‖ray θ‖ = 1 := by simp [ray]
@[simp] theorem ray_per (θ : ℝ) : ray (θ + 2 * π) = ray θ := by simp [Complex.ext_iff]
@[fun_prop] theorem ray_cont : Continuous ray := by unfold ray; fun_prop
theorem ray_add (a b : ℝ) : ray (a + b) = ray a * ray b := by simp [ray, add_mul, Complex.exp_add]
theorem ray_pow (a : ℝ) (n : ℕ) : ray a ^ n = ray (n * a) := by simp [ray, mul_assoc, Complex.exp_nat_mul]
def unit (y : ℂ) : ℂ := ‖y‖⁻¹ • y
theorem ray_arg {y : ℂ} (h : y ≠ 0) : ray y.arg = unit y := by
  apply Complex.ext <;> simp only [unit, ray_re, ray_im, Complex.smul_re, Complex.smul_im, smul_eq_mul, Complex.cos_arg h, Complex.sin_arg, div_eq_inv_mul]
theorem dot_abs (k y : ℂ) : |dot k y| ≤ ‖k‖ * ‖y‖ := by rw [dot_inner]; exact abs_real_inner_le_norm k y
def inv2 (y : ℂ) : ℂ := (2 / ‖y‖ ^ 2) • y
/-- One over the distance, in the direction `e`, to the bisector of `0` and `y`. -/
def hh (y e : ℂ) : ℝ := dot e (inv2 y)
theorem hh_eq (y e : ℂ) : hh y e = 2 * dot e y / ‖y‖ ^ 2 := by simp only [hh, inv2, dot_inner, real_inner_smul_right]; /-> ⊢ 2 / ‖y‖ ^ 2 * inner ℝ e y = 2 * inner ℝ e y / ‖y‖ ^ 2 -/ ring
def HH (rm : ℝ) (x : Cfg N) (i : Fin N) (e : ℂ) : ℝ := max rm⁻¹ (univ.sup' ⟨i, mem_univ i⟩ fun j => hh (x j - x i) e)
def del (y : ℂ) (t : ℝ) : ℝ := arctan (t / (‖y‖ / 2))
def ro (y : ℂ) (t : ℝ) : ℝ := √(rad y t)
section
variable {y : ℂ} (h : y ≠ 0) (t : ℝ)
theorem ro_sq (y : ℂ) : ro y t ^ 2 = (‖y‖ / 2) ^ 2 + t ^ 2 := sq_sqrt (by unfold rad; /-> ⊢ 0 ≤ (‖y‖ / 2) ^ 2 + t ^ 2 -/ positivity)
include h
theorem ro_pos : 0 < ro y t := by unfold ro rad; /-> ⊢ 0 < √((‖y‖ / 2) ^ 2 + t ^ 2) -/ positivity
theorem ro_aux : √(1 + (t / (‖y‖ / 2)) ^ 2) = ro y t / (‖y‖ / 2) := by
  have := ro_pos h t
  --> this : 0 < ro y t
  rw [sqrt_eq_iff_eq_sq (by positivity) (by positivity), div_pow (ro y t), ro_sq]; /-> ⊢ 1 + (t / (‖y‖ / 2)) ^ 2 = ((‖y‖ / 2) ^ 2 + t ^ 2) / (‖y‖ / 2) ^ 2 -/ field_simp
theorem cos_del : cos (del y t) = ‖y‖ / 2 / ro y t := by rw [del, cos_arctan, ro_aux h, one_div_div]
theorem sin_del : sin (del y t) = t / ro y t := by rw [del, sin_arctan, ro_aux h]; /-> ⊢ t / (‖y‖ / 2) / (ro y t / (‖y‖ / 2)) = t / ro y t -/ field_simp
theorem del_deriv : HasDerivAt (del y) (cos (del y t) / ro y t) t :=
  ((hasDerivAt_id' t).div_const _).arctan.congr_deriv (by rw [cos_del h, div_div _ (ro y t), ← sq, ro_sq]; /-> ⊢ 1 / (1 + (t / (‖y‖ / 2)) ^ 2) * (1 / (‖y‖ / 2)) = ‖y‖ / 2 / ((‖y‖ / 2) ^ 2 + t ^ 2) -/ field_simp)
theorem ro_deriv : HasDerivAt (ro y) (sin (del y t)) t :=
  (((hasDerivAt_pow 2 t).const_add ((‖y‖ / 2) ^ 2)).sqrt (by positivity)).congr_deriv (by rw [sin_del h, ro, rad]; push_cast; /-> ⊢ 2 * t ^ 1 / (2 * √((‖y‖ / 2) ^ 2 + t ^ 2)) = t / √((‖y‖ / 2) ^ 2 + t ^ 2) -/ ring)
theorem ray_del : ray (y.arg + del y t) = (ro y t)⁻¹ • ctr y t := by
  have := ro_pos h t
  --> this : 0 < ro y t
  rw [ray_add, ray_arg h]; /-> ⊢ unit y * ray (del y t) = (ro y t)⁻¹ • ctr y t -/ apply Complex.ext <;> simp [unit, ctr, cos_del h, sin_del h] <;> field_simp
theorem hh_del (z : ℂ) : hh z (ray (y.arg + del y t)) = (ro y t)⁻¹ * ((‖z‖ ^ 2 + t * cB y z - cA y z) / ‖z‖ ^ 2) := by
  rw [hh_eq, ray_del h, ← mul_div_assoc]; congr 1; rw [nsq]; simp only [dot, Complex.smul_re, Complex.smul_im]; simp [ctr, cA, cB, dot, cross]; /-> ⊢ 2 * ((ro y t)⁻¹ * (y.re * 2⁻¹ - y.im * (t / ‖y‖)) * z.re + (ro y t)⁻¹ * (y.re * (t / ‖y‖) + y.im * 2⁻¹) * z.im) = (ro y t)⁻¹ * (z.re ^ 2 + z.im ^ 2 + t * (2 * (y.re * z.im - y.im * z.re) / ‖y‖) - (z.re * (z.re - y.re) + z.im * (z.im - y.im))) -/ ring
theorem hh_self : hh y (ray (y.arg + del y t)) = (ro y t)⁻¹ := by simp [hh_del h, h]
end

variable {rm : ℝ} {x : Cfg N} {i j : Fin N} {e : ℂ}
theorem HH_le {c : ℝ} : HH rm x i e ≤ c ↔ rm⁻¹ ≤ c ∧ ∀ j, hh (x j - x i) e ≤ c := max_le_iff.trans (and_congr_right' ((sup'_le_iff _ _).trans (by simp)))
theorem le_HH (j : Fin N) : hh (x j - x i) e ≤ HH rm x i e := (HH_le.1 le_rfl).2 j
theorem HH_cases (rm : ℝ) (x : Cfg N) (i : Fin N) (e : ℂ) : rm⁻¹ = HH rm x i e ∨ ∃ j, hh (x j - x i) e = HH rm x i e := by
  obtain ⟨j, -, h⟩ := exists_mem_eq_sup' ⟨i, mem_univ i⟩ fun j => hh (x j - x i) e
  --> j : Fin N;  h : (univ.sup' ⋯ fun j => hh (x j - x i) e) = hh (x j - x i) e
  exact (max_choice _ _).imp Eq.symm fun k => ⟨j, (Eq.trans k h).symm⟩
@[fun_prop] theorem hh_cont (y : ℂ) : Continuous (hh y) := dot_cont _
@[fun_prop] theorem HH_cont : Continuous (HH rm x i) := continuous_const.max (Continuous.finset_sup'_apply _ fun _ _ => hh_cont _)
variable (r0 : 0 < rm)
include r0
theorem HH_pos : 0 < HH rm x i e := (inv_pos.2 r0).trans_le (le_max_left _ _)
theorem rho_mem : (HH rm x i e)⁻¹ ∈ Set.Icc 0 rm := ⟨(inv_pos.2 (HH_pos r0)).le, inv_le_of_inv_le₀ r0 (le_max_left _ _)⟩
theorem rho_cont (x : Cfg N) (i : Fin N) : Continuous fun θ => (HH rm x i (ray θ))⁻¹ := .inv₀ (by fun_prop) fun _ => (HH_pos r0).ne'
theorem win_iff (h : x j - x i ≠ 0) (t : ℝ) : (ro (x j - x i) t)⁻¹ = HH rm x i (ray ((x j - x i).arg + del (x j - x i) t)) ↔ t ∈ Ed rm x i j := by
  have p := ro_pos h t
  --> p : 0 < ro (x j - x i) t
  rw [← ((hh_self h t).ge.trans (le_HH j)).ge_iff_eq, HH_le]
  --> ⊢ (rm⁻¹ ≤ (ro (x j - x i) t)⁻¹ ∧ ∀ (j_1 : Fin N), hh (x j_1 - x i) … ≤ (ro (x j - x i) t)⁻¹) ↔ t ∈ Ed rm x i j
  refine and_congr (by rw [inv_le_inv₀ r0 p, ro, sqrt_le_left r0.le]) (forall_congr' fun k => ?_)
  --> k : Fin N
  --> ⊢ hh (x k - x i) … ≤ (ro (x j - x i) t)⁻¹ ↔ t * cB (x j - x i) (x k - x i) ≤ cA (x j - x i) (x k - x i)
  rw [hh_del h, mul_le_iff_le_one_right (by positivity)]
  --> ⊢ (‖x k - x i‖ ^ 2 + t * cB (x j - x i) (x k - x i) - cA (x j - x i) (x k - x i)) / ‖x k - x i‖ ^ 2 ≤ 1 ↔ …
  by_cases z : x k - x i = 0
  --> z : x k - x i = 0
  · simp [z]
  --> z : ¬x k - x i = 0
  · rw [div_le_one (by positivity)]; /-> ⊢ … - cA (x j - x i) (x k - x i) ≤ ‖x k - x i‖ ^ 2 ↔ … -/ constructor <;> intro <;> linarith

/-- The rays that leave the cell through one edge. -/
theorem ray_edge {V : Type} [NormedAddCommGroup V] [NormedSpace ℝ V] (h : x j - x i ≠ 0) (F : ℂ → ℝ → V) :
    ∫ θ in -π..π, (if hh (x j - x i) (ray θ) = HH rm x i (ray θ) then F (ray θ) (HH rm x i (ray θ))⁻¹ else 0) =
      ∫ t in Ed rm x i j, (cos (del (x j - x i) t) / ro (x j - x i) t) • F (ray ((x j - x i).arg + del (x j - x i) t)) (ro (x j - x i) t) := by
  have w := win_iff r0 h; have := pi_pos
  --> w : ∀ (t : ℝ), (ro (x j - x i) t)⁻¹ = HH rm x i (ray ((x j - x i).arg + del (x j - x i) t)) ↔ t ∈ Ed rm x i j
  --> this : 0 < π
  generalize x j - x i = y at *
  --> y : ℂ;  h : y ≠ 0;  w : ∀ (t : ℝ), (ro y t)⁻¹ = HH rm x i (ray (y.arg + del y t)) ↔ t ∈ Ed rm x i j
  --> ⊢ (∫ (θ : ℝ) in -π..π, if hh y (ray θ) = HH rm x i (ray θ) then F (ray θ) (HH rm x i (ray θ))⁻¹ else 0) = ∫ (t : ℝ) in Ed rm x i j, (cos (del y t) / ro y t) • F (ray (y.arg + del y t)) (ro y t)
  conv_lhs => arg 3; rw [show π = -π + 2 * π by ring]
  --> ⊢ (∫ (θ : ℝ) in -π..-π + 2 * π, …) = …
  rw [Function.Periodic.intervalIntegral_add_eq (by intro θ; simp only [ray_per]) _ (y.arg - π / 2), intervalIntegral.integral_of_le (by linarith),
    setIntegral_eq_of_subset_of_forall_diff_eq_zero (s := (fun t => y.arg + del y t) '' Set.univ) measurableSet_Ioc,
    integral_image_eq_integral_abs_deriv_smul .univ (fun t _ => ((del_deriv h t).const_add _).hasDerivWithinAt), setIntegral_univ, ← integral_indicator (Ed_compact ..).measurableSet]
  --> ⊢ (∫ (x_1 : ℝ), |cos (del y x_1) / ro y x_1| • if hh y (ray (y.arg + del y x_1)) = HH rm x i (ray (y.arg + del y x_1)) then F (ray (y.arg + del y x_1)) (HH rm x i (ray (y.arg + del y x_1)))⁻¹ else 0) = ∫ (x_1 : ℝ), (Ed rm x i j).indicator (fun t => …) x_1 ∂volume
  · congr 1; ext t
    --> t : ℝ
    --> ⊢ (|cos (del y t) / ro y t| • if hh y (ray (y.arg + del y t)) = HH rm x i (ray (y.arg + del y t)) then F (ray (y.arg + del y t)) (HH rm x i (ray (y.arg + del y t)))⁻¹ else 0) = (Ed rm x i j).indicator … t
    have p := ro_pos h t
    --> p : 0 < ro y t
    rw [hh_self h, abs_of_pos (by rw [cos_del h]; /-> ⊢ 0 < ‖y‖ / 2 / ro y t / ro y t -/ positivity)]
    --> ⊢ ((cos (del y t) / ro y t) • if (ro y t)⁻¹ = HH rm x i (ray (y.arg + del y t)) then … else 0) = …
    split_ifs with c
    --> c : (ro y t)⁻¹ = HH rm x i (ray (y.arg + del y t))  ⊢ (cos (del y t) / ro y t) • … = …
    · rw [Set.indicator_of_mem ((w t).1 c), ← c, inv_inv]
    --> c : ¬(ro y t)⁻¹ = HH rm x i (ray (y.arg + del y t))  ⊢ (cos (del y t) / ro y t) • 0 = …
    · rw [Set.indicator_of_notMem (mt (w t).2 c), smul_zero]
  --> ⊢ Set.InjOn (fun x => y.arg + del y x) Set.univ
  · intro a _ b _ e; /-> a : ℝ;  a✝¹ : a ∈ Set.univ;  b : ℝ;  a✝ : b ∈ Set.univ;  e : (fun x => y.arg + del y x) a = (fun x => y.arg + del y x) b  ⊢ a = b -/ simpa [del, h] using e
  --> ⊢ (fun t => y.arg + del y t) '' Set.univ ⊆ Set.Ioc (y.arg - π / 2) (y.arg - π / 2 + 2 * π)
  · rintro _ ⟨t, -, rfl⟩
    --> t : ℝ  ⊢ (fun t => y.arg + del y t) t ∈ Set.Ioc (y.arg - π / 2) (y.arg - π / 2 + 2 * π)
    have := arctan_mem_Ioo (t / (‖y‖ / 2)); unfold del; /-> this : arctan (t / (‖y‖ / 2)) ∈ Set.Ioo (-(π / 2)) (π / 2)  ⊢ (fun t => y.arg + arctan (t / (‖y‖ / 2))) t ∈ Set.Ioc (y.arg - π / 2) (y.arg - π / 2 + 2 * π) -/ constructor <;> linarith [this.1, this.2]
  --> ⊢ ∀ x_1 ∈ Set.Ioc (y.arg - π / 2) (y.arg - π / 2 + 2 * π) \ (fun t => y.arg + del y t) '' Set.univ, (if hh y (ray x_1) = HH rm x i (ray x_1) then F (ray x_1) (HH rm x i (ray x_1))⁻¹ else 0) = 0
  · rintro θ ⟨⟨a, b⟩, c⟩
    --> θ : ℝ;  c : θ ∉ (fun t => y.arg + del y t) '' Set.univ;  a : y.arg - π / 2 < θ
    --> b : θ ≤ y.arg - π / 2 + 2 * π
    --> ⊢ (if hh y (ray θ) = HH rm x i (ray θ) then F (ray θ) (HH rm x i (ray θ))⁻¹ else 0) = 0
    refine if_neg fun e => c ⟨tan (θ - y.arg) * (‖y‖ / 2), trivial, ?_⟩
    --> e : hh y (ray θ) = HH rm x i (ray θ)  ⊢ (fun t => y.arg + del y t) (tan (θ - y.arg) * (‖y‖ / 2)) = θ
    beta_reduce; rw [del, mul_div_cancel_right₀ _ (by positivity), arctan_tan (by linarith), add_sub_cancel]
    --> ⊢ θ - y.arg < π / 2
    by_contra! k
    --> k : π / 2 ≤ θ - y.arg  ⊢ False
    have q := cos_nonpos_of_pi_div_two_le_of_le k (by linarith)
    --> q : cos (θ - y.arg) ≤ 0
    refine (e ▸ HH_pos r0 : 0 < hh y (ray θ)).not_ge ((le_of_eq ?_).trans (mul_nonpos_of_nonpos_of_nonneg q (by positivity : 0 ≤ 2 / ‖y‖)))
    --> ⊢ hh y (ray θ) = cos (θ - y.arg) * (2 / ‖y‖)
    rw [hh_eq, cos_sub, Complex.cos_arg h, Complex.sin_arg, dot, ray_re, ray_im]; /-> ⊢ 2 * (cos θ * y.re + sin θ * y.im) / ‖y‖ ^ 2 = (cos θ * (y.re / ‖y‖) + sin θ * (y.im / ‖y‖)) * (2 / ‖y‖) -/ ring

omit r0 in
theorem ae_dot {w : ℂ} (h : w ≠ 0) (c : ℝ) : ∀ᵐ θ, dot (ray θ) w ≠ c := by
  have e : ∀ θ, dot (ray θ) w = ‖w‖ * cos (θ - w.arg) := fun θ => by rw [cos_sub, Complex.cos_arg h, Complex.sin_arg, dot, ray_re, ray_im]; /-> θ : ℝ  ⊢ cos θ * w.re + sin θ * w.im = ‖w‖ * (cos θ * (w.re / ‖w‖) + sin θ * (w.im / ‖w‖)) -/ field_simp
  by_cases k : ∃ θ, dot (ray θ) w = c
  swap; /-> k : ¬∃ θ, dot (ray θ) w = c -/ · exact .of_forall (not_exists.1 k)
  --> k : ∃ θ, dot (ray θ) w = c
  obtain ⟨φ, rfl⟩ := k
  --> φ : ℝ  ⊢ ∀ᵐ (θ : ℝ), dot (ray θ) w ≠ dot (ray φ) w
  filter_upwards [ae_all_iff.2 fun n : ℤ => (volume.ae_ne (2 * n * π + φ)).and (volume.ae_ne (2 * n * π - φ + 2 * w.arg))] with θ k q
  --> θ : ℝ;  k : ∀ (i : ℤ), θ ≠ 2 * ↑i * π + φ ∧ θ ≠ 2 * ↑i * π - φ + 2 * w.arg
  --> q : dot (ray θ) w = dot (ray φ) w  ⊢ False
  rw [e, e, mul_right_inj' (by positivity)] at q
  --> q : cos (θ - w.arg) = cos (φ - w.arg)
  obtain ⟨n, q | q⟩ := cos_eq_cos_iff.1 q.symm
  --> n : ℤ;  q : θ - w.arg = 2 * ↑n * π + (φ - w.arg)
  exacts [(k n).1 (by linarith), (k n).2 (by linarith)]
theorem no_ties (inj : Function.Injective x) (i : Fin N) : ∀ᵐ θ, ∀ j, j ≠ i → hh (x j - x i) (ray θ) ≠ rm⁻¹ ∧ ∀ k, j ≠ k → hh (x j - x i) (ray θ) ≠ hh (x k - x i) (ray θ) := by
  have I : Function.Injective inv2 := Function.Involutive.injective fun y => by
    --> y : ℂ  ⊢ inv2 (inv2 y) = y
    by_cases h : y = 0; /-> h : y = 0 -/ · simp [h, inv2]
    --> h : ¬y = 0
    rw [inv2, inv2, norm_smul, smul_smul, Real.norm_of_nonneg (by positivity)]; convert one_smul ℝ y; /-> ⊢ 2 / (2 / ‖y‖ ^ 2 * ‖y‖) ^ 2 * (2 / ‖y‖ ^ 2) = 1 -/ field_simp
  simp only [eventually_all, eventually_and]
  --> ⊢ ∀ (i_1 : Fin N), i_1 ≠ i → (∀ᵐ (x_1 : ℝ), hh (x i_1 - x i) (ray x_1) ≠ rm⁻¹) ∧ ∀ (i_3 : Fin N), i_1 ≠ i_3 → ∀ᵐ (x_1 : ℝ), hh (x i_1 - x i) (ray x_1) ≠ hh (x i_3 - x i) (ray x_1)
  refine fun j a => ⟨ae_dot (I.ne_iff' (by simp [inv2]) |>.2 (sub_ne_zero.2 (inj.ne a))) _, fun k b => ?_⟩
  --> j : Fin N;  a : j ≠ i;  k : Fin N;  b : j ≠ k
  --> ⊢ ∀ᵐ (x_1 : ℝ), hh (x j - x i) (ray x_1) ≠ hh (x k - x i) (ray x_1)
  simpa only [hh, dot_inner, inner_sub_right, sub_ne_zero] using ae_dot (sub_ne_zero.2 (I.ne ((sub_left_injective (b := x i)).ne (inj.ne b)))) 0

theorem rays_le (inj : Function.Injective x) (i : Fin N) (F : ℂ → ℝ → ℝ) (c : Continuous fun θ => F (ray θ) (HH rm x i (ray θ))⁻¹) (p : ∀ θ, 0 ≤ F (ray θ) rm) :
    ∑ j ∈ univ.erase i, ∫ t in Ed rm x i j, cos (del (x j - x i) t) / ro (x j - x i) t * F (ray ((x j - x i).arg + del (x j - x i) t)) (ro (x j - x i) t) ≤
      ∫ θ in -π..π, F (ray θ) (HH rm x i (ray θ))⁻¹ := by
  have I : ∀ j, IntervalIntegrable (fun θ => if hh (x j - x i) (ray θ) = HH rm x i (ray θ) then F (ray θ) (HH rm x i (ray θ))⁻¹ else 0) volume (-π) π := fun j =>
    intervalIntegrable_iff.2 ((c.integrableOn_uIoc.indicator (isClosed_eq (f := fun θ => hh (x j - x i) (ray θ)) (g := fun θ => HH rm x i (ray θ)) (by fun_prop) (by fun_prop)).measurableSet))
  refine (sum_congr rfl fun j h => (ray_edge r0 (sub_ne_zero.2 (inj.ne (ne_of_mem_erase h))) F).symm).trans_le ?_
  --> ⊢ (∑ j ∈ univ.erase i, ∫ (θ : ℝ) in -π..π, if hh (x j - x i) (ray θ) = HH rm x i (ray θ) then F (ray θ) (HH rm x i (ray θ))⁻¹ else 0) ≤ …
  rw [← intervalIntegral.integral_finset_sum fun j _ => I j]
  --> ⊢ (∫ (x_1 : ℝ) in -π..π, ∑ i_1 ∈ univ.erase i, if hh (x i_1 - x i) (ray x_1) = HH rm x i (ray x_1) then F (ray x_1) (HH rm x i (ray x_1))⁻¹ else 0) ≤ …
  refine intervalIntegral.integral_mono_ae (by linarith [pi_pos]) (by simpa only [sum_fn] using IntervalIntegrable.sum (univ.erase i) fun j _ => I j) (c.intervalIntegrable _ _) ?_
  --> ⊢ (fun x_1 => …) ≤ᵐ[volume] fun θ => F (ray θ) (HH rm x i (ray θ))⁻¹
  filter_upwards [no_ties r0 inj i] with θ h
  --> θ : ℝ
  --> h : ∀ (j : Fin N), j ≠ i → hh (x j - x i) (ray θ) ≠ rm⁻¹ ∧ ∀ (k : Fin N), j ≠ k → hh (x j - x i) (ray θ) ≠ hh (x k - x i) (ray θ)
  --> ⊢ (∑ i_1 ∈ univ.erase i, if hh (x i_1 - x i) (ray θ) = HH rm x i (ray θ) then F (ray θ) (HH rm x i (ray θ))⁻¹ else 0) ≤ F (ray θ) (HH rm x i (ray θ))⁻¹
  by_cases e : ∃ j, hh (x j - x i) (ray θ) = HH rm x i (ray θ)
  --> e : ∃ j, hh (x j - x i) (ray θ) = HH rm x i (ray θ)
  · obtain ⟨j, e⟩ := e
    --> j : Fin N;  e : hh (x j - x i) (ray θ) = HH rm x i (ray θ)
    have a : j ≠ i := fun z => (e ▸ HH_pos r0 : 0 < hh _ _).ne' (by simp [z, hh_eq])
    rw [sum_eq_single_of_mem j (by simpa) fun k _ b => if_neg (e ▸ ((h j a).2 k b.symm).symm), if_pos e]
  --> e : ¬∃ j, hh (x j - x i) (ray θ) = HH rm x i (ray θ)
  · rw [sum_eq_zero fun j _ => if_neg (not_exists.1 e j), ← (HH_cases ..).resolve_right e, inv_inv]; /-> ⊢ 0 ≤ F (ray θ) rm -/ exact p θ

/-- The cells don't overlap. -/
theorem area_le (inj : Function.Injective x) {out : ℂ → ℝ} {J : Set ℂ} {A : ℝ} (A0 : 0 ≤ A) (hJ : volume J ≤ .ofReal A)
    (ho : ∀ z, 1 ≤ out z ∨ 0 ≤ out z ∧ Metric.ball z rm ⊆ J) : ∑ i, ∫ θ in -π..π, (HH rm x i (ray θ))⁻¹ ^ 2 / 2 ≤ A + π * rm ^ 2 * ∑ i, out (x i) := by
  have pp : -π ≤ π := by linarith [pi_pos]
  let C : Fin N → Set ℂ := fun i => {z | ‖z - x i‖ < rm ∧ ∀ j, j ≠ i → ‖z - x i‖ ^ 2 < ‖z - x j‖ ^ 2}
  have m : ∀ i, MeasurableSet (C i) := fun i => Measurable.setOf (by fun_prop)
  have c := fun i => ((rho_cont r0 x i).fun_pow 2).div_const 2
  --> c : ∀ (i : Fin N), Continuous fun x_1 => (HH rm x i (ray x_1))⁻¹ ^ 2 / 2
  have v : ∀ i, ENNReal.ofReal (∫ θ in -π..π, (HH rm x i (ray θ))⁻¹ ^ 2 / 2) ≤ volume (C i) := fun i => by
    --> i : Fin N  ⊢ ENNReal.ofReal (∫ (θ : ℝ) in -π..π, (HH rm x i (ray θ))⁻¹ ^ 2 / 2) ≤ volume (C i)
    rw [← lintegral_indicator_one (m i), ← lintegral_add_left_eq_self _ (x i), ← Complex.lintegral_comp_polarCoord_symm, polarCoord_target, Measure.volume_eq_prod, ← Measure.prod_restrict,
      lintegral_prod_symm', intervalIntegral.integral_of_le pp, integral_Ioc_eq_integral_Ioo, ofReal_integral_eq_lintegral_ofReal ((c i).integrableOn_Icc.mono_set Set.Ioo_subset_Icc_self) (.of_forall fun _ => by positivity)]
    swap; /-> ⊢ Measurable fun p => ENNReal.ofReal p.1 • (C i).indicator 1 (x i + ↑Complex.polarCoord.symm p) -/ · exact Measurable.mul (by fun_prop) ((measurable_one.indicator (m i)).comp (by simp only [Complex.polarCoord_symm_apply]; /-> ⊢ Measurable fun p => x i + ↑p.1 * (↑(cos p.2) + ↑(sin p.2) * Complex.I) -/ fun_prop))
    --> ⊢ ∫⁻ (x_1 : ℝ) in Set.Ioo (-π) π, ENNReal.ofReal ((HH rm x i (ray x_1))⁻¹ ^ 2 / 2) ∂volume ≤ ∫⁻ (y : ℝ) in Set.Ioo (-π) π, ∫⁻ (x_1 : ℝ) in Set.Ioi 0, ENNReal.ofReal (x_1, y).1 • (C i).indicator 1 (x i + ↑Complex.polarCoord.symm (x_1, y))
    refine lintegral_mono fun θ => le_trans (le_of_eq ?_) (lintegral_mono_set (Set.Ioo_subset_Ioi_self (a := (HH rm x i (ray θ))⁻¹)))
    --> θ : ℝ
    --> ⊢ ENNReal.ofReal ((HH rm x i (ray θ))⁻¹ ^ 2 / 2) = ∫⁻ (x_1 : ℝ) in Set.Ioo 0 (HH rm x i (ray θ))⁻¹, ENNReal.ofReal (x_1, θ).1 • (C i).indicator 1 (x i + ↑Complex.polarCoord.symm (x_1, θ))
    rw [setLIntegral_congr_fun (g := fun r => .ofReal r) measurableSet_Ioo, ← ofReal_integral_eq_lintegral_ofReal (continuous_id'.integrableOn_Icc.mono_set Set.Ioo_subset_Icc_self)
      (ae_restrict_of_forall_mem (measurableSet_Ioo (a := (0 : ℝ))) fun _ h => h.1.le), ← integral_Ioc_eq_integral_Ioo, ← intervalIntegral.integral_of_le (rho_mem r0).1]
    --> ⊢ ENNReal.ofReal ((HH rm x i (ray θ))⁻¹ ^ 2 / 2) = ENNReal.ofReal (∫ (x : ℝ) in 0..(HH rm x i (ray θ))⁻¹, x)
    · simp
    --> ⊢ Set.EqOn (fun x_1 => …) (fun r => ENNReal.ofReal r) (Set.Ioo 0 (HH rm x i (ray θ))⁻¹)
    intro r ⟨a, b⟩
    --> r : ℝ;  a : 0 < r;  b : r < (HH rm x i (ray θ))⁻¹  ⊢ … r = (fun r => ENNReal.ofReal r) r
    have e : Complex.polarCoord.symm (r, θ) = r • ray θ := by simp [ray, Complex.exp_mul_I, mul_add]
    have n : ‖r • ray θ‖ = r := by simp [a.le]
    beta_reduce; rw [e, Set.indicator_of_mem]; /-> ⊢ ENNReal.ofReal (r, θ).1 • 1 (x i + r • ray θ) = ENNReal.ofReal r -/ · simp
    --> ⊢ x i + r • ray θ ∈ C i
    refine ⟨by rw [add_sub_cancel_left, n]; exact b.trans_le (rho_mem r0).2, fun j h => ?_⟩
    --> j : Fin N;  h : j ≠ i  ⊢ ‖x i + r • ray θ - x i‖ ^ 2 < ‖x i + r • ray θ - x j‖ ^ 2
    have y0 := sub_ne_zero.2 (inj.ne h)
    --> y0 : x j - x i ≠ 0
    have := (le_HH j).trans_lt ((lt_inv_comm₀ a (HH_pos r0)).1 b)
    --> this : hh (x j - x i) (ray θ) < r⁻¹
    rw [hh_eq, div_lt_iff₀ (by positivity), lt_inv_mul_iff₀ a, dot_inner] at this
    --> this : r * (2 * inner ℝ (ray θ) (x j - x i)) < ‖x j - x i‖ ^ 2
    rw [add_sub_cancel_left, show x i + r • ray θ - x j = r • ray θ - (x j - x i) by ring, norm_sub_sq_real, real_inner_smul_left]; /-> ⊢ ‖r • ray θ‖ ^ 2 < ‖r • ray θ‖ ^ 2 - 2 * (r * inner ℝ (ray θ) (x j - x i)) + ‖x j - x i‖ ^ 2 -/ linarith
  let S := univ.filter fun i => Metric.ball (x i) rm ⊆ J
  have k : ∑ i ∈ S, ∫ θ in -π..π, (HH rm x i (ray θ))⁻¹ ^ 2 / 2 ≤ A := by
    rw [← ENNReal.ofReal_le_ofReal_iff A0, ENNReal.ofReal_sum_of_nonneg fun i _ => intervalIntegral.integral_nonneg pp fun _ _ => by positivity]
    --> ⊢ ∑ i ∈ S, ENNReal.ofReal (∫ (u : ℝ) in -π..π, (HH rm x i (ray u))⁻¹ ^ 2 / 2) ≤ ENNReal.ofReal A
    refine (sum_le_sum fun i _ => v i).trans (le_trans ?_ hJ)
    --> ⊢ ∑ i ∈ S, volume (C i) ≤ volume J
    rw [← measure_biUnion_finset (fun i _ j _ h => Set.disjoint_left.2 fun z (a : z ∈ C i) (b : z ∈ C j) => (a.2 j h.symm).asymm (b.2 i h)) fun i _ => m i]
    --> ⊢ volume (⋃ b ∈ S, C b) ≤ volume J
    exact measure_mono (Set.iUnion₂_subset fun i h z a => (mem_filter.1 h).2 (mem_ball_iff_norm.2 a.1))
  refine le_trans ?_ (add_le_add k le_rfl)
  --> ⊢ … ≤ (∑ i ∈ S, ∫ (θ : ℝ) in -π..π, (HH rm x i (ray θ))⁻¹ ^ 2 / 2) + π * rm ^ 2 * ∑ i, out (x i)
  rw [sum_filter, mul_sum, ← sum_add_distrib]
  --> ⊢ … ≤ ∑ x_1, ((if Metric.ball (x x_1) rm ⊆ J then ∫ (θ : ℝ) in -π..π, (HH rm x x_1 (ray θ))⁻¹ ^ 2 / 2 else 0) + π * rm ^ 2 * out (x x_1))
  refine sum_le_sum fun i _ => ?_
  --> i : Fin N;  x✝ : i ∈ univ
  --> ⊢ … ≤ (if Metric.ball (x i) rm ⊆ J then ∫ (θ : ℝ) in -π..π, (HH rm x i (ray θ))⁻¹ ^ 2 / 2 else 0) + π * rm ^ 2 * out (x i)
  split_ifs with h
  --> h : Metric.ball (x i) rm ⊆ J
  --> ⊢ … ≤ (∫ (θ : ℝ) in -π..π, (HH rm x i (ray θ))⁻¹ ^ 2 / 2) + π * rm ^ 2 * out (x i)
  · exact le_add_of_nonneg_right (mul_nonneg (by positivity) ((ho _).elim zero_le_one.trans And.left))
  --> h : ¬Metric.ball (x i) rm ⊆ J
  --> ⊢ ∫ (θ : ℝ) in -π..π, (HH rm x i (ray θ))⁻¹ ^ 2 / 2 ≤ 0 + π * rm ^ 2 * out (x i)
  refine (intervalIntegral.integral_mono pp ((c i).intervalIntegrable _ _) (intervalIntegrable_const (c := rm ^ 2 / 2)) fun θ => by dsimp only; gcongr; exacts [(rho_mem r0).1, (rho_mem r0).2]).trans ?_
  --> ⊢ ∫ (u : ℝ) in -π..π, rm ^ 2 / 2 ≤ 0 + π * rm ^ 2 * out (x i)
  rw [intervalIntegral.integral_const, smul_eq_mul]
  --> ⊢ (π - -π) * (rm ^ 2 / 2) ≤ 0 + π * rm ^ 2 * out (x i)
  linarith [mul_le_mul_of_nonneg_left ((ho (x i)).resolve_right fun a => h a.2) (by positivity : 0 ≤ π * rm ^ 2)]
end Dip
end

/-! # Cell moments and edge integrals are locally Lipschitz; their derivatives; Barta's inequality -/
noncomputable section
namespace Dip
open Finset Filter Topology Real Classical Asymptotics
variable {N : ℕ} {E F G : Type} [NormedAddCommGroup E] [NormedAddCommGroup F] [NormedAddCommGroup G] [NormedSpace ℝ E] [NormedSpace ℝ F] [NormedSpace ℝ G]

/-- Lipschitz near a point. -/
def LL (f : E → F) (x : E) : Prop := (fun p : E × E => f p.1 - f p.2) =O[𝓝 (x, x)] fun p => p.1 - p.2
namespace LL
variable {f g : E → F} {x : E}
theorem of (h : ContDiffAt ℝ 1 f x) : LL f x := (h.hasStrictFDerivAt one_ne_zero).isBigO_sub
theorem lip (h : LL f x) : ∃ K, ∃ t ∈ 𝓝 x, LipschitzOnWith K f t := by
  obtain ⟨C, h⟩ := h.bound
  --> C : ℝ;  h : ∀ᶠ (x : E × E) in 𝓝 (x, x), ‖f x.1 - f x.2‖ ≤ C * ‖x.1 - x.2‖
  rw [nhds_prod_eq, eventually_prod_self_iff'] at h
  --> h : ∃ t ∈ 𝓝 x, ∀ x ∈ t, ∀ y ∈ t, ‖f (x, y).1 - f (x, y).2‖ ≤ C * ‖(x, y).1 - (x, y).2‖
  obtain ⟨t, a, b⟩ := h
  --> h : LL f x;  t : Set E;  a : t ∈ 𝓝 x
  --> b : ∀ x ∈ t, ∀ y ∈ t, ‖f (x, y).1 - f (x, y).2‖ ≤ C * ‖(x, y).1 - (x, y).2‖
  exact ⟨_, t, a, .of_dist_le' (K := C) (by simpa only [dist_eq_norm] using b)⟩
theorem cont (h : LL f x) : ContinuousAt f x := let ⟨_, _, a, b⟩ := h.lip; b.continuousOn.continuousAt a
theorem pull {k : F × F → G} (h : LL f x) (a : k =O[𝓝 (f x, f x)] fun p => p.1 - p.2) : (fun p : E × E => k (f p.1, f p.2)) =O[𝓝 (x, x)] fun p => p.1 - p.2 :=
  (a.comp_tendsto (h.cont.prodMap_nhds h.cont)).trans h
theorem bin {g : E → G} (k : F × G → ℂ) (a : LL f x) (b : LL g x) (h : ContDiff ℝ 1 k) : LL (fun x => k (f x, g x)) x :=
  pull (f := fun x => (f x, g x)) (a.prod_left b) (of h.contDiffAt)
theorem sum {ι} {s : Finset ι} {f : ι → E → F} (h : ∀ i ∈ s, LL (f i) x) : LL (fun x => ∑ i ∈ s, f i x) x := by
  simp only [LL, ← sum_sub_distrib]; /-> ⊢ (fun p => ∑ x ∈ s, (f x p.1 - f x p.2)) =O[𝓝 (x, x)] fun p => p.1 - p.2 -/ exact IsBigO.fun_sum h
end LL

theorem lip_parts {f f' : Cfg N → ℝ} {v : Cfg N} (c : HasCompactSupport f) (l : ∀ x, LL f x) (d : ∀ᵐ x, HasDerivAt (fun t : ℝ => f (x + t • v)) (f' x) 0) :
    Integrable f' ∧ ∫ x, f' x = 0 := by
  have cf : Continuous f := continuous_iff_continuousAt.2 fun x => (l x).cont
  obtain ⟨K, hK⟩ := (LocallyLipschitz.locallyLipschitzOn fun x => (l x).lip).exists_lipschitzOnWith_of_compact (IsCompact.cthickening (r := 1) c)
  --> K : NNReal;  hK : LipschitzOnWith K f (Metric.cthickening 1 (tsupport f))
  have I : Integrable f := cf.integrable_of_hasCompactSupport c
  have IB := (integrableOn_const (C := K * ‖v‖) (IsCompact.cthickening (r := 1) c).measure_ne_top (μ := volume)).integrable_indicator Metric.isClosed_cthickening.measurableSet
  --> IB : Integrable ((Metric.cthickening 1 (tsupport f)).indicator fun x => ↑K * ‖v‖) volume
  have b : ∀ᶠ t : ℝ in 𝓝[≠] 0, ∀ x, ‖t⁻¹ * (f (x + t • v) - f x)‖ ≤ (Metric.cthickening 1 (tsupport f)).indicator (fun _ => K * ‖v‖) x := by
    filter_upwards [self_mem_nhdsWithin, nhdsWithin_le_nhds (ContinuousAt.eventually_lt (f := fun t : ℝ => ‖t • v‖) (g := fun _ => 1) (x₀ := 0) (by fun_prop) (by fun_prop) (by simp))] with t (t0 : t ≠ 0) (t1 : _ < _) x
    --> t : ℝ;  t0 : t ≠ 0;  t1 : ‖t • v‖ < 1;  x : Cfg N
    by_cases z : f (x + t • v) = 0 ∧ f x = 0
    --> z : f (x + t • v) = 0 ∧ f x = 0
    · rw [z.1, z.2]; simp only [sub_self, mul_zero, norm_zero]; /-> ⊢ 0 ≤ (Metric.cthickening 1 (tsupport f)).indicator (fun x => ↑K * ‖v‖) x -/ exact Set.indicator_nonneg (fun _ _ => by positivity) _
    --> z : ¬(f (x + t • v) = 0 ∧ f x = 0)
    have m : x + t • v ∈ Metric.cthickening 1 (tsupport f) ∧ x ∈ Metric.cthickening 1 (tsupport f) := by
      rcases not_and_or.1 z with z | z <;> constructor <;> exact Metric.mem_cthickening_of_dist_le _ _ _ _ (subset_tsupport f z) (by simp [t1.le])
    rw [Set.indicator_of_mem m.2, norm_mul, norm_inv, inv_mul_le_iff₀ (by positivity)]
    --> ⊢ ‖f (x + t • v) - f x‖ ≤ ‖t‖ * (↑K * ‖v‖)
    exact (hK.norm_sub_le m.1 m.2).trans_eq (by rw [add_sub_cancel_left, norm_smul]; /-> ⊢ ↑K * (‖t‖ * ‖v‖) = ‖t‖ * (↑K * ‖v‖) -/ ring)
  --> b : ∀ᶠ (t : ℝ) in 𝓝[≠] 0, ∀ (x : Cfg N), ‖t⁻¹ * (f (x + t • v) - f x)‖ ≤ (Metric.cthickening 1 (tsupport f)).indicator (fun x => ↑K * ‖v‖) x
  have t : ∀ᵐ x, Tendsto (fun t : ℝ => t⁻¹ * (f (x + t • v) - f x)) (𝓝[≠] 0) (𝓝 (f' x)) := d.mono fun x h => by simpa using h.tendsto_slope_zero
  have m : ∀ t : ℝ, AEStronglyMeasurable fun x => t⁻¹ * (f (x + t • v) - f x) := fun t => Continuous.aestronglyMeasurable (by fun_prop)
  refine ⟨IB.mono' (aestronglyMeasurable_of_tendsto_ae _ m t) (t.mono fun x h => le_of_tendsto h.norm (b.mono fun _ h => h x)),
    tendsto_nhds_unique (tendsto_integral_filter_of_dominated_convergence _ (.of_forall m) (b.mono fun _ => .of_forall) IB t) ?_⟩
  --> ⊢ Tendsto (fun n => ∫ (a : Cfg N), n⁻¹ * (f (a + n • v) - f a)) (𝓝[≠] 0) (𝓝 0)
  simp [integral_const_mul, integral_sub (I.comp_add_right _) I, integral_add_right_eq_self]

theorem barta {f : Sm N} (a : CS f) {V V' : Cfg N → ℂ} (v : Cfg N) (e : ℂ) (l : ∀ x ∈ tsupport f, LL V x)
    (d : ∀ᵐ x, HasDerivAt (fun t : ℝ => V (x + t • v)) (V' x) 0) {α : ℝ} (α0 : 0 < α) :
    Pos fun x => α / 2 * (Dv v f x * Dv v f x) - (dot e (V' x) - dot e (V x) ^ 2 / α) / 2 * f x ^ 2 := by
  simp only [dot_inner]
  --> ⊢ Pos fun x => … - (inner ℝ e (V' x) - inner ℝ e (V x) ^ 2 / α) / 2 * ↑f x ^ 2
  obtain ⟨i, z⟩ := lip_parts (f := fun x => inner ℝ e (V x) / 2 * (f x * f x)) (v := v) (HasCompactSupport.mul_left a.left) (fun x => by
      --> x : Cfg N  ⊢ LL (fun x => inner ℝ e (V x) / 2 * (↑f x * ↑f x)) x
      by_cases h : x ∈ tsupport f
      --> h : x ∈ tsupport ↑f
      · exact LL.pull (f := fun x => (V x, f x)) ((l x h).prod_left (LL.of (f.smooth.of_le (by simp)).contDiffAt))
          (LL.of (f := fun p : ℂ × ℝ => inner ℝ e p.1 / 2 * (p.2 * p.2)) (((contDiffAt_const.inner ℝ contDiffAt_fst).div_const 2).mul (by fun_prop)))
      --> h : x ∉ tsupport ↑f
      · exact .of ((contDiffAt_const (c := (0 : ℝ))).congr_of_eventuallyEq ((notMem_tsupport_iff_eventuallyEq.1 h).mono fun y (h : f y = 0) => by simp [h])))
    (d.mono fun x h => (((hasDerivAt_const _ e).inner ℝ h).div_const 2).fun_mul ((Dv_line f x v).fun_mul (Dv_line f x v)))
  --> i : Integrable (fun x => (inner ℝ e (V' x) + inner ℝ 0 (V (x + 0 • v))) / 2 * (↑f (x + 0 • v) * ↑f (x + 0 • v)) + inner ℝ e (V (x + 0 • v)) / 2 * (↑((Dv v) f) x * ↑f (x + 0 • v) + ↑f (x + 0 • v) * ↑((Dv v) f) x)) volume
  --> z : ∫ (x : Cfg N), (inner ℝ e (V' x) + inner ℝ 0 (V (x + 0 • v))) / 2 * (↑f (x + 0 • v) * ↑f (x + 0 • v)) + inner ℝ e (V (x + 0 • v)) / 2 * (↑((Dv v) f) x * ↑f (x + 0 • v) + ↑f (x + 0 • v) * ↑((Dv v) f) x) = 0
  refine ⟨_, i.fun_neg, by rw [integral_neg, z, neg_zero], .of_forall fun x => ?_⟩
  --> x : Cfg N
  --> ⊢ -((inner ℝ e (V' x) + inner ℝ 0 (V (x + 0 • v))) / 2 * (↑f (x + 0 • v) * ↑f (x + 0 • v)) + inner ℝ e (V (x + 0 • v)) / 2 * (↑((Dv v) f) x * ↑f (x + 0 • v) + ↑f (x + 0 • v) * ↑((Dv v) f) x)) ≤ (fun x => …) x
  simp only [zero_smul, add_zero, inner_zero_left]
  --> ⊢ -(inner ℝ e (V' x) / 2 * (↑f x * ↑f x) + inner ℝ e (V x) / 2 * (↑((Dv v) f) x * ↑f x + ↑f x * ↑((Dv v) f) x)) ≤ …
  field_simp; /-> ⊢ -(↑f x * (inner ℝ e (V' x) * ↑f x + inner ℝ e (V x) * ↑((Dv v) f) x * (1 + 1)) * α) ≤ ↑((Dv v) f) x ^ 2 * α ^ 2 - ↑f x ^ 2 * (inner ℝ e (V' x) * α - inner ℝ e (V x) ^ 2) -/ nlinarith [sq_nonneg (α * Dv v f x + inner ℝ e (V x) * f x)]

def move (x : Cfg N) (j : Fin N) (e : ℂ) (s : ℝ) : Cfg N := x + s • (Pi.single j e : Cfg N)
variable {rm : ℝ} {x : Cfg N} {i j : Fin N}
@[simp] theorem move_zero (e : ℂ) : move x j e 0 = x := by simp [move]
theorem move_self (e : ℂ) (s : ℝ) : move x j e s j = x j + s • e := by simp [move]
theorem move_ne (h : i ≠ j) (e : ℂ) (s : ℝ) : move x j e s i = x i := by simp [move, h]
theorem move_sub (h : j ≠ i) (e : ℂ) (s : ℝ) : move x j e s j - move x j e s i = x j - x i + s • e := by rw [move_self, move_ne h.symm]; /-> ⊢ x j + s • e - x i = x j - x i + s • e -/ ring
theorem d_line (y e : ℂ) : HasDerivAt (fun t : ℝ => y + t • e) e 0 := (((hasDerivAt_id' (0 : ℝ)).smul_const e).const_add y).congr_deriv (by simp)
theorem d_aff {f : ℝ → ℝ} (b : ℝ) (h : ∀ t, f t = f 0 + t * b) : HasDerivAt f b 0 := (((hasDerivAt_id' (0 : ℝ)).mul_const b).const_add _).conv h (by simp)
theorem d_norm {y : ℂ} (h : y ≠ 0) (e : ℂ) : HasDerivAt (fun t : ℝ => ‖y + t • e‖) (dot y e / ‖y‖) 0 :=
  ((d_line y e).norm_sq.sqrt (by simpa)).conv (fun t => by simp) (by rw [zero_smul, add_zero, sqrt_sq (norm_nonneg _), dot_inner]; /-> ⊢ inner ℝ y e / ‖y‖ = 2 * inner ℝ y e / (2 * ‖y‖) -/ ring)

/-- An angular moment of a function of the radius of the cell. -/
def Mk (rm : ℝ) (u : ℝ → ℝ) (s : ℕ) (x : Cfg N) (i : Fin N) : ℂ := ∫ θ in -π..π, u (HH rm x i (ray θ))⁻¹ • ray θ ^ s
theorem Mk_le (r0 : 0 < rm) {u : ℝ → ℝ} {Z : ℝ} (h : ∀ r ∈ Set.Icc 0 rm, |u r| ≤ Z) (s : ℕ) : ‖Mk rm u s x i‖ ≤ 2 * π * Z :=
  (intervalIntegral.norm_integral_le_of_norm_le_const (C := Z) fun θ _ => by simpa using h _ (rho_mem r0)).trans_eq (by rw [abs_of_pos (by linarith [pi_pos])]; /-> ⊢ Z * (π - -π) = 2 * π * Z -/ ring)
section
variable (r0 : 0 < rm) {u : ℝ → ℝ} (hu : ContDiff ℝ 1 u) (inj : Function.Injective x)
include r0 hu
theorem Mk_int (s : ℕ) (x : Cfg N) (i : Fin N) : Continuous fun θ => u (HH rm x i (ray θ))⁻¹ • ray θ ^ s := (hu.continuous.comp (rho_cont r0 x i)).smul (by fun_prop)
include inj
theorem rho_lip (i : Fin N) (s : ℕ) : ∃ C, ∀ᶠ p : Cfg N × Cfg N in 𝓝 (x, x), ∀ θ,
    ‖u (HH rm p.1 i (ray θ))⁻¹ • ray θ ^ s - u (HH rm p.2 i (ray θ))⁻¹ • ray θ ^ s‖ ≤ C * ‖p.1 - p.2‖ := by
  obtain ⟨K, hK⟩ := hu.locallyLipschitz.locallyLipschitzOn.exists_lipschitzOnWith_of_compact (isCompact_Icc (a := 0) (b := rm))
  --> K : NNReal;  hK : LipschitzOnWith K u (Set.Icc 0 rm)
  let W : Cfg N → Cfg N := fun x j => inv2 (x j - x i)
  obtain ⟨C, hC⟩ := (LL.of (f := W) (x := x) (contDiffAt_pi.2 fun j => by
    --> j : Fin N  ⊢ ContDiffAt ℝ 1 (fun x => W x j) x
    by_cases h : j = i; /-> h : j = i -/ · simp only [W, h, sub_self]; /-> ⊢ ContDiffAt ℝ 1 (fun x => inv2 0) x -/ fun_prop
    --> h : ¬j = i
    exact ContDiffAt.smul (contDiffAt_const.div (ContDiffAt.norm_sq ℝ (by fun_prop)) (by simpa [sub_eq_zero] using inj.ne h)) (by fun_prop))).bound
  --> C : ℝ;  hC : ∀ᶠ (x : Cfg N × Cfg N) in 𝓝 (x, x), ‖W x.1 - W x.2‖ ≤ C * ‖x.1 - x.2‖
  have a : ∀ y z θ, HH rm y i (ray θ) - HH rm z i (ray θ) ≤ ‖W y - W z‖ := fun y z θ => sub_le_iff_le_add.2 (HH_le.2 ⟨le_add_of_nonneg_of_le (norm_nonneg _) (le_max_left _ _), fun j => by
    --> y z : Cfg N;  θ : ℝ;  j : Fin N  ⊢ hh (y j - y i) (ray θ) ≤ ‖W y - W z‖ + HH rm z i (ray θ)
    have := (abs_le.1 (dot_abs (ray θ) (W y j - W z j))).2
    --> this : dot (ray θ) (W y j - W z j) ≤ ‖ray θ‖ * ‖W y j - W z j‖
    rw [ray_norm, one_mul, dot_inner, inner_sub_right, ← dot_inner, ← dot_inner] at this
    --> this : dot (ray θ) (W y j) - dot (ray θ) (W z j) ≤ ‖W y j - W z j‖
    exact (sub_le_iff_le_add.1 this).trans (add_le_add (norm_le_pi_norm (W y - W z) j) (le_HH j))⟩)
  refine ⟨K * (rm * rm * C), hC.mono fun p h θ => ?_⟩
  --> p : Cfg N × Cfg N;  h : ‖W p.1 - W p.2‖ ≤ C * ‖p.1 - p.2‖;  θ : ℝ
  --> ⊢ … ≤ ↑K * (rm * rm * C) * ‖p.1 - p.2‖
  rw [← sub_smul, norm_smul, norm_pow, ray_norm, one_pow, mul_one, mul_assoc]
  --> ⊢ ‖u (HH rm p.1 i (ray θ))⁻¹ - u (HH rm p.2 i (ray θ))⁻¹‖ ≤ ↑K * (rm * rm * C * ‖p.1 - p.2‖)
  refine (hK.norm_sub_le (rho_mem r0) (rho_mem r0)).trans (mul_le_mul_of_nonneg_left ?_ K.2)
  --> ⊢ ‖(HH rm p.1 i (ray θ))⁻¹ - (HH rm p.2 i (ray θ))⁻¹‖ ≤ rm * rm * C * ‖p.1 - p.2‖
  have b : ∀ y : Cfg N, |(HH rm y i (ray θ))⁻¹| ≤ rm := fun y => (abs_of_nonneg (rho_mem r0).1).trans_le (rho_mem r0).2
  rw [inv_sub_inv' (HH_pos r0).ne' (HH_pos r0).ne']
  --> ⊢ ‖(HH rm p.1 i (ray θ))⁻¹ * (HH rm p.2 i (ray θ) - HH rm p.1 i (ray θ)) * (HH rm p.2 i (ray θ))⁻¹‖ ≤ rm * rm * C * ‖p.1 - p.2‖
  exact (abs_mul_le' (abs_mul_le' (b _) ((abs_sub_le_iff.2 ⟨(a _ _ θ).trans_eq (norm_sub_rev _ _), a _ _ θ⟩).trans h)) (b _)).trans_eq (by ring)
theorem Mk_ll (i : Fin N) (s : ℕ) : LL (Mk rm u s · i) x := by
  obtain ⟨C, h⟩ := rho_lip r0 hu inj i s
  --> C : ℝ
  --> h : ∀ᶠ (p : Cfg N × Cfg N) in 𝓝 (x, x), ∀ (θ : ℝ), ‖u (HH rm p.1 i (ray θ))⁻¹ • ray θ ^ s - u (HH rm p.2 i (ray θ))⁻¹ • ray θ ^ s‖ ≤ C * ‖p.1 - p.2‖
  refine IsBigO.of_bound (C * |π - -π|) (h.mono fun p h => ?_)
  --> p : Cfg N × Cfg N
  --> h : ∀ (θ : ℝ), ‖u (HH rm p.1 i (ray θ))⁻¹ • ray θ ^ s - u (HH rm p.2 i (ray θ))⁻¹ • ray θ ^ s‖ ≤ C * ‖p.1 - p.2‖
  --> ⊢ ‖(fun x => Mk rm u s x i) p.1 - (fun x => Mk rm u s x i) p.2‖ ≤ C * |π - -π| * ‖p.1 - p.2‖
  simp only [Mk]; rw [← intervalIntegral.integral_sub ((Mk_int r0 hu ..).intervalIntegrable _ _) ((Mk_int r0 hu ..).intervalIntegrable _ _), mul_right_comm]
  --> ⊢ ‖∫ (x : ℝ) in -π..π, u (HH rm p.1 i (ray x))⁻¹ • ray x ^ s - u (HH rm p.2 i (ray x))⁻¹ • ray x ^ s‖ ≤ C * ‖p.1 - p.2‖ * |π - -π|
  exact intervalIntegral.norm_integral_le_of_norm_le_const fun θ _ => h θ
theorem Mk_deriv {u' : ℝ → ℝ} (du : ∀ r, HasDerivAt u (u' r) r) (ij : j ≠ i) (s : ℕ) (e : ℂ) : HasDerivAt (fun t => Mk rm u s (move x j e t) i)
    (∫ t in Ed rm x i j, (u' (ro (x j - x i) t) / ro (x j - x i) t ^ (s + 1) * (‖x j - x i‖ / 2 * dot (x j - x i) e - t * cross (x j - x i) e) / ‖x j - x i‖ ^ 2) • ctr (x j - x i) t ^ s) 0 := by
  have y0 := sub_ne_zero.2 (inj.ne ij)
  --> y0 : x j - x i ≠ 0
  refine HasDerivAt.congr_deriv ?_ ((ray_edge r0 y0 fun n r => (u' r * ((dot (x j - x i) e - r * dot n e) * 2 * r / ‖x j - x i‖ ^ 2)) • n ^ s).trans (integral_congr_ae (.of_forall fun t => ?_)))
  swap
  --> t : ℝ
  --> ⊢ (fun t => (cos (del (x j - x i) t) / ro (x j - x i) t) • (u' (ro (x j - x i) t) * ((dot (x j - x i) e - ro (x j - x i) t * dot (ray ((x j - x i).arg + del (x j - x i) t)) e) * 2 * ro (x j - x i) t / ‖x j - x i‖ ^ 2)) • ray ((x j - x i).arg + del (x j - x i) t) ^ s) t = (fun t => …) t
  · generalize x j - x i = y at *
    --> y : ℂ;  y0 : y ≠ 0
    --> ⊢ (fun t => (cos (del y t) / ro y t) • (u' (ro y t) * ((dot y e - ro y t * dot (ray (y.arg + del y t)) e) * 2 * ro y t / ‖y‖ ^ 2)) • ray (y.arg + del y t) ^ s) t = (fun t => (u' (ro y t) / ro y t ^ (s + 1) * (‖y‖ / 2 * dot y e - t * cross y e) / ‖y‖ ^ 2) • ctr y t ^ s) t
    have := ro_pos y0 t
    --> this : 0 < ro y t
    simp only [ray_del y0, smul_pow, smul_smul, cos_del y0, dot, Complex.smul_re, Complex.smul_im, inv_pow, pow_succ _ s]; congr 1
    --> ⊢ ‖y‖ / 2 / ro y t / ro y t * (u' (ro y t) * ((y.re * e.re + y.im * e.im - ro y t * ((ro y t)⁻¹ • (ctr y t).re * e.re + (ro y t)⁻¹ • (ctr y t).im * e.im)) * 2 * ro y t / ‖y‖ ^ 2) * (ro y t ^ s)⁻¹) = u' (ro y t) / (ro y t ^ s * ro y t) * (‖y‖ / 2 * (y.re * e.re + y.im * e.im) - t * cross y e) / ‖y‖ ^ 2
    simp [ctr, cross]; field_simp; /-> ⊢ u' (ro y t) * (‖y‖ * 2 * (y.re * e.re + y.im * e.im) - (e.re * (‖y‖ * y.re - 2 * y.im * t) + e.im * (2 * y.re * t + ‖y‖ * y.im))) = u' (ro y t) * (‖y‖ * (y.re * e.re + y.im * e.im) - 2 * t * (y.re * e.im - e.re * y.im)) -/ ring
  --> ⊢ HasDerivAt … (∫ (θ : ℝ) in -π..π, if hh (x j - x i) (ray θ) = HH rm x i (ray θ) then (u' (HH rm x i (ray θ))⁻¹ * ((dot (x j - x i) e - (HH rm x i (ray θ))⁻¹ * dot (ray θ) e) * 2 * (HH rm x i (ray θ))⁻¹ / ‖x j - x i‖ ^ 2)) • ray θ ^ s else 0) 0
  obtain ⟨C, h⟩ := rho_lip r0 hu inj i s
  --> C : ℝ
  --> h : ∀ᶠ (p : Cfg N × Cfg N) in 𝓝 (x, x), ∀ (θ : ℝ), ‖u (HH rm p.1 i (ray θ))⁻¹ • ray θ ^ s - u (HH rm p.2 i (ray θ))⁻¹ • ray θ ^ s‖ ≤ C * ‖p.1 - p.2‖
  rw [hasDerivAt_iff_tendsto_slope_zero]
  --> ⊢ Tendsto (fun t => t⁻¹ • (Mk rm u s (move x j e (0 + t)) i - Mk rm u s (move x j e 0) i)) (𝓝[≠] 0) (𝓝 …)
  simp only [zero_add, move_zero, Mk, ← intervalIntegral.integral_sub ((Mk_int r0 hu ..).intervalIntegrable _ _) ((Mk_int r0 hu ..).intervalIntegrable _ _), ← intervalIntegral.integral_smul]
  --> ⊢ Tendsto (fun t => ∫ (x_1 : ℝ) in -π..π, t⁻¹ • (u (HH rm (move x j e t) i (ray x_1))⁻¹ • ray x_1 ^ s - u (HH rm x i (ray x_1))⁻¹ • ray x_1 ^ s)) (𝓝[≠] 0) …
  refine intervalIntegral.tendsto_integral_filter_of_dominated_convergence (fun _ => C * ‖e‖) (.of_forall fun t => (((Mk_int r0 hu ..).sub (Mk_int r0 hu ..)).const_smul t⁻¹).aestronglyMeasurable) ?_ intervalIntegrable_const ?_
  --> ⊢ ∀ᶠ (n : ℝ) in 𝓝[≠] 0, ∀ᵐ (x_1 : ℝ), x_1 ∈ Set.uIoc (-π) π → ‖n⁻¹ • (u (HH rm (move x j e n) i (ray x_1))⁻¹ • ray x_1 ^ s - …)‖ ≤ C * ‖e‖
  · filter_upwards [self_mem_nhdsWithin, ((Continuous.tendsto' (f := fun t => (move x j e t, x)) (by unfold move; fun_prop) 0 _ (by simp)).eventually h).filter_mono nhdsWithin_le_nhds] with t (t0 : t ≠ 0) h
    --> t : ℝ;  t0 : t ≠ 0
    --> h : ∀ (θ : ℝ), ‖u (HH rm (move x j e t) i (ray θ))⁻¹ • ray θ ^ s - u (HH rm x i (ray θ))⁻¹ • ray θ ^ s‖ ≤ C * ‖move x j e t - x‖
    --> ⊢ ∀ᵐ (x_1 : ℝ), x_1 ∈ Set.uIoc (-π) π → ‖t⁻¹ • (u (HH rm (move x j e t) i (ray x_1))⁻¹ • ray x_1 ^ s - …)‖ ≤ C * ‖e‖
    refine .of_forall fun θ _ => ?_
    --> θ : ℝ;  x✝ : θ ∈ Set.uIoc (-π) π
    --> ⊢ ‖t⁻¹ • (u (HH rm (move x j e t) i (ray θ))⁻¹ • ray θ ^ s - u (HH rm x i (ray θ))⁻¹ • ray θ ^ s)‖ ≤ C * ‖e‖
    rw [norm_smul, norm_inv, inv_mul_le_iff₀ (by positivity)]
    --> ⊢ ‖u (HH rm (move x j e t) i (ray θ))⁻¹ • ray θ ^ s - u (HH rm x i (ray θ))⁻¹ • ray θ ^ s‖ ≤ ‖t‖ * (C * ‖e‖)
    exact (h θ).trans_eq (by simp [move, norm_smul, Pi.norm_single]; /-> ⊢ C * (|t| * ‖e‖) = |t| * (C * ‖e‖) -/ ring)
  --> ⊢ ∀ᵐ (x_1 : ℝ), x_1 ∈ Set.uIoc (-π) π → Tendsto (fun n => n⁻¹ • (u (HH rm (move x j e n) i (ray x_1))⁻¹ • ray x_1 ^ s - …)) (𝓝[≠] 0) (𝓝 (if hh (x j - x i) (ray x_1) = HH rm x i (ray x_1) then (u' (HH rm x i (ray x_1))⁻¹ * ((dot (x j - x i) e - (HH rm x i (ray x_1))⁻¹ * dot (ray x_1) e) * 2 * (HH rm x i (ray x_1))⁻¹ / ‖x j - x i‖ ^ 2)) • ray x_1 ^ s else 0))
  filter_upwards [no_ties r0 inj i] with θ nt _
  --> θ : ℝ
  --> nt : ∀ (j : Fin N), j ≠ i → hh (x j - x i) (ray θ) ≠ rm⁻¹ ∧ ∀ (k : Fin N), j ≠ k → hh (x j - x i) (ray θ) ≠ hh (x k - x i) (ray θ)
  --> a✝ : θ ∈ Set.uIoc (-π) π
  --> ⊢ Tendsto (fun n => n⁻¹ • (u (HH rm (move x j e n) i (ray θ))⁻¹ • ray θ ^ s - u (HH rm x i (ray θ))⁻¹ • ray θ ^ s)) (𝓝[≠] 0) (𝓝 (if hh (x j - x i) (ray θ) = HH rm x i (ray θ) then (u' (HH rm x i (ray θ))⁻¹ * ((dot (x j - x i) e - (HH rm x i (ray θ))⁻¹ * dot (ray θ) e) * 2 * (HH rm x i (ray θ))⁻¹ / ‖x j - x i‖ ^ 2)) • ray θ ^ s else 0))
  suffices HasDerivAt (fun t => u (HH rm (move x j e t) i (ray θ))⁻¹ • ray θ ^ s) (if hh (x j - x i) (ray θ) = HH rm x i (ray θ) then
    (u' (HH rm x i (ray θ))⁻¹ * ((dot (x j - x i) e - (HH rm x i (ray θ))⁻¹ * dot (ray θ) e) * 2 * (HH rm x i (ray θ))⁻¹ / ‖x j - x i‖ ^ 2)) • ray θ ^ s else 0) 0 by
    --> this : HasDerivAt (fun t => u (HH rm (move x j e t) i (ray θ))⁻¹ • ray θ ^ s) (if hh (x j - x i) (ray θ) = HH rm x i (ray θ) then (u' (HH rm x i (ray θ))⁻¹ * ((dot (x j - x i) e - (HH rm x i (ray θ))⁻¹ * dot (ray θ) e) * 2 * (HH rm x i (ray θ))⁻¹ / ‖x j - x i‖ ^ 2)) • ray θ ^ s else 0) 0
    simpa only [zero_add, move_zero] using this.tendsto_slope_zero
  generalize ray θ = n at *
  --> n : ℂ
  --> nt : ∀ (j : Fin N), j ≠ i → hh (x j - x i) n ≠ rm⁻¹ ∧ ∀ (k : Fin N), j ≠ k → hh (x j - x i) n ≠ hh (x k - x i) n
  --> ⊢ HasDerivAt (fun t => u (HH rm (move x j e t) i n)⁻¹ • n ^ s) (if hh (x j - x i) n = HH rm x i n then (u' (HH rm x i n)⁻¹ * ((dot (x j - x i) e - (HH rm x i n)⁻¹ * dot n e) * 2 * (HH rm x i n)⁻¹ / ‖x j - x i‖ ^ 2)) • n ^ s else 0) 0
  have d : HasDerivAt (fun t : ℝ => hh (x j - x i + t • e) n) (2 * (dot n e - hh (x j - x i) n * dot (x j - x i) e) / ‖x j - x i‖ ^ 2) 0 :=
    ((d_aff (f := fun t => 2 * dot n (x j - x i + t • e)) (2 * dot n e) fun t => by simp [dot]; ring).fun_div (d_line (x j - x i) e).norm_sq (by simpa)).conv (fun t => hh_eq ..)
      (by rw [zero_smul, add_zero, hh_eq, ← dot_inner]; /-> ⊢ 2 * (dot n e - 2 * dot n (x j - x i) / ‖x j - x i‖ ^ 2 * dot (x j - x i) e) / ‖x j - x i‖ ^ 2 = (2 * dot n e * ‖x j - x i‖ ^ 2 - 2 * dot n (x j - x i) * (2 * dot (x j - x i) e)) / (‖x j - x i‖ ^ 2) ^ 2 -/ field_simp)
  split_ifs with c
  --> c : hh (x j - x i) n = HH rm x i n  ⊢ HasDerivAt … (… • n ^ s) 0
  · have p : 0 < hh (x j - x i) n := c ▸ HH_pos r0
    refine ((((du _).comp 0 (d.fun_inv (by simpa using p.ne'))).smul_const (n ^ s)).congr_deriv (by rw [zero_smul, add_zero, ← c]; congr 2; field_simp; ring)).congr_of_eventuallyEq ?_
    --> ⊢ … =ᶠ[𝓝 0] fun y => (u ∘ fun i_1 => (hh (x j - x i + i_1 • e) n)⁻¹) y • n ^ s
    have ev : ∀ b, b < hh (x j - x i) n → ∀ᶠ t : ℝ in 𝓝 0, b < hh (x j - x i + t • e) n := fun b h => continuousAt_const.eventually_lt d.continuousAt (by simpa)
    have e2 := fun k (h : j ≠ k) => ev _ (((le_HH k).trans c.ge).lt_of_ne' ((nt j ij).2 k h))
    --> e2 : ∀ (k : Fin N), j ≠ k → ∀ᶠ (t : ℝ) in 𝓝 0, hh (x k - x i) n < hh (x j - x i + t • e) n
    simp only [← eventually_all] at e2
    --> e2 : ∀ᶠ (x_1 : ℝ) in 𝓝 0, ∀ (i_1 : Fin N), j ≠ i_1 → hh (x i_1 - x i) n < hh (x j - x i + x_1 • e) n
    filter_upwards [ev _ (((le_max_left _ _).trans c.ge).lt_of_ne' (nt j ij).1), e2] with t a b
    --> t : ℝ;  a : rm⁻¹ < hh (x j - x i + t • e) n
    --> b : ∀ (i_1 : Fin N), j ≠ i_1 → hh (x i_1 - x i) n < hh (x j - x i + t • e) n
    --> ⊢ u (HH rm (move x j e t) i n)⁻¹ • n ^ s = (u ∘ fun i_1 => (hh (x j - x i + i_1 • e) n)⁻¹) t • n ^ s
    refine congrArg (fun h : ℝ => u h⁻¹ • n ^ s) (le_antisymm (HH_le.2 ⟨a.le, fun k => ?_⟩) (move_sub ij e t ▸ le_HH j))
    --> k : Fin N  ⊢ hh (move x j e t k - move x j e t i) n ≤ hh (x j - x i + t • e) n
    by_cases h : j = k
    --> h : j = k
    · rw [← h, move_sub ij]
    --> h : ¬j = k
    · rw [move_ne ij.symm, move_ne (Ne.symm h)]; /-> ⊢ hh (x k - x i) n ≤ hh (x j - x i + t • e) n -/ exact (b k h).le
  --> c : ¬hh (x j - x i) n = HH rm x i n
  --> ⊢ HasDerivAt (fun t => u (HH rm (move x j e t) i n)⁻¹ • n ^ s) 0 0
  · refine (hasDerivAt_const _ (u (HH rm x i n)⁻¹ • n ^ s)).congr_of_eventuallyEq ?_
    --> ⊢ (fun t => u (HH rm (move x j e t) i n)⁻¹ • n ^ s) =ᶠ[𝓝 0] fun x_1 => u (HH rm x i n)⁻¹ • n ^ s
    filter_upwards [d.continuousAt.eventually_lt (continuousAt_const (y := HH rm x i n)) (by simpa using (le_HH j).lt_of_ne c)] with t a
    --> t : ℝ;  a : hh (x j - x i + t • e) n < HH rm x i n
    --> ⊢ u (HH rm (move x j e t) i n)⁻¹ • n ^ s = u (HH rm x i n)⁻¹ • n ^ s
    refine congrArg (fun h : ℝ => u h⁻¹ • n ^ s) (le_antisymm (HH_le.2 ⟨le_max_left _ _, fun k => ?_⟩) ?_)
    --> k : Fin N  ⊢ hh (move x j e t k - move x j e t i) n ≤ HH rm x i n
    · by_cases h : k = j
      --> h : k = j
      · rw [h, move_sub ij]; /-> ⊢ hh (x j - x i + t • e) n ≤ HH rm x i n -/ exact a.le
      --> h : ¬k = j
      · rw [move_ne ij.symm, move_ne h]; /-> ⊢ hh (x k - x i) n ≤ HH rm x i n -/ exact le_HH k
    --> ⊢ HH rm x i n ≤ HH rm (move x j e t) i n
    · rcases HH_cases rm x i n with h | ⟨k, h⟩ <;> rw [← h]
      --> h : rm⁻¹ = HH rm x i n  ⊢ rm⁻¹ ≤ HH rm (move x j e t) i n
      · exact le_max_left _ _
      --> k : Fin N;  h : hh (x k - x i) n = HH rm x i n  ⊢ hh (x k - x i) n ≤ HH rm (move x j e t) i n
      · refine le_trans ?_ (le_HH k); /-> ⊢ hh (x k - x i) n ≤ hh (move x j e t k - move x j e t i) n -/ rw [move_ne ij.symm, move_ne fun z : k = j => c (z ▸ h)]
end

def flips (rm : ℝ) (p q : ℝ × ℝ) : Set ℝ := {t | ¬(t * p.2 ≤ p.1 ↔ t * q.2 ≤ q.1)} ∩ Set.Icc (-rm) rm
theorem flips_small (r0 : 0 < rm) {c : ℝ × ℝ} (h : c.2 = 0 → c.1 ≠ 0) : (fun p : _ × _ => volume.real (flips rm p.1 p.2)) =O[𝓝 (c, c)] fun p => p.1 - p.2 := by
  have k : ∀ p q, ∀ t ∈ flips rm p q, |t * p.2 - p.1| ≤ (rm + 1) * ‖p - q‖ := fun p q t ⟨a, b⟩ => by
    --> p q : ℝ × ℝ;  t : ℝ;  x✝ : t ∈ flips rm p q;  a : t ∈ {t | ¬(t * p.2 ≤ p.1 ↔ t * q.2 ≤ q.1)}
    --> b : t ∈ Set.Icc (-rm) rm  ⊢ |t * p.2 - p.1| ≤ (rm + 1) * ‖p - q‖
    have u : |p.1 - q.1| ≤ _ := norm_fst_le (p - q)
    --> u : |p.1 - q.1| ≤ ‖p - q‖
    have v : |t * (p.2 - q.2)| ≤ _ := abs_mul_le' (abs_le.2 b) (norm_snd_le (p - q))
    --> v : |t * (p.2 - q.2)| ≤ rm * ‖p - q‖
    rw [abs_le] at *
    --> u : -‖p - q‖ ≤ p.1 - q.1 ∧ p.1 - q.1 ≤ ‖p - q‖
    --> v : -(rm * ‖p - q‖) ≤ t * (p.2 - q.2) ∧ t * (p.2 - q.2) ≤ rm * ‖p - q‖
    --> ⊢ -((rm + 1) * ‖p - q‖) ≤ t * p.2 - p.1 ∧ t * p.2 - p.1 ≤ (rm + 1) * ‖p - q‖
    constructor <;> by_contra! z <;> exact a ⟨fun _ => by linarith, fun _ => by linarith⟩
  by_cases z : c.2 = 0
  --> z : c.2 = 0
  · refine IsBigO.of_bound 0 ((ContinuousAt.eventually_lt (f := fun p : (ℝ × ℝ) × ℝ × ℝ => (rm + 1) * ‖p.1 - p.2‖ + rm * |p.1.2|) (g := fun p => |p.1.1|) (by fun_prop) (by fun_prop) (by simp [z, h z])).mono fun p a => ?_)
    --> p : (ℝ × ℝ) × ℝ × ℝ;  a : (rm + 1) * ‖p.1 - p.2‖ + rm * |p.1.2| < |p.1.1|
    --> ⊢ ‖volume.real (flips rm p.1 p.2)‖ ≤ 0 * ‖p.1 - p.2‖
    rw [Set.eq_empty_of_forall_notMem (s := flips rm p.1 p.2) fun t b => by linarith [k _ _ t b, abs_mul_le' (abs_le.2 b.2) (le_refl |p.1.2|), abs_sub_abs_le_abs_sub p.1.1 (t * p.1.2), abs_sub_comm p.1.1 (t * p.1.2)]]; /-> ⊢ ‖volume.real ∅‖ ≤ 0 * ‖p.1 - p.2‖ -/ simp
  --> z : ¬c.2 = 0
  refine IsBigO.of_bound (2 * (rm + 1) / (|c.2| / 2)) ((ContinuousAt.eventually_lt (f := fun p : (ℝ × ℝ) × ℝ × ℝ => |c.2| / 2) (g := fun p => |p.1.2|) (by fun_prop) (by fun_prop) (by simpa)).mono fun p a => ?_)
  --> p : (ℝ × ℝ) × ℝ × ℝ;  a : |c.2| / 2 < |p.1.2|
  --> ⊢ ‖volume.real (flips rm p.1 p.2)‖ ≤ 2 * (rm + 1) / (|c.2| / 2) * ‖p.1 - p.2‖
  have p0 : p.1.2 ≠ 0 := abs_pos.1 (lt_trans (by positivity) a)
  rw [Real.norm_of_nonneg measureReal_nonneg]
  --> ⊢ volume.real (flips rm p.1 p.2) ≤ 2 * (rm + 1) / (|c.2| / 2) * ‖p.1 - p.2‖
  refine (measureReal_mono (s₂ := Metric.closedBall (p.1.1 / p.1.2) ((rm + 1) * ‖p.1 - p.2‖ / (|c.2| / 2))) (fun t b => ?_) measure_closedBall_lt_top.ne).trans_eq (by rw [volume_real_closedBall (by positivity)]; /-> ⊢ 2 * ((rm + 1) * ‖p.1 - p.2‖ / (|c.2| / 2)) = 2 * (rm + 1) / (|c.2| / 2) * ‖p.1 - p.2‖ -/ ring)
  --> t : ℝ;  b : t ∈ flips rm p.1 p.2
  --> ⊢ t ∈ Metric.closedBall (p.1.1 / p.1.2) ((rm + 1) * ‖p.1 - p.2‖ / (|c.2| / 2))
  rw [Metric.mem_closedBall, Real.dist_eq, sub_div' p0, abs_div]; gcongr; /-> ⊢ |t * p.1.2 - p.1.1| ≤ (rm + 1) * ‖p.1 - p.2‖ -/ exact k _ _ t b

def EI (rm : ℝ) (g : ℝ → ℝ → ℝ) (x : Cfg N) (i j : Fin N) : ℝ := ∫ t in Ed rm x i j, g (‖x j - x i‖ / 2) t
theorem EI_ll (r0 : 0 < rm) {g p : ℝ → ℝ → ℝ} (hp : ContDiff ℝ 1 fun z : ℝ × ℝ => p z.1 z.2) (hg : ∀ a t, g a t = (rm ^ 2 - (a ^ 2 + t ^ 2)) * p a t)
    (inj : Function.Injective x) (ij : j ≠ i) : LL (EI rm g · i j) x := by
  have y0 := sub_ne_zero.2 (inj.ne ij)
  --> y0 : x j - x i ≠ 0
  let φ : ℝ × ℝ → ℝ := fun z => max (rm ^ 2 - (z.1 ^ 2 + z.2 ^ 2)) 0 * p z.1 z.2
  have l : LocallyLipschitz φ := (contDiff_mul (𝕜 := ℝ) (𝔸 := ℝ) (n := 1)).locallyLipschitz.comp
    (((ContDiff.locallyLipschitz (𝕂 := ℝ) (f := fun z : ℝ × ℝ => rm ^ 2 - (z.1 ^ 2 + z.2 ^ 2)) (by fun_prop)).max_const 0).prodMk hp.locallyLipschitz)
  let a : Cfg N → ℝ := fun x => ‖x j - x i‖ / 2
  let c : Fin N → Cfg N → ℝ × ℝ := fun k x => (cA (x j - x i) (x k - x i), cB (x j - x i) (x k - x i))
  have cn : ContDiffAt ℝ 1 (fun x : Cfg N => ‖x j - x i‖) x := ContDiffAt.norm ℝ (by fun_prop) y0
  have la : LL a x := .of (cn.div_const 2)
  have cp := (isCompact_closedBall (a x) 1).prod (isCompact_Icc (a := -rm) (b := rm))
  --> cp : IsCompact (Metric.closedBall (a x) 1 ×ˢ Set.Icc (-rm) rm)
  obtain ⟨K, hK⟩ := l.locallyLipschitzOn.exists_lipschitzOnWith_of_compact cp
  --> K : NNReal;  hK : LipschitzOnWith K φ (Metric.closedBall (a x) 1 ×ˢ Set.Icc (-rm) rm)
  obtain ⟨B, hB⟩ := cp.exists_bound_of_continuousOn l.continuous.continuousOn
  --> B : ℝ;  hB : ∀ x_1 ∈ Metric.closedBall (a x) 1 ×ˢ Set.Icc (-rm) rm, ‖φ x_1‖ ≤ B
  let f : Cfg N → ℝ → ℝ := fun x => {t | ∀ k, t * (c k x).2 ≤ (c k x).1}.indicator fun t => φ (a x, t)
  have I : ∀ x, IntegrableOn (f x) (Set.Icc (-rm) rm) := fun x => (l.continuous.comp (by fun_prop)).integrableOn_Icc.indicator (Measurable.setOf (by fun_prop))
  have e : ∀ x, EI rm g x i j = ∫ t in Set.Icc (-rm) rm, f x t := fun x => by
    --> inj : Function.Injective x✝;  y0 : x✝ j - x✝ i ≠ 0;  cn : ContDiffAt ℝ 1 (fun x => ‖x j - x i‖) x✝
    --> la : LL a x✝;  cp : IsCompact (Metric.closedBall (a x✝) 1 ×ˢ Set.Icc (-rm) rm)
    --> hK : LipschitzOnWith K φ (Metric.closedBall (a x✝) 1 ×ˢ Set.Icc (-rm) rm)
    --> hB : ∀ x ∈ Metric.closedBall (a x✝) 1 ×ˢ Set.Icc (-rm) rm, ‖φ x‖ ≤ B
    --> ⊢ EI rm g x i j = ∫ (t : ℝ) in Set.Icc (-rm) rm, f x t
    rw [setIntegral_eq_of_subset_of_forall_diff_eq_zero (s := Ed rm x i j) measurableSet_Icc fun t h => abs_le_of_sq_le_sq' ((le_add_of_nonneg_left (sq_nonneg _)).trans h.1) r0.le]
    --> ⊢ EI rm g x i j = ∫ (x_1 : ℝ) in Ed rm x i j, f x x_1 ∂volume
    · exact setIntegral_congr_fun (Ed_compact ..).measurableSet fun t h => Eq.symm ((Set.indicator_of_mem (by exact h.2) _).trans (by rw [hg]; /-> t : ℝ;  h : t ∈ Ed rm x i j  ⊢ φ (a x, t) = (rm ^ 2 - ((‖x j - x i‖ / 2) ^ 2 + t ^ 2)) * p (‖x j - x i‖ / 2) t -/ exact congrArg (· * _) (max_eq_left (sub_nonneg.2 h.1))))
    --> ⊢ ∀ x_1 ∈ Set.Icc (-rm) rm \ Ed rm x i j, f x x_1 = 0
    · exact fun t h => Set.indicator_apply_eq_zero.2 fun k => mul_eq_zero_of_left (max_eq_right (sub_nonpos.2 (le_of_not_ge fun z => h.2 ⟨z, k⟩))) _
  have fl : ∀ k, (fun p : Cfg N × Cfg N => volume.real (flips rm (c k p.1) (c k p.2))) =O[𝓝 (x, x)] fun p => p.1 - p.2 := fun k => by
    --> k : Fin N  ⊢ (fun p => volume.real (flips rm (c k p.1) (c k p.2))) =O[𝓝 (x, x)] fun p => p.1 - p.2
    by_cases z : k = i ∨ k = j
    --> z : k = i ∨ k = j
    · rcases z with z | z <;> simp [flips, c, z, isBigO_zero]
    --> z : ¬(k = i ∨ k = j)
    have r : ContDiff ℝ 1 Complex.re := Complex.reCLM.contDiff; have m : ContDiff ℝ 1 Complex.im := Complex.imCLM.contDiff
    refine LL.pull (f := c k) (.of (.prodMk (by unfold cA dot; fun_prop) (.div (by unfold cross; fun_prop) cn (by positivity)))) (flips_small r0 fun u v => z ?_)
    --> u : (c k x).2 = 0;  v : (c k x).1 = 0  ⊢ k = i ∨ k = j
    have : (starRingEnd ℂ) (x k - x i) * (x k - x j) = 0 := by
      simp [c, cB, cA, dot, cross, y0] at u v; /-> u : ((x j).re - (x i).re) * ((x k).im - (x i).im) - ((x j).im - (x i).im) * ((x k).re - (x i).re) = 0;  v : ((x k).re - (x i).re) * ((x k).re - (x j).re) + ((x k).im - (x i).im) * ((x k).im - (x j).im) = 0 -/ apply Complex.ext <;> simp <;> linarith
    simpa only [mul_eq_zero, map_eq_zero, sub_eq_zero, inj.eq_iff] using this
  refine IsBigO.trans (.of_norm_eventuallyLE ?_) ((la.norm_left.const_mul_left (2 * rm * K)).add (IsBigO.fun_sum (s := univ) fun k _ => (fl k).const_mul_left B))
  --> ⊢ (fun x => ‖(fun x => EI rm g x i j) x.1 - (fun x => EI rm g x i j) x.2‖) ≤ᶠ[𝓝 (x, x)] fun x => 2 * rm * ↑K * ‖a x.1 - a x.2‖ + ∑ c_1, B * volume.real (flips rm (c c_1 x.1) (c c_1 x.2))
  have nb := la.cont.eventually_mem (Metric.closedBall_mem_nhds _ one_pos)
  --> nb : ∀ᶠ (y : Cfg N) in 𝓝 x, a y ∈ Metric.closedBall (a x) 1
  filter_upwards [nb.prod_nhds nb] with ⟨y, z⟩ ⟨hy, hz⟩
  --> y z : Cfg N;  hy : a (y, z).1 ∈ Metric.closedBall (a x) 1
  --> hz : a (y, z).2 ∈ Metric.closedBall (a x) 1
  --> ⊢ ‖EI rm g (y, z).1 i j - EI rm g (y, z).2 i j‖ ≤ 2 * rm * ↑K * ‖a (y, z).1 - a (y, z).2‖ + ∑ c_1, B * volume.real (flips rm (c c_1 (y, z).1) (c c_1 (y, z).2))
  have m : ∀ k, MeasurableSet {t : ℝ | ¬(t * (c k y).2 ≤ (c k y).1 ↔ t * (c k z).2 ≤ (c k z).1)} := fun k => Measurable.setOf (by fun_prop)
  have i1 := fun k => (continuous_const.integrableOn_Icc (μ := volume) (f := fun _ => B) (a := -rm) (b := rm)).indicator (m k)
  --> i1 : ∀ (k : Fin N), IntegrableOn ({t | ¬(t * (c k y).2 ≤ (c k y).1 ↔ t * (c k z).2 ≤ (c k z).1)}.indicator fun x => B) (Set.Icc (-rm) rm) volume
  have i2 := integrable_finset_sum univ fun k _ => i1 k
  --> i2 : Integrable (fun a => ∑ i, {t | ¬(t * (c i y).2 ≤ (c i y).1 ↔ t * (c i z).2 ≤ (c i z).1)}.indicator (fun x => B) a) (volume.restrict (Set.Icc (-rm) rm))
  simp only [e]; rw [← integral_sub (I _) (I _)]
  --> ⊢ ‖∫ (a : ℝ) in Set.Icc (-rm) rm, f y a - f z a ∂volume‖ ≤ 2 * rm * ↑K * ‖a y - a z‖ + ∑ x, B * volume.real (flips rm (c x y) (c x z))
  refine (norm_integral_le_of_norm_le ((integrable_const (K * ‖a y - a z‖)).fun_add i2) (ae_restrict_of_forall_mem measurableSet_Icc fun t h => ?_)).trans_eq ?_
  swap
  --> ⊢ ∫ (x : ℝ) in Set.Icc (-rm) rm, ↑K * ‖a y - a z‖ + ∑ i, {t | ¬(t * (c i y).2 ≤ (c i y).1 ↔ t * (c i z).2 ≤ (c i z).1)}.indicator (fun x => B) x = …
  · rw [integral_add (integrable_const _) i2, integral_finset_sum _ fun k _ => i1 k, setIntegral_const, volume_real_Icc_of_le (by linarith)]
    --> ⊢ (rm - -rm) • (↑K * ‖a y - a z‖) + ∑ i, ∫ (a : ℝ) in Set.Icc (-rm) rm, … (fun x => B) a = …
    congr 1; /-> ⊢ (rm - -rm) • (↑K * ‖a y - a z‖) = 2 * rm * ↑K * ‖a y - a z‖ -/ · rw [smul_eq_mul]; /-> ⊢ (rm - -rm) * (↑K * ‖a y - a z‖) = 2 * rm * ↑K * ‖a y - a z‖ -/ ring
    --> ⊢ ∑ i, ∫ (a : ℝ) in Set.Icc (-rm) rm, {t | ¬(t * (c i y).2 ≤ (c i y).1 ↔ t * (c i z).2 ≤ (c i z).1)}.indicator (fun x => B) a = ∑ x, B * volume.real (flips rm (c x y) (c x z))
    exact sum_congr rfl fun k _ => by rw [integral_indicator_const _ (m k), measureReal_restrict_apply (m k), mul_comm]; /-> k : Fin N;  x✝ : k ∈ univ  ⊢ volume.real ({t | ¬(t * (c k y).2 ≤ (c k y).1 ↔ t * (c k z).2 ≤ (c k z).1)} ∩ Set.Icc (-rm) rm) • B = volume.real (flips rm (c k y) (c k z)) * B -/ rfl
  --> t : ℝ;  h : t ∈ Set.Icc (-rm) rm
  --> ⊢ ‖f y t - f z t‖ ≤ ↑K * ‖a y - a z‖ + ∑ i, {t | ¬(t * (c i y).2 ≤ (c i y).1 ↔ t * (c i z).2 ≤ (c i z).1)}.indicator (fun x => B) t
  have b1 := hB (a y, t) ⟨hy, h⟩; have b2 := hB (a z, t) ⟨hz, h⟩
  --> b1 : ‖φ (a y, t)‖ ≤ B;  b2 : ‖φ (a z, t)‖ ≤ B
  have nn : ∀ S : Set ℝ, 0 ≤ S.indicator (fun _ => B) t := fun S => Set.indicator_nonneg (fun _ _ => (norm_nonneg _).trans b1) _
  --> nn : ∀ (S : Set ℝ), 0 ≤ S.indicator (fun x => B) t
  by_cases s : ∀ k, t * (c k y).2 ≤ (c k y).1 ↔ t * (c k z).2 ≤ (c k z).1
  --> s : ∀ (k : Fin N), t * (c k y).2 ≤ (c k y).1 ↔ t * (c k z).2 ≤ (c k z).1
  · refine le_add_of_le_of_nonneg ?_ (sum_nonneg fun _ _ => nn _)
    --> ⊢ ‖f y t - f z t‖ ≤ ↑K * ‖a y - a z‖
    simp only [f, Set.indicator_apply, Set.mem_setOf_eq, s]; split_ifs
    --> h✝ : ∀ (k : Fin N), t * (c k z).2 ≤ (c k z).1  ⊢ ‖φ (a y, t) - φ (a z, t)‖ ≤ ↑K * ‖a y - a z‖
    · simpa using hK.norm_sub_le (x := (a y, t)) ⟨hy, h⟩ (y := (a z, t)) ⟨hz, h⟩
    --> h✝ : ¬∀ (k : Fin N), t * (c k z).2 ≤ (c k z).1  ⊢ ‖0 - 0‖ ≤ ↑K * ‖a y - a z‖
    · simp only [sub_self, norm_zero]; /-> ⊢ 0 ≤ ↑K * ‖a y - a z‖ -/ positivity
  --> s : ¬∀ (k : Fin N), t * (c k y).2 ≤ (c k y).1 ↔ t * (c k z).2 ≤ (c k z).1
  obtain ⟨k, s⟩ := not_forall.1 s
  --> k : Fin N;  s : ¬(t * (c k y).2 ≤ (c k y).1 ↔ t * (c k z).2 ≤ (c k z).1)
  refine le_add_of_nonneg_of_le (by positivity) (le_trans ?_ (single_le_sum (fun _ _ => nn _) (mem_univ k)))
  --> ⊢ ‖f y t - f z t‖ ≤ {t | ¬(t * (c k y).2 ≤ (c k y).1 ↔ t * (c k z).2 ≤ (c k z).1)}.indicator (fun x => B) t
  rw [Set.indicator_of_mem (by exact s)]
  --> ⊢ ‖f y t - f z t‖ ≤ B
  simp only [f, Set.indicator_apply]; split_ifs with u v v
  --> u : t ∈ {t | ∀ (k : Fin N), t * (c k y).2 ≤ (c k y).1}
  --> v : t ∈ {t | ∀ (k : Fin N), t * (c k z).2 ≤ (c k z).1}  ⊢ ‖φ (a y, t) - φ (a z, t)‖ ≤ B
  exacts [absurd (iff_of_true (u k) (v k)) s, by rwa [sub_zero], by rwa [zero_sub, norm_neg], by simpa using (norm_nonneg _).trans b1]

/-- The sum, over the triangles at the two ends of an edge, of `F` times the cotangent of the angle at `i`. -/
def KS (rm : ℝ) (x : Cfg N) (i j : Fin N) (F : ℝ → ℝ) : ℝ := ∑ k, ((if Up rm x i j k then 1 else 0) - if Up rm x j i k then 1 else 0) *
  (dot (x j - x i) (x k - x i) / cross (x j - x i) (x k - x i)) * F (tk (x j - x i) (x k - x i))
theorem tk_swap (a b c : ℂ) : tk (a - b) (c - b) = -tk (b - a) (c - a) := by rw [tk, cA_swap, cB_swap, div_neg, tk]
/-- `ga` is the derivative of `g` in its first variable. -/
def Part (g ga : ℝ → ℝ → ℝ) : Prop := ∃ G Ga : ℝ → ℝ → ℝ, (∀ a t, HasDerivAt (Ga a) (ga a t) t) ∧
  ∀ (a t : ℝ → ℝ) (a' t' s : ℝ), HasDerivAt a a' s → HasDerivAt t t' s → HasDerivAt (fun s => G (a s) (t s)) (Ga (a s) (t s) * a' + g (a s) (t s) * t') s

theorem EI_deriv {g ga : ℝ → ℝ → ℝ} (P : Part g ga) (c : ∀ a, Continuous (g a)) (ca : ∀ a, Continuous (ga a)) (g0 : ∀ a t, a ^ 2 + t ^ 2 = rm ^ 2 → g a t = 0)
    (G : Generic rm x) (ij : j ≠ i) (e : ℂ) : HasDerivAt (fun s => EI rm g (move x j e s) i j)
      (dot (x j - x i) e / ‖x j - x i‖ / 2 * (EI rm ga x i j - KS rm x i j (g (‖x j - x i‖ / 2))) + cross (x j - x i) e / ‖x j - x i‖ *
        (KS rm x i j (fun t => t * g (‖x j - x i‖ / 2) t) / ‖x j - x i‖ - (EV rm x i j (g (‖x j - x i‖ / 2)) - EV rm x j i fun t => g (‖x j - x i‖ / 2) (-t)) / 2)) 0 := by
  obtain ⟨Φ, Φa, d1, d2⟩ := P
  --> Φ Φa : ℝ → ℝ → ℝ;  d1 : ∀ (a t : ℝ), HasDerivAt (Φa a) (ga a t) t
  --> d2 : ∀ (a t : ℝ → ℝ) (a' t' s : ℝ), HasDerivAt a a' s → HasDerivAt t t' s → HasDerivAt (fun s => Φ (a s) (t s)) (Φa (a s) (t s) * a' + g (a s) (t s) * t') s
  have y0 := G.ne ij
  --> y0 : x j - x i ≠ 0
  have ex : ∀ (x : Cfg N) (F : ℝ → ℝ), EV rm x i j F - EV rm x j i (fun t => F (-t)) = ∑ k, ((if Up rm x i j k then 1 else 0) - if Up rm x j i k then 1 else 0) * F (tk (x j - x i) (x k - x i)) +
      ((if Top rm x i j then 1 else 0) * F (tmax rm (x j - x i)) - (if Top rm x j i then 1 else 0) * F (-tmax rm (x j - x i))) := fun x F => by
    --> G : Generic rm x✝;  y0 : x✝ j - x✝ i ≠ 0;  F : ℝ → ℝ
    --> ⊢ (EV rm x i j F - EV rm x j i fun t => F (-t)) = ∑ k, ((if Up rm x i j k then 1 else 0) - if Up rm x j i k then 1 else 0) * F (tk (x j - x i) (x k - x i)) + ((if Top rm x i j then 1 else 0) * F (tmax rm (x j - x i)) - (if Top rm x j i then 1 else 0) * F (-tmax rm (x j - x i)))
    simp only [EV, UE, tk_swap (x i) (x j), neg_neg, tmax, norm_sub_rev (x i), sub_mul, ite_mul, one_mul, zero_mul, sum_sub_distrib]; ring
  have cm : ∀ (c : ℝ) {f : ℝ → ℝ} {f' : ℝ}, (c ≠ 0 → HasDerivAt f f' 0) → HasDerivAt (fun s => c * f s) (c * f') 0 := fun c f f' h => by
    --> c : ℝ;  f : ℝ → ℝ;  f' : ℝ;  h : c ≠ 0 → HasDerivAt f f' 0
    --> ⊢ HasDerivAt (fun s => c * f s) (c * f') 0
    by_cases z : c = 0
    --> z : c = 0
    exacts [(hasDerivAt_const _ (0 : ℝ)).conv (by simp [z]) (by simp [z]), (h z).const_mul c]
  have da := (d_norm y0 e).div_const 2
  --> da : HasDerivAt (fun x_1 => ‖x j - x i + x_1 • e‖ / 2) (dot (x j - x i) e / ‖x j - x i‖ / 2) 0
  have dk := fun k => cm ((if Up rm x i j k then 1 else 0) - if Up rm x j i k then 1 else 0) fun h => d2 _ (fun s => tk (x j - x i + s • e) (move x j e s k - x i)) _
    (dot (x j - x i) (x k - x i) / cross (x j - x i) (x k - x i) * (tk (x j - x i) (x k - x i) * cross (x j - x i) e / ‖x j - x i‖ ^ 2 - dot (x j - x i) e / ‖x j - x i‖ / 2) - cross (x j - x i) e / ‖x j - x i‖ / 2) 0 da (by
    --> k : Fin N;  h : ((if Up rm x i j k then 1 else 0) - if Up rm x j i k then 1 else 0) ≠ 0
    --> ⊢ HasDerivAt (fun s => tk (x j - x i + s • e) (move x j e s k - x i)) (dot (x j - x i) (x k - x i) / cross (x j - x i) (x k - x i) * (tk (x j - x i) (x k - x i) * cross (x j - x i) e / ‖x j - x i‖ ^ 2 - dot (x j - x i) e / ‖x j - x i‖ / 2) - cross (x j - x i) e / ‖x j - x i‖ / 2) 0
    have b : cB (x j - x i) (x k - x i) ≠ 0 := fun z => h (by simp [Up, cB_swap (x i) (x j), z])
    simp only [move_ne (cB_ne b).2.2]
    --> ⊢ HasDerivAt (fun s => tk (x j - x i + s • e) (x k - x i)) … 0
    generalize x j - x i = y at *; generalize x k - x i = z at *
    --> y : ℂ;  y0 : y ≠ 0;  da : HasDerivAt (fun x => ‖y + x • e‖ / 2) (dot y e / ‖y‖ / 2) 0;  z : ℂ
    --> b : cB y z ≠ 0
    --> ⊢ HasDerivAt (fun s => tk (y + s • e) z) (dot y z / cross y z * (tk y z * cross y e / ‖y‖ ^ 2 - dot y e / ‖y‖ / 2) - cross y e / ‖y‖ / 2) 0
    have c0 : cross y z ≠ 0 := fun z => b (by simp [cB, z])
    refine (((d_aff (f := fun s => cA (y + s • e) z) (-dot z e) fun t => by simp [cA, dot]; ring).fun_mul (d_norm y0 e)).fun_div
      (d_aff (f := fun s => 2 * cross (y + s • e) z) (2 * cross e z) fun t => by simp [cross]; ring) (by simpa)).conv (fun s => by rw [tk, cB, div_div_eq_mul_div]) ?_
    --> ⊢ … - cross y e / ‖y‖ / 2 = ((-dot z e * ‖y + 0 • e‖ + cA (y + 0 • e) z * (dot y e / ‖y‖)) * (2 * cross (y + 0 • e) z) - cA (y + 0 • e) z * ‖y + 0 • e‖ * (2 * cross e z)) / (2 * cross (y + 0 • e) z) ^ 2
    simp only [zero_smul, add_zero, tk, cB]; field_simp; ring_nf; simp only [nsq, cA, dot, cross, Complex.sub_re, Complex.sub_im]; ring)
  have dt : ∀ {t}, t ∈ Ed rm x i j → DifferentiableAt ℝ (fun s : ℝ => tmax rm (x j - x i + s • e)) 0 ∧ (‖x j - x i‖ / 2) ^ 2 + tmax rm (x j - x i) ^ 2 = rm ^ 2 := fun h =>
    ⟨(((da.fun_pow 2).const_sub _).sqrt (by rw [zero_smul, add_zero]; exact sub_ne_zero.2 (G.far i j ij).symm)).differentiableAt, by rw [tmax, sq_sqrt (sub_nonneg.2 (Ed_near h))]; /-> h : t✝ ∈ Ed rm x i j  ⊢ (‖x j - x i‖ / 2) ^ 2 + (rm ^ 2 - (‖x j - x i‖ / 2) ^ 2) = rm ^ 2 -/ ring⟩
  have t1 := cm (if Top rm x i j then 1 else 0) (f' := Φa (‖x j - x i‖ / 2) (tmax rm (x j - x i)) * (dot (x j - x i) e / ‖x j - x i‖ / 2)) fun h =>
    have k := dt (ite_ne_right_iff.1 h).1
    (d2 _ _ _ _ 0 da k.1.hasDerivAt).congr_deriv (by simp only [zero_smul, add_zero, g0 _ _ k.2, zero_mul])
  --> t1 : HasDerivAt (fun s => (if Top rm x i j then 1 else 0) * Φ (‖x j - x i + s • e‖ / 2) (tmax rm (x j - x i + s • e))) ((if Top rm x i j then 1 else 0) * (Φa (‖x j - x i‖ / 2) (tmax rm (x j - x i)) * (dot (x j - x i) e / ‖x j - x i‖ / 2))) 0
  have t2 := cm (if Top rm x j i then 1 else 0) (f' := Φa (‖x j - x i‖ / 2) (-tmax rm (x j - x i)) * (dot (x j - x i) e / ‖x j - x i‖ / 2)) fun h =>
    have k := dt (Ed_swap.1 (ite_ne_right_iff.1 h).1)
    (d2 _ _ _ _ 0 da k.1.hasDerivAt.fun_neg).congr_deriv (by simp only [zero_smul, add_zero, g0 _ (-_) ((neg_sq (tmax _ _)).symm ▸ k.2), zero_mul])
  --> t2 : HasDerivAt (fun s => (if Top rm x j i then 1 else 0) * Φ (‖x j - x i + s • e‖ / 2) (-tmax rm (x j - x i + s • e))) ((if Top rm x j i then 1 else 0) * (Φa (‖x j - x i‖ / 2) (-tmax rm (x j - x i)) * (dot (x j - x i) e / ‖x j - x i‖ / 2))) 0
  refine (((HasDerivAt.fun_sum (u := univ) fun k _ => dk k).fun_add (t1.fun_sub t2)).congr_deriv ?_).congr_of_eventuallyEq ?_
  · rw [EI, G.ftc ij (d1 _) (ca _), ex, ex]
    have z1 : (if Top rm x i j then 1 else 0) * g (‖x j - x i‖ / 2) (tmax rm (x j - x i)) = 0 := by split_ifs with h; /-> h : Top rm x i j  ⊢ 1 * g (‖x j - x i‖ / 2) (tmax rm (x j - x i)) = 0 -/ exacts [by rw [g0 _ _ (dt h).2, mul_zero], zero_mul _]
    have z2 : (if Top rm x j i then 1 else 0) * g (‖x j - x i‖ / 2) (-tmax rm (x j - x i)) = 0 := by split_ifs with h; /-> h : Top rm x j i  ⊢ 1 * g (‖x j - x i‖ / 2) (-tmax rm (x j - x i)) = 0 -/ exacts [by rw [g0 _ _ (by rw [neg_sq, (dt (Ed_swap.1 h)).2]), mul_zero], zero_mul _]
    have r : ∀ {S A B C D u v a b p q l : ℝ}, S = p * (A - B) + q * (C / l - D / 2) → S + (u * (a * p) - v * (b * p)) = p * (A + (u * a - v * b) - B) + q * (C / l - (D + (0 - 0)) / 2) := fun h => by rw [h]; /-> h : S✝ = p✝ * (A✝ - B✝) + q✝ * (C✝ / l✝ - D✝ / 2)  ⊢ p✝ * (A✝ - B✝) + q✝ * (C✝ / l✝ - D✝ / 2) + (u✝ * (a✝ * p✝) - v✝ * (b✝ * p✝)) = p✝ * (A✝ + (u✝ * a✝ - v✝ * b✝) - B✝) + q✝ * (C✝ / l✝ - (D✝ + (0 - 0)) / 2) -/ ring
    rw [z1, z2]; apply r
    simp only [KS, sum_div, mul_sum, ← sum_sub_distrib, ← sum_add_distrib, zero_smul, add_zero, move_zero]
    exact sum_congr rfl fun k _ => by ring
  --> ⊢ … =ᶠ[𝓝 0] fun i_1 => ∑ i_2, ((if Up rm x i j i_2 then 1 else 0) - if Up rm x j i i_2 then 1 else 0) * Φ (‖x j - x i + i_1 • e‖ / 2) (tk (x j - x i + i_1 • e) (move x j e i_1 i_2 - x i)) + ((if Top rm x i j then 1 else 0) * Φ (‖x j - x i + i_1 • e‖ / 2) (tmax rm (x j - x i + i_1 • e)) - (if Top rm x j i then 1 else 0) * Φ (‖x j - x i + i_1 • e‖ / 2) (-tmax rm (x j - x i + i_1 • e)))
  filter_upwards [(Continuous.tendsto' (f := move x j e) (by unfold move; fun_prop) 0 _ (move_zero e)).eventually G.stable] with s ⟨G', u, v⟩
  --> s : ℝ;  G' : Generic rm (move x j e s)
  --> u : ∀ (i j_1 k : Fin N), Up rm (move x j e s) i j_1 k ↔ Up rm x i j_1 k
  --> v : ∀ (i j_1 : Fin N), j_1 ≠ i → (Top rm (move x j e s) i j_1 ↔ Top rm x i j_1)
  --> ⊢ EI rm g (move x j e s) i j = ∑ i_1, ((if Up rm x i j i_1 then 1 else 0) - if Up rm x j i i_1 then 1 else 0) * Φ (‖x j - x i + s • e‖ / 2) (tk (x j - x i + s • e) (move x j e s i_1 - x i)) + ((if Top rm x i j then 1 else 0) * Φ (‖x j - x i + s • e‖ / 2) (tmax rm (x j - x i + s • e)) - (if Top rm x j i then 1 else 0) * Φ (‖x j - x i + s • e‖ / 2) (-tmax rm (x j - x i + s • e)))
  rw [EI, G'.ftc ij (fun t => (d2 _ _ _ _ t (hasDerivAt_const t _) (hasDerivAt_id' t)).congr_deriv (by rw [mul_zero, zero_add, mul_one])) (c _), ex]
  simp only [u, v i j ij, v j i ij.symm, move_sub ij]; simp only [move_ne ij.symm]
end Dip
end

/-! # The certificate, and the vector field that it defines -/
noncomputable section
namespace Dip
open Finset Filter Topology Real Classical
variable {N : ℕ}

/-- A particle carries `d` marks. Marks 0 and 1 are its velocity, mark 2 is the constant 1, and the others are moments of its cell. -/
structure Cert where
  (d nid nt : ℕ) (rm vs α e P : ℝ) (s q pa : ℕ → ℕ) (nu ep Z gm : ℕ → ℝ) (u w B B' : ℕ → ℝ → ℝ) (g ga : ℕ → ℕ → ℝ → ℝ → ℝ)
  (K Kr Kd : ℝ → ℝ → ℕ → ℕ → ℕ → ℝ) (Y : ℝ → ℝ → ℝ) (Rr : ℝ → ℝ) (ix : ℕ → ℕ → ℕ) (lam : ℕ → ℕ → ℝ)

namespace Cert
variable (C : Cert)
section
variable (r δ a t : ℝ) (y z v : ℕ → ℝ)
def hat (p : ℕ) : ℝ := C.nu p * y (C.pa p)
def rot (p : ℕ) : ℝ := cos (C.s p * δ) * y p - sin (C.s p * δ) * C.hat y p
def sp (p : ℕ) : ℝ := C.s p * C.hat y p
def mir (p : ℕ) : ℝ := C.ep p * y p
/-- A particle's kinetic energy, area and identities, per unit angle. -/
def share : ℝ := C.α * C.vs ^ 2 / (4 * π) * (y 0 ^ 2 + y 1 ^ 2) - C.e / (2 * π) + C.P * (r ^ 2 / 2) + ∑ n ∈ range C.nid,
  (C.lam n 0 * C.u (C.ix n 0) r * (y (C.ix n 1) * y (C.ix n 2) + C.hat y (C.ix n 1) * C.hat y (C.ix n 2)) +
   C.lam n 1 * C.u (C.ix n 1) r * (y (C.ix n 0) * y (C.ix n 2) + C.hat y (C.ix n 0) * C.hat y (C.ix n 2)) +
   C.lam n 2 * C.u (C.ix n 2) r * (y (C.ix n 0) * y (C.ix n 1) - C.hat y (C.ix n 0) * C.hat y (C.ix n 1)))
def kf (K : ℕ → ℕ → ℕ → ℝ) : ℝ := bil C.d (K 0) y y + bil C.d (K 1) y (C.mir z)
def dk : ℝ := r * sin δ * C.kf y z (C.Kr r δ) + cos δ * (C.kf y z (C.Kd r δ) + bil C.d (C.K r δ 0) (C.sp y) y + bil C.d (C.K r δ 0) y (C.sp y) +
  bil C.d (C.K r δ 1) (C.sp y) (C.mir z) - bil C.d (C.K r δ 1) y (C.mir (C.sp z)))
def gterm (p : ℕ) (Y Y' v0 v1 : ℝ) : ℝ := (Y / 2 - Y * a * v0) * C.g 0 p a t + Y * a / 4 * C.ga 0 p a t + (Y' / 4 - Y * a * v1) * C.g 1 p a t
def dens : ℝ := cos δ * C.share r y + r * ∑ p ∈ range C.d, C.gterm (r * cos δ) (r * sin δ) p (C.rot δ y p) (C.s p * (cos (C.s p * δ) * C.hat y p + sin (C.s p * δ) * y p))
  (C.vs * (-cos δ * z 0 - sin δ * z 1)) (C.vs * (sin δ * z 0 - cos δ * z 1)) + dot2 C.d (C.B' · (r * cos δ)) y - C.dk r δ y z
def kt : ℝ := C.kf y z (C.K r δ) - r * cos δ / 4 * ∑ p ∈ range C.d, C.rot δ y p * C.g 1 p (r * cos δ) (r * sin δ)
def flux : ℝ := ∑ p ∈ range C.d, C.rot δ y p * ((r * sin δ * C.g 1 p (r * cos δ) (r * sin δ) - r * cos δ * C.g 0 p (r * cos δ) (r * sin δ)) / 4)
def side : ℝ := (C.kt r δ y z - C.kt r (-δ) z y + C.Y (r * cos δ) (r * sin δ)) + C.Rr (r * cos δ) + dot2 C.d (C.B · (r * cos δ)) y +
  dot2 C.d (C.B · (r * cos δ)) z + dot2 C.d (C.B · (r * cos δ)) v - 3 * dot2 C.d (C.B · (r * cos δ)) C.Z
/-- A polynomial that is close to `tan δ`, unless the side is short. -/
def tau : ℝ := sin δ * ∑ n ∈ range C.nt, (1 - cos δ) ^ n
def tri (r δ δ2 δ3 : ℝ) (y z v : ℕ → ℝ) : ℝ := C.side r δ y z v + C.tau δ2 * C.flux r δ y + C.tau δ3 * C.flux r (-δ) z
def Cf : ℝ := ∑ p ∈ range C.d, C.Z p * C.gm p
def exc : ℝ := C.Cf * (1 - a / C.rm) ^ C.nt / a
def psi (w p : ℕ) (a t : ℝ) : ℝ := C.w p (a ^ 2 + t ^ 2) * ((-Complex.I) ^ C.q p * ⟨a, t⟩ ^ C.s p).re * if w = 0 then a else -t
def R (y : ℂ) : ℝ := if ‖y‖ / 2 ≤ C.rm then max 0 (C.Rr (‖y‖ / 2) + 2 * C.rm * (dot2 C.d (C.B' · (‖y‖ / 2)) C.Z / (‖y‖ / 2)) + C.exc (‖y‖ / 2)) else 0
end

/-- The algebraic properties of a certificate. -/
structure Wf : Prop where
  r0 : 0 < C.rm
  v0 : 0 < C.vs
  α0 : 0 < C.α
  P0 : 0 ≤ C.P
  d3 : 2 < C.d
  vel : C.s 0 = 1 ∧ C.s 1 = 1 ∧ C.q 0 = 0 ∧ C.q 1 = 1 ∧ C.s 2 = 0 ∧ C.q 2 = 0
  one : ∀ r, C.u 2 r = 1 / (2 * π)
  par : ∀ p < C.d, (2 ≤ p ∧ C.s p = 0 ∧ C.q p = 0 ∧ C.nu p = 0) ∨
    C.s (C.pa p) = C.s p ∧ C.u (C.pa p) = C.u p ∧ (C.pa p < 2 ↔ p < 2) ∧ (C.q p = 0 ∧ C.q (C.pa p) = 1 ∧ C.nu p = 1 ∨ C.q p = 1 ∧ C.q (C.pa p) = 0 ∧ C.nu p = -1)
  ids : ∀ n < C.nid, C.s (C.ix n 2) = C.s (C.ix n 0) + C.s (C.ix n 1) ∧ C.lam n 0 + C.lam n 1 + C.lam n 2 = 0 ∧
    ∀ k < 3, C.ix n k < C.d ∧ C.q (C.ix n k) = 0 ∧ (2 ≤ C.ix n k ∨ C.lam n k = 0)
  su : ∀ p, ContDiff ℝ 1 (C.u p)
  du : ∀ p r, HasDerivAt (C.u p) (r ^ (C.s p + 1) * C.w p (r ^ 2)) r
  cw : ∀ p, Continuous (C.w p)
  g0 : ∀ p < 2, ∀ w a t, C.g w p a t = 0 ∧ C.ga w p a t = 0
  gp : ∀ w p, ∃ f : ℝ → ℝ → ℝ, ContDiff ℝ 1 (fun z : ℝ × ℝ => f z.1 z.2) ∧ ∀ a t, C.g w p a t = (C.rm ^ 2 - (a ^ 2 + t ^ 2)) * f a t
  dg : ∀ w p, Part (C.g w p) (C.ga w p)
  cg : ∀ w p a, Continuous (C.g w p a)
  cga : ∀ w p a, Continuous (C.ga w p a)
  dK : ∀ k p q (r δ : ℝ → ℝ) (r' δ' t : ℝ), HasDerivAt r r' t → HasDerivAt δ δ' t →
    HasDerivAt (fun t => C.K (r t) (δ t) k p q) (r' * C.Kr (r t) (δ t) k p q + δ' * C.Kd (r t) (δ t) k p q) t
  cK : ∀ k p q (r δ : ℝ → ℝ), Continuous r → Continuous δ →
    Continuous (fun t => C.K (r t) (δ t) k p q) ∧ Continuous (fun t => C.Kr (r t) (δ t) k p q) ∧ Continuous fun t => C.Kd (r t) (δ t) k p q

abbrev Ang : Set ℝ := Set.Icc (-(π / 2)) (π / 2)
/-- The inequalities that a certificate satisfies. -/
structure Ok : Prop extends C.Wf where
  uZ : ∀ p < C.d, ∃ c : ℝ, ∀ r ∈ Set.Icc 0 C.rm, |C.u p r - C.s p * c| ≤ C.Z p / (2 * π)
  gZ : ∀ w < 2, ∀ p < C.d, ∀ r ∈ Set.Icc 0 C.rm, ∀ δ ∈ Ang, |r ^ 2 * C.g w p (r * cos δ) (r * sin δ)| ≤ C.gm p
  vZ : ∀ p < 2, 4 * π * (∑ p ∈ range C.d, C.Z p * C.gm p) ≤ C.α * C.vs * C.Z p
  B0 : ∀ p < C.d, ∀ a ∈ Set.Icc 0 C.rm, 0 ≤ C.B p a ∧ 0 ≤ C.B' p a
  arc : ∀ y, y 2 = 1 → 0 ≤ C.share C.rm y
  ray : ∀ r ∈ Set.Icc 0 C.rm, ∀ δ ∈ Ang, ∀ y z, y 2 = 1 → z 2 = 1 → 0 ≤ C.dens r δ y z + C.dens r (-δ) z y
  top : ∀ δ ∈ Set.Icc 0 (π / 2), ∀ y z, y 2 = 1 → z 2 = 1 → 0 ≤ C.side C.rm δ y z 0
  tri : ∀ r ∈ Set.Icc 0 C.rm, ∀ a ∈ Ang, ∀ b ∈ Ang, ∀ c ∈ Ang, a + b + c = π / 2 → ∀ y z v, y 2 = 1 → z 2 = 1 → v 2 = 1 →
    0 ≤ C.tri r a b c y z v + C.tri r b c a z v y + C.tri r c a b v y z
  edge : ∀ a l h, 0 < a → l ≤ h → a ^ 2 + l ^ 2 ≤ C.rm ^ 2 → a ^ 2 + h ^ 2 ≤ C.rm ^ 2 →
    C.Y a h + C.Y a (-l) ≤ ∑ w ∈ range 2, ∑ p ∈ range C.d, (∫ t in l..h, C.g w p a t) * (∫ t in l..h, C.psi w p a t) / 2

def zeta (v : ℂ) (x : Cfg N) (i : Fin N) (p : ℕ) : ℂ := (-Complex.I) ^ C.q p * if p < 2 then v else Mk C.rm (C.u p) (C.s p) x i
/-- The marks of particle `i`, with velocity `v`, in the frame whose first axis is `n`. -/
def fr (v : ℂ) (x : Cfg N) (i : Fin N) (n : ℂ) (p : ℕ) : ℝ := dot (n ^ C.s p) (C.zeta v x i p)
def Fp (v : ℂ) (i j : Fin N) (p : ℕ) (x : Cfg N) : ℂ :=
  C.fr v x i (unit (x j - x i)) p • ((x j - x i) / 2 * (EI C.rm (C.g 0 p) x i j • 1 + EI C.rm (C.g 1 p) x i j • Complex.I))
/-- The vector field on particle `j`. -/
def F (j : Fin N) (x : Cfg N) : ℂ := ∑ i ∈ univ.erase j, ∑ p ∈ range C.d, C.Fp 0 i j p x
def dvp (v : ℂ) (x : Cfg N) (i j : Fin N) (p : ℕ) : ℝ :=
  C.fr v x i (unit (x j - x i)) p * (EI C.rm (C.g 0 p) x i j + ‖x j - x i‖ / 4 * (EI C.rm (C.ga 0 p) x i j - KS C.rm x i j (C.g 0 p (‖x j - x i‖ / 2)) -
    EV C.rm x i j (C.g 1 p (‖x j - x i‖ / 2)) + EV C.rm x j i fun t => C.g 1 p (‖x j - x i‖ / 2) (-t)) + KS C.rm x i j (fun t => t * C.g 1 p (‖x j - x i‖ / 2) t) / 2) +
  (C.sp (C.fr v x i (unit (x j - x i))) p * EI C.rm (C.g 1 p) x i j + EI C.rm (C.g 0 p) x i j * EI C.rm (C.psi 0 p) x i j + EI C.rm (C.g 1 p) x i j * EI C.rm (C.psi 1 p) x i j) / 2
def HasDiv (V : Cfg N → ℂ) (x : Cfg N) (j : Fin N) (c : ℝ) : Prop :=
  ∃ D : ℂ → ℂ, (∀ e, HasDerivAt (fun t => V (move x j e t)) (D e) 0) ∧ (D 1).re + (D Complex.I).im = c
theorem HasDiv.sum {ι} {s : Finset ι} {V : ι → Cfg N → ℂ} {x : Cfg N} {j : Fin N} {c : ι → ℝ} (h : ∀ i ∈ s, HasDiv (V i) x j (c i)) :
    HasDiv (fun x => ∑ i ∈ s, V i x) x j (∑ i ∈ s, c i) := by
  choose! D a b using h
  --> D : ι → ℂ → ℂ;  a : ∀ i ∈ s, ∀ (e : ℂ), HasDerivAt (fun t => V i (move x j e t)) (D i e) 0
  --> b : ∀ i ∈ s, (D i 1).re + (D i Complex.I).im = c i
  exact ⟨_, fun e => HasDerivAt.fun_sum fun i h => a i h e, by rw [Complex.re_sum, Complex.im_sum, ← sum_add_distrib]; /-> ⊢ ∑ x ∈ s, ((D x 1).re + (D x Complex.I).im) = ∑ i ∈ s, c i -/ exact sum_congr rfl b⟩
theorem dot_int {f : ℝ → ℂ} {μ : Measure ℝ} (h : Integrable f μ) (k c : ℂ) : dot k (c * ∫ t, f t ∂μ) = ∫ t, dot k (c * f t) ∂μ := by
  simp only [dot_inner]; /-> ⊢ inner ℝ k (c * ∫ (t : ℝ), f t ∂μ) = ∫ (t : ℝ), inner ℝ k (c * f t) ∂μ -/ rw [integral_inner (h.const_mul c), integral_const_mul]

namespace Wf
variable {C} (W : C.Wf) {x : Cfg N} {i j : Fin N} {p : ℕ} {v : ℂ}
include W
theorem fr_one (n : ℂ) : C.fr v x i n 2 = 1 := by
  have : Mk C.rm (C.u 2) 0 x i = 1 := by simp only [Mk, W.one, pow_zero, intervalIntegral.integral_const, smul_smul]; convert one_smul ℝ (1 : ℂ); field_simp; /-> ⊢ 1 - -1 = 2 -/ ring
  simp [fr, zeta, W.vel, this, dot]
theorem fr_hat (h : p < C.d) (n : ℂ) : C.hat (C.fr v x i n) p = cross (n ^ C.s p) (C.zeta v x i p) := by
  rcases W.par p h with ⟨a, b, c, d⟩ | ⟨a, b, c, ⟨d, e, f⟩ | ⟨d, e, f⟩⟩
  --> a : 2 ≤ p;  b : C.s p = 0;  c : C.q p = 0;  d : C.nu p = 0
  · have : (Mk C.rm (C.u p) 0 x i).im = 0 := by simp only [Mk, pow_zero, intervalIntegral.integral_smul_const]; /-> ⊢ ((∫ (x_1 : ℝ) in -π..π, C.u p (HH C.rm x i (ray x_1))⁻¹) • 1).im = 0 -/ simp
    simp [hat, zeta, a.not_gt, b, c, d, cross, this]
  --> a : C.s (C.pa p) = C.s p;  b : C.u (C.pa p) = C.u p;  c : C.pa p < 2 ↔ p < 2;  d : C.q p = 0
  --> e : C.q (C.pa p) = 1;  f : C.nu p = 1
  all_goals simp only [hat, fr, zeta, a, b, c, d, e, f]; split_ifs <;> simp [dot, cross] <;> ring
theorem fr_rot (h : p < C.d) (φ δ : ℝ) : C.rot δ (C.fr v x i (ray (φ + δ))) p = C.fr v x i (ray φ) p ∧
    cos (C.s p * δ) * C.hat (C.fr v x i (ray (φ + δ))) p + sin (C.s p * δ) * C.fr v x i (ray (φ + δ)) p = C.hat (C.fr v x i (ray φ)) p := by
  simp only [rot, W.fr_hat h, fr, ray_pow, dot, cross, ray_re, ray_im, mul_add (C.s p : ℝ), cos_add, sin_add]
  have := sin_sq_add_cos_sq (C.s p * δ); /-> this : sin (↑(C.s p) * δ) ^ 2 + cos (↑(C.s p) * δ) ^ 2 = 1  ⊢ (long) -/ constructor <;> grind
theorem fr_deriv (h : p < C.d) {φ : ℝ → ℝ} {φ' t : ℝ} (d : HasDerivAt φ φ' t) : HasDerivAt (fun t => C.fr v x i (ray (φ t)) p) (φ' * C.sp (C.fr v x i (ray (φ t))) p) t := by
  simp only [sp, W.fr_hat h, fr, ray_pow, dot, cross, ray_re, ray_im]
  --> ⊢ HasDerivAt (fun t => cos (↑(C.s p) * φ t) * (C.zeta v x i p).re + sin (↑(C.s p) * φ t) * (C.zeta v x i p).im) (φ' * (↑(C.s p) * (cos (↑(C.s p) * φ t) * (C.zeta v x i p).im - sin (↑(C.s p) * φ t) * (C.zeta v x i p).re))) t
  exact (((d.const_mul _).cos.mul_const _).fun_add ((d.const_mul _).sin.mul_const _)).congr_deriv (by ring)
theorem Fp_zero (h : p < 2) : C.Fp v i j p = fun _ => 0 := by ext1 x; /-> x : Cfg N  ⊢ C.Fp v i j p x = 0 -/ simp [Fp, EI, W.g0 p h]
theorem Fp_eq (v : ℂ) : C.Fp 0 i j p = C.Fp v i j p := by
  by_cases h : p < 2
  --> h : p < 2
  · rw [W.Fp_zero h, W.Fp_zero h]
  --> h : ¬p < 2
  · ext1 x; /-> x : Cfg N  ⊢ C.Fp 0 i j p x = C.Fp v i j p x -/ simp only [Fp, fr, zeta, if_neg h]

theorem F_ll (inj : Function.Injective x) (j : Fin N) : LL (C.F j) x := .sum fun i hi => .sum fun p _ => by
  --> ⊢ LL (C.Fp 0 i j p) x
  have ij := (ne_of_mem_erase hi).symm; have y0 := sub_ne_zero.2 (inj.ne ij)
  --> ij : j ≠ i;  y0 : x j - x i ≠ 0
  by_cases h : p < 2
  --> h : p < 2
  · rw [W.Fp_zero h]; /-> ⊢ LL (fun x => 0) x -/ exact .of contDiffAt_const
  --> h : ¬p < 2
  have e := fun w => let ⟨_, a, b⟩ := W.gp w p; EI_ll W.r0 a b inj ij
  --> e : ∀ (w : ℕ), LL (fun x => EI C.rm (C.g w p) x i j) x
  have u : LL (fun x : Cfg N => unit (x j - x i)) x := .of (.smul ((ContDiffAt.norm ℝ (f := fun x : Cfg N => x j - x i) (by fun_prop) y0).inv (by positivity)) (by fun_prop))
  have a := LL.bin (fun z : ℂ × ℂ => inner ℝ (z.1 ^ C.s p) ((-Complex.I) ^ C.q p * z.2) • 1) u (Mk_ll W.r0 (W.su p) inj i (C.s p)) (.smul (ContDiff.inner ℝ (contDiff_fst.pow _) (contDiff_const.mul contDiff_snd)) contDiff_const)
  --> a : LL (fun x => inner ℝ ((unit (x j - x i), Mk C.rm (C.u p) (C.s p) x i).1 ^ C.s p) ((-Complex.I) ^ C.q p * (unit (x j - x i), Mk C.rm (C.u p) (C.s p) x i).2) • 1) x
  have b := LL.bin (fun z : ℂ × ℂ => z.1 * z.2) (LL.of (f := fun x : Cfg N => (x j - x i) / 2) (by fun_prop)) (LL.bin (fun z : ℝ × ℝ => z.1 • 1 + z.2 • Complex.I) (e 0) (e 1) (by fun_prop)) (by fun_prop)
  --> b : LL (fun x => ((x j - x i) / 2, (EI C.rm (C.g 0 p) x i j, EI C.rm (C.g 1 p) x i j).1 • 1 + (EI C.rm (C.g 0 p) x i j, EI C.rm (C.g 1 p) x i j).2 • Complex.I).1 * ((x j - x i) / 2, (EI C.rm (C.g 0 p) x i j, EI C.rm (C.g 1 p) x i j).1 • 1 + (EI C.rm (C.g 0 p) x i j, EI C.rm (C.g 1 p) x i j).2 • Complex.I).2) x
  refine (congrArg (LL · x) (funext fun x => ?_)).mp (LL.bin (fun z : ℂ × ℂ => z.1 * z.2) a b (by fun_prop))
  --> inj : Function.Injective x✝¹;  y0 : x✝¹ j - x✝¹ i ≠ 0
  --> e : ∀ (w : ℕ), LL (fun x => EI C.rm (C.g w p) x i j) x✝¹;  u : LL (fun x => unit (x j - x i)) x✝¹
  --> a : LL (fun x => inner ℝ ((unit (x j - x i), Mk C.rm (C.u p) (C.s p) x i).1 ^ C.s p) ((-Complex.I) ^ C.q p * (unit (x j - x i), Mk C.rm (C.u p) (C.s p) x i).2) • 1) x✝¹
  --> b : LL (fun x => ((x j - x i) / 2, (EI C.rm (C.g 0 p) x i j, EI C.rm (C.g 1 p) x i j).1 • 1 + (EI C.rm (C.g 0 p) x i j, EI C.rm (C.g 1 p) x i j).2 • Complex.I).1 * ((x j - x i) / 2, (EI C.rm (C.g 0 p) x i j, EI C.rm (C.g 1 p) x i j).1 • 1 + (EI C.rm (C.g 0 p) x i j, EI C.rm (C.g 1 p) x i j).2 • Complex.I).2) x✝¹
  --> ⊢ (long)
  simp only [Fp, fr, zeta, if_neg h, dot_inner, smul_one_mul]

theorem Fp_div (G : Generic C.rm x) (ij : j ≠ i) (hp : p < C.d) (v : ℂ) : HasDiv (C.Fp 0 i j p) x j (C.dvp v x i j p) := by
  by_cases h : p < 2
  --> h : p < 2
  · rw [W.Fp_zero h]; /-> ⊢ HasDiv (fun x => 0) x j (C.dvp v x i j p) -/ exact ⟨0, fun _ => hasDerivAt_const _ _, by simp [dvp, EI, KS, EV, UE, W.g0 p h]⟩
  --> h : ¬p < 2
  have y0 := G.ne ij
  --> y0 : x j - x i ≠ 0
  have dY : ∀ e, HasDerivAt (fun t : ℝ => C.fr v (move x j e t) i (unit (x j - x i + t • e)) p) (((C.sp (C.fr v x i (unit (x j - x i))) p + EI C.rm (C.psi 1 p) x i j) * cross (x j - x i) e +
      EI C.rm (C.psi 0 p) x i j * dot (x j - x i) e) / ‖x j - x i‖ ^ 2) 0 := fun e => by
    --> e : ℂ
    --> ⊢ HasDerivAt (fun t => C.fr v (move x j e t) i (unit (x j - x i + t • e)) p) (((C.sp (C.fr v x i (unit (x j - x i))) p + EI C.rm (C.psi 1 p) x i j) * cross (x j - x i) e + EI C.rm (C.psi 0 p) x i j * dot (x j - x i) e) / ‖x j - x i‖ ^ 2) 0
    have dM := (Mk_deriv W.r0 (W.su p) G.inj (W.du p) ij (C.s p) e).const_mul ((-Complex.I) ^ C.q p)
    --> dM : HasDerivAt (fun y => (-Complex.I) ^ C.q p * Mk C.rm (C.u p) (C.s p) (move x j e y) i) ((-Complex.I) ^ C.q p * ∫ (t : ℝ) in Ed C.rm x i j, (ro (x j - x i) t ^ (C.s p + 1) * C.w p (ro (x j - x i) t ^ 2) / ro (x j - x i) t ^ (C.s p + 1) * (‖x j - x i‖ / 2 * dot (x j - x i) e - t * cross (x j - x i) e) / ‖x j - x i‖ ^ 2) • ctr (x j - x i) t ^ C.s p) 0
    simp only [sp, W.fr_hat hp, EI]
    --> ⊢ HasDerivAt … (((↑(C.s p) * cross (unit (x j - x i) ^ C.s p) (C.zeta v x i p) + ∫ (t : ℝ) in Ed C.rm x i j, C.psi 1 p (‖x j - x i‖ / 2) t) * cross (x j - x i) e + (∫ (t : ℝ) in Ed C.rm x i j, C.psi 0 p (‖x j - x i‖ / 2) t) * dot (x j - x i) e) / ‖x j - x i‖ ^ 2) 0
    generalize x j - x i = y at *
    --> y : ℂ;  y0 : y ≠ 0
    --> dM : HasDerivAt … ((-Complex.I) ^ C.q p * ∫ (t : ℝ) in Ed C.rm x i j, (ro y t ^ (C.s p + 1) * C.w p (ro y t ^ 2) / ro y t ^ (C.s p + 1) * (‖y‖ / 2 * dot y e - t * cross y e) / ‖y‖ ^ 2) • ctr y t ^ C.s p) 0
    --> ⊢ HasDerivAt (fun t => C.fr v (move x j e t) i (unit (y + t • e)) p) (((↑(C.s p) * cross (unit y ^ C.s p) (C.zeta v x i p) + ∫ (t : ℝ) in Ed C.rm x i j, C.psi 1 p (‖y‖ / 2) t) * cross y e + (∫ (t : ℝ) in Ed C.rm x i j, C.psi 0 p (‖y‖ / 2) t) * dot y e) / ‖y‖ ^ 2) 0
    simp only [mul_div_cancel_left₀ _ (pow_ne_zero _ (ro_pos y0 _).ne'), ro_sq] at dM
    --> dM : HasDerivAt … ((-Complex.I) ^ C.q p * ∫ (t : ℝ) in Ed C.rm x i j, (C.w p ((‖y‖ / 2) ^ 2 + t ^ 2) * (‖y‖ / 2 * dot y e - t * cross y e) / ‖y‖ ^ 2) • ctr y t ^ C.s p) 0
    have du : HasDerivAt (fun t : ℝ => unit (y + t • e)) (unit y * ⟨0, cross y e / ‖y‖ ^ 2⟩) 0 := (((d_norm y0 e).fun_inv (by simpa)).fun_smul (d_line y e)).congr_deriv (by
      --> ⊢ ‖y + 0 • e‖⁻¹ • e + (-(dot y e / ‖y‖) / ‖y + 0 • e‖ ^ 2) • (y + 0 • e) = unit y * { re := 0, im := cross y e / ‖y‖ ^ 2 }
      rw [zero_smul, add_zero]
      --> ⊢ ‖y‖⁻¹ • e + (-(dot y e / ‖y‖) / ‖y‖ ^ 2) • y = unit y * { re := 0, im := cross y e / ‖y‖ ^ 2 }
      apply Complex.ext <;> simp only [unit, Complex.add_re, Complex.add_im, Complex.mul_re, Complex.mul_im, Complex.smul_re, Complex.smul_im, smul_eq_mul] <;> field_simp <;> simp only [nsq, dot, cross] <;> ring)
    have dp : HasDerivAt (fun t : ℝ => unit (y + t • e) ^ C.s p) (C.s p * unit y ^ C.s p * ⟨0, cross y e / ‖y‖ ^ 2⟩) 0 := (du.fun_pow _).congr_deriv (by cases C.s p <;> simp; /-> ⊢ (↑n✝ + 1) * unit y ^ n✝ * (unit y * { re := 0, im := cross y e / ‖y‖ ^ 2 }) = (↑n✝ + 1) * unit y ^ (n✝ + 1) * { re := 0, im := cross y e / ‖y‖ ^ 2 } -/ ring)
    refine (dp.inner ℝ dM).conv (fun t => by rw [fr, zeta, if_neg h, dot_inner]) ?_
    --> ⊢ … / ‖y‖ ^ 2 = inner ℝ (unit (y + 0 • e) ^ C.s p) ((-Complex.I) ^ C.q p * ∫ (t : ℝ) in Ed C.rm x i j, (C.w p ((‖y‖ / 2) ^ 2 + t ^ 2) * (‖y‖ / 2 * dot y e - t * cross y e) / ‖y‖ ^ 2) • ctr y t ^ C.s p) + inner ℝ (↑(C.s p) * unit y ^ C.s p * { re := 0, im := cross y e / ‖y‖ ^ 2 }) ((-Complex.I) ^ C.q p * Mk C.rm (C.u p) (C.s p) (move x j e 0) i)
    have cw := W.cw p
    --> cw : Continuous (C.w p)
    have ci : ∀ w, IntegrableOn (C.psi w p (‖y‖ / 2)) (Ed C.rm x i j) := fun w => Ed_int _ _ _ _ (by unfold psi; simp only [Complex.mk_eq_add_mul_I]; /-> w : ℕ  ⊢ Continuous fun t => C.w p ((‖y‖ / 2) ^ 2 + t ^ 2) * ((-Complex.I) ^ C.q p * (↑(‖y‖ / 2) + ↑t * Complex.I) ^ C.s p).re * if w = 0 then ‖y‖ / 2 else -t -/ split_ifs <;> fun_prop)
    rw [zero_smul, add_zero, move_zero, ← dot_inner, ← dot_inner, dot_int (ContinuousOn.integrableOn_compact (Ed_compact ..) (Continuous.continuousOn (by simp only [ctr, Complex.mk_eq_add_mul_I]; /-> ⊢ Continuous fun t => … • (y * (↑(1 / 2) + ↑(t / ‖y‖) * Complex.I)) ^ C.s p -/ fun_prop)))]
    --> ⊢ … = ∫ (t : ℝ) in Ed C.rm x i j, dot (unit y ^ C.s p) ((-Complex.I) ^ C.q p * …) ∂volume + dot … ((-Complex.I) ^ C.q p * Mk C.rm (C.u p) (C.s p) x i)
    symm; rw [integral_congr_ae (g := fun t => C.psi 0 p (‖y‖ / 2) t * (dot y e / ‖y‖ ^ 2) + C.psi 1 p (‖y‖ / 2) t * (cross y e / ‖y‖ ^ 2)) (.of_forall fun t => ?_)]
    --> ⊢ ∫ (a : ℝ) in Ed C.rm x i j, C.psi 0 p (‖y‖ / 2) a * (dot y e / ‖y‖ ^ 2) + C.psi 1 p (‖y‖ / 2) a * (cross y e / ‖y‖ ^ 2) ∂volume + … = ((↑(C.s p) * cross (unit y ^ C.s p) (C.zeta v x i p) + ∫ (t : ℝ) in Ed C.rm x i j, C.psi 1 p (‖y‖ / 2) t) * cross y e + (∫ (t : ℝ) in Ed C.rm x i j, C.psi 0 p (‖y‖ / 2) t) * dot y e) / ‖y‖ ^ 2
    · rw [integral_add ((ci 0).mul_const _) ((ci 1).mul_const _), integral_mul_const, integral_mul_const, zeta, if_neg h]
      --> ⊢ (∫ (a : ℝ) in Ed C.rm x i j, C.psi 0 p (‖y‖ / 2) a ∂volume) * (dot y e / ‖y‖ ^ 2) + (∫ (a : ℝ) in Ed C.rm x i j, C.psi 1 p (‖y‖ / 2) a ∂volume) * (cross y e / ‖y‖ ^ 2) + … = ((↑(C.s p) * cross (unit y ^ C.s p) ((-Complex.I) ^ C.q p * Mk C.rm (C.u p) (C.s p) x i) + …) * cross y e + …) / ‖y‖ ^ 2
      generalize (-Complex.I) ^ C.q p * Mk C.rm (C.u p) (C.s p) x i = z
      --> z : ℂ  ⊢ … + dot … z = ((↑(C.s p) * cross (unit y ^ C.s p) z + …) * cross y e + …) / ‖y‖ ^ 2
      simp [dot, cross]; /-> ⊢ … * ((y.re * e.re + y.im * e.im) / ‖y‖ ^ 2) + … * ((y.re * e.im - y.im * e.re) / ‖y‖ ^ 2) + (-(↑(C.s p) * (unit y ^ C.s p).im * ((y.re * e.im - y.im * e.re) / ‖y‖ ^ 2) * z.re) + ↑(C.s p) * (unit y ^ C.s p).re * ((y.re * e.im - y.im * e.re) / ‖y‖ ^ 2) * z.im) = ((↑(C.s p) * ((unit y ^ C.s p).re * z.im - (unit y ^ C.s p).im * z.re) + …) * (y.re * e.im - y.im * e.re) + … * (y.re * e.re + y.im * e.im)) / ‖y‖ ^ 2 -/ ring
    --> t : ℝ
    --> ⊢ … = (fun t => C.psi 0 p (‖y‖ / 2) t * (dot y e / ‖y‖ ^ 2) + C.psi 1 p (‖y‖ / 2) t * (cross y e / ‖y‖ ^ 2)) t
    have e1 : ctr y t = unit y * ⟨‖y‖ / 2, t⟩ := by
      apply Complex.ext <;> simp only [ctr, unit, Complex.mul_re, Complex.mul_im, Complex.smul_re, Complex.smul_im, smul_eq_mul] <;> field_simp
    have e2 : ∀ (c z : ℂ) (k : ℝ), dot (unit y ^ C.s p) (c * k • (unit y ^ C.s p * z)) = k * (c * z).re := fun c z k => by
      --> c z : ℂ;  k : ℝ  ⊢ dot (unit y ^ C.s p) (c * k • (unit y ^ C.s p * z)) = k * (c * z).re
      rw [← ray_arg y0, ray_pow]; simp [dot]; have := sin_sq_add_cos_sq (C.s p * y.arg); clear * - this; grind
    simp only [e1, mul_pow, e2, psi, if_true, one_ne_zero, if_false]; /-> ⊢ … / ‖y‖ ^ 2 * ((-Complex.I) ^ C.q p * { re := ‖y‖ / 2, im := t } ^ C.s p).re = C.w p ((‖y‖ / 2) ^ 2 + t ^ 2) * ((-Complex.I) ^ C.q p * { re := ‖y‖ / 2, im := t } ^ C.s p).re * (‖y‖ / 2) * (dot y e / ‖y‖ ^ 2) + C.w p ((‖y‖ / 2) ^ 2 + t ^ 2) * ((-Complex.I) ^ C.q p * { re := ‖y‖ / 2, im := t } ^ C.s p).re * -t * (cross y e / ‖y‖ ^ 2) -/ ring
  have dE := fun w => EI_deriv (W.dg w p) (W.cg w p) (W.cga w p) (fun a t h => by obtain ⟨_, _, b⟩ := W.gp w p; rw [b, h, sub_self, zero_mul]) G ij
  --> dE : ∀ (w : ℕ) (e : ℂ), HasDerivAt (fun s => EI C.rm (C.g w p) (move x j e s) i j) (dot (x j - x i) e / ‖x j - x i‖ / 2 * (EI C.rm (C.ga w p) x i j - KS C.rm x i j (C.g w p (‖x j - x i‖ / 2))) + cross (x j - x i) e / ‖x j - x i‖ * ((KS C.rm x i j fun t => t * C.g w p (‖x j - x i‖ / 2) t) / ‖x j - x i‖ - (EV C.rm x i j (C.g w p (‖x j - x i‖ / 2)) - EV C.rm x j i fun t => C.g w p (‖x j - x i‖ / 2) (-t)) / 2)) 0
  rw [W.Fp_eq v]
  --> ⊢ HasDiv (C.Fp v i j p) x j (C.dvp v x i j p)
  refine ⟨_, fun e => ((dY e).fun_smul (((d_line (x j - x i) e).div_const 2).fun_mul (((dE 0 e).smul_const (1 : ℂ)).fun_add ((dE 1 e).smul_const Complex.I)))).conv (fun t => by rw [Fp, move_sub ij]) rfl, ?_⟩
  clear dY dE
  simp only [zero_smul, add_zero, move_zero, dvp]
  generalize x j - x i = y at *
  --> y : ℂ;  y0 : y ≠ 0  ⊢ (long)
  simp only [Complex.add_re, Complex.add_im, Complex.mul_re, Complex.mul_im, Complex.smul_re, Complex.smul_im, smul_eq_mul, Complex.div_ofNat_re, Complex.div_ofNat_im,
    Complex.one_re, Complex.one_im, Complex.I_re, Complex.I_im, dot, cross]
  have := nsq y; field_simp; clear * - this; /-> this : ‖y‖ ^ 2 = y.re ^ 2 + y.im ^ 2  ⊢ (long) -/ grind

/-- Integrated over the directions, the identities cancel. -/
theorem share_int : Continuous (fun θ => C.share (HH C.rm x i (ray θ))⁻¹ (C.fr v x i (ray θ))) ∧
    ∫ θ in -π..π, C.share (HH C.rm x i (ray θ))⁻¹ (C.fr v x i (ray θ)) = C.α * C.vs ^ 2 / 2 * ‖v‖ ^ 2 - C.e + C.P * ∫ θ in -π..π, (HH C.rm x i (ray θ))⁻¹ ^ 2 / 2 := by
  let P : (ℝ → ℝ) → ℝ → Prop := fun f c => Continuous f ∧ ∫ θ in -π..π, f θ = c
  have add : ∀ {f g a b}, P f a → P g b → P (fun θ => f θ + g θ) (a + b) := fun a b =>
    ⟨a.1.add b.1, by rw [intervalIntegral.integral_add (a.1.intervalIntegrable _ _) (b.1.intervalIntegrable _ _), a.2, b.2]⟩
  have cg : ∀ {f g a b}, P f a → (∀ θ, g θ = f θ) → b = a → P g b := fun a e k => by rwa [funext e, k]
  have sm : ∀ {f : ℕ → ℝ → ℝ}, (∀ n ∈ range C.nid, P (f n) 0) → P (fun θ => ∑ n ∈ range C.nid, f n θ) 0 := fun h =>
    ⟨continuous_finset_sum _ fun n k => (h n k).1, (intervalIntegral.integral_finset_sum fun n k => (h n k).1.intervalIntegrable _ _).trans (sum_eq_zero fun n k => (h n k).2)⟩
  refine cg (add (add (cg (f := fun _ => C.α * C.vs ^ 2 / (4 * π) * ‖v‖ ^ 2 - C.e / (2 * π)) ⟨continuous_const, rfl⟩ (fun θ => ?_) ?_) ⟨(((rho_cont W.r0 x i).fun_pow 2).div_const 2).const_mul C.P, intervalIntegral.integral_const_mul ..⟩)
    (sm fun n hn => ?_)) (fun _ => rfl) (add_zero _).symm
  --> θ : ℝ
  --> ⊢ C.α * C.vs ^ 2 / (4 * π) * (C.fr v x i (ray θ) 0 ^ 2 + C.fr v x i (ray θ) 1 ^ 2) - C.e / (2 * π) = C.α * C.vs ^ 2 / (4 * π) * ‖v‖ ^ 2 - C.e / (2 * π)
  · congr 2; simp [fr, zeta, W.vel, dot, nsq]; have := sin_sq_add_cos_sq θ; clear * - this; /-> this : sin θ ^ 2 + cos θ ^ 2 = 1  ⊢ (cos θ * v.re + sin θ * v.im) ^ 2 + (cos θ * v.im + -(sin θ * v.re)) ^ 2 = v.re ^ 2 + v.im ^ 2 -/ grind
  --> ⊢ C.α * C.vs ^ 2 / 2 * ‖v‖ ^ 2 - C.e = ∫ (θ : ℝ) in -π..π, (fun x => C.α * C.vs ^ 2 / (4 * π) * ‖v‖ ^ 2 - C.e / (2 * π)) θ
  · rw [intervalIntegral.integral_const, smul_eq_mul]; field_simp; /-> ⊢ (C.α * C.vs ^ 2 * ‖v‖ ^ 2 - 2 * C.e) * 4 = (1 - -1) * (C.α * C.vs ^ 2 * 2 * ‖v‖ ^ 2 - C.e * 4) -/ ring
  --> n : ℕ;  hn : n ∈ range C.nid  ⊢ (long)
  obtain ⟨a, b, c⟩ := W.ids n (mem_range.1 hn)
  --> a : C.s (C.ix n 2) = C.s (C.ix n 0) + C.s (C.ix n 1);  b : C.lam n 0 + C.lam n 1 + C.lam n 2 = 0
  --> c : ∀ k < 3, C.ix n k < C.d ∧ C.q (C.ix n k) = 0 ∧ (2 ≤ C.ix n k ∨ C.lam n k = 0)  ⊢ (long)
  have k : ∀ k < 3, ∀ z, P (fun θ => C.lam n k * dot z (1 * C.u (C.ix n k) (HH C.rm x i (ray θ))⁻¹ • ray θ ^ C.s (C.ix n k))) (C.lam n k * dot z (C.zeta v x i (C.ix n k))) := fun k h z => by
    --> k : ℕ;  h : k < 3;  z : ℂ
    --> ⊢ P (fun θ => C.lam n k * dot z (1 * C.u (C.ix n k) (HH C.rm x i (ray θ))⁻¹ • ray θ ^ C.s (C.ix n k))) (C.lam n k * dot z (C.zeta v x i (C.ix n k)))
    have I := Mk_int W.r0 (W.su (C.ix n k)) (C.s (C.ix n k)) x i
    --> I : Continuous fun θ => C.u (C.ix n k) (HH C.rm x i (ray θ))⁻¹ • ray θ ^ C.s (C.ix n k)
    refine ⟨by simp only [dot_inner, one_mul]; exact (continuous_const.inner I).const_mul _, ?_⟩
    --> ⊢ ∫ (θ : ℝ) in -π..π, … θ = C.lam n k * dot z (C.zeta v x i (C.ix n k))
    obtain ⟨-, q, h | h⟩ := c k h
    --> q : C.q (C.ix n k) = 0;  h : 2 ≤ C.ix n k
    · have pp : -π ≤ π := by linarith [pi_pos]
      rw [intervalIntegral.integral_const_mul, zeta, q, if_neg h.not_gt, pow_zero, Mk, intervalIntegral.integral_of_le pp, intervalIntegral.integral_of_le pp, dot_int I.integrableOn_Ioc]
    --> q : C.q (C.ix n k) = 0;  h : C.lam n k = 0
    · simp [h]
  refine cg (add (add (k 0 (by omega) (C.zeta v x i (C.ix n 2) * star (C.zeta v x i (C.ix n 1)))) (k 1 (by omega) (C.zeta v x i (C.ix n 2) * star (C.zeta v x i (C.ix n 0)))))
    (k 2 (by omega) (C.zeta v x i (C.ix n 0) * C.zeta v x i (C.ix n 1)))) (fun θ => ?_) ?_
  --> θ : ℝ  ⊢ (long)
  · have n1 := nsq (ray θ ^ C.s (C.ix n 0)); have n2 := nsq (ray θ ^ C.s (C.ix n 1)); simp only [norm_pow, ray_norm, one_pow] at n1 n2
    --> n1 : 1 = (ray θ ^ C.s (C.ix n 0)).re ^ 2 + (ray θ ^ C.s (C.ix n 0)).im ^ 2
    --> n2 : 1 = (ray θ ^ C.s (C.ix n 1)).re ^ 2 + (ray θ ^ C.s (C.ix n 1)).im ^ 2  ⊢ (long)
    simp [W.fr_hat (c 0 (by omega)).1, W.fr_hat (c 1 (by omega)).1, W.fr_hat (c 2 (by omega)).1, fr, a, pow_add, dot, cross]; clear * - n1 n2; grind
  --> ⊢ 0 = C.lam n 0 * dot (C.zeta v x i (C.ix n 2) * star (C.zeta v x i (C.ix n 1))) (C.zeta v x i (C.ix n 0)) + C.lam n 1 * dot (C.zeta v x i (C.ix n 2) * star (C.zeta v x i (C.ix n 0))) (C.zeta v x i (C.ix n 1)) + C.lam n 2 * dot (C.zeta v x i (C.ix n 0) * C.zeta v x i (C.ix n 1)) (C.zeta v x i (C.ix n 2))
  · rw [eq_neg_of_add_eq_zero_right b]; simp [dot]; ring
end Wf
end Cert
end Dip
end

/-! # Summing the local inequalities over rays, edges and triangles -/
noncomputable section
namespace Dip
open Finset Filter Topology Real Classical
variable {N : ℕ} {x : Cfg N} {i j k : Fin N} {rm : ℝ}

theorem sum_flip (F : Fin N → Fin N → ℝ) : ∑ i, ∑ j ∈ univ.erase i, F j i = ∑ i, ∑ j ∈ univ.erase i, F i j := sum_comm' (by simp [eq_comm])
theorem Ed_flip (F : ℝ → ℝ) : ∫ t in Ed rm x j i, F t = ∫ t in Ed rm x i j, F (-t) := by
  rw [← integral_indicator (Ed_compact ..).measurableSet, ← integral_indicator (Ed_compact ..).measurableSet, ← integral_neg_eq_self]
  --> ⊢ ∫ (x_1 : ℝ), (Ed rm x j i).indicator F (-x_1) ∂volume = ∫ (x_1 : ℝ), (Ed rm x i j).indicator (fun t => F (-t)) x_1 ∂volume
  simp only [Set.indicator_apply, Ed_swap (i := i) (j := j), neg_neg]
theorem ro_flip (a b : ℂ) (t : ℝ) : ro (a - b) (-t) = ro (b - a) t := by simp [ro, rad, norm_sub_rev a]
theorem del_flip (a b : ℂ) (t : ℝ) : del (a - b) (-t) = -del (b - a) t := by simp [del, norm_sub_rev a, neg_div]
theorem ro_cos {y : ℂ} (h : y ≠ 0) (t : ℝ) : ro y t * cos (del y t) = ‖y‖ / 2 := by rw [cos_del h, mul_div_cancel₀ _ (ro_pos h t).ne']
theorem ro_sin {y : ℂ} (h : y ≠ 0) (t : ℝ) : ro y t * sin (del y t) = t := by rw [sin_del h, mul_div_cancel₀ _ (ro_pos h t).ne']
@[fun_prop] theorem ro_cont (y : ℂ) : Continuous (ro y) := by unfold ro rad; /-> ⊢ Continuous fun t => √((‖y‖ / 2) ^ 2 + t ^ 2) -/ fun_prop
@[fun_prop] theorem del_cont (y : ℂ) : Continuous (del y) := by unfold del; /-> ⊢ Continuous fun t => arctan (t / (‖y‖ / 2)) -/ fun_prop
theorem div_ro {y : ℂ} (h : y ≠ 0) {f : ℝ → ℝ} (c : Continuous f) : Continuous fun t => f t / ro y t := c.div (ro_cont y) fun t => (ro_pos h t).ne'
theorem del_mem (y : ℂ) (t : ℝ) : del y t ∈ Cert.Ang := Set.Ioo_subset_Icc_self (arctan_mem_Ioo _)
theorem ro_mem (r0 : 0 < rm) {t : ℝ} (h : t ∈ Ed rm x i j) : ro (x j - x i) t ∈ Set.Icc 0 rm := ⟨sqrt_nonneg _, (sqrt_le_left r0.le).2 h.1⟩
def tt (x : Cfg N) (i j k : Fin N) : ℝ := tk (x j - x i) (x k - x i)
def kap (x : Cfg N) (i j k : Fin N) : ℝ := dot (x j - x i) (x k - x i) / cross (x j - x i) (x k - x i)
theorem Up.ne (h : Up rm x i j k) : x j - x i ≠ 0 := fun e => by simpa [e, cB] using h.1
theorem Up.del (h : Up rm x i j k) : del (x j - x i) (tt x i j k) = arctan (kap x k i j) := by
  have := h.ne
  --> this : x j - x i ≠ 0
  rw [Dip.del, show kap x k i j = cA (x j - x i) (x k - x i) / cross (x j - x i) (x k - x i) by unfold kap; congr 1 <;> simp [cA, dot, cross] <;> ring, tt, tk, cB]; /-> ⊢ arctan (cA (x j - x i) (x k - x i) / (2 * cross (x j - x i) (x k - x i) / ‖x j - x i‖) / (‖x j - x i‖ / 2)) = arctan (cA (x j - x i) (x k - x i) / cross (x j - x i) (x k - x i)) -/ field_simp
theorem Up.next (h : Up rm x i j k) : ro (x k - x j) (tt x j k i) = ro (x j - x i) (tt x i j k) ∧
    ray ((x i - x j).arg + Dip.del (x i - x j) (-tt x i j k)) = ray ((x k - x j).arg + Dip.del (x k - x j) (tt x j k i)) := by
  have y0 := sub_ne_zero.2 (sub_ne_zero.1 h.ne).symm
  --> y0 : x i - x j ≠ 0
  have e : ctr (x k - x j) (tt x j k i) = ctr (x i - x j) (-tt x i j k) := by
    rw [tt, eq_sub_of_add_eq' h.cyc.2]; /-> ⊢ x i + ctr (x j - x i) (tk (x j - x i) (x k - x i)) - x j = ctr (x i - x j) (-tt x i j k) -/ apply Complex.ext <;> simp [ctr, tt, norm_sub_rev (x i)] <;> ring
  have r : ro (x k - x j) (tt x j k i) = ro (x i - x j) (-tt x i j k) := by rw [ro, ro, ← ctr_norm h.cyc.1.ne, ← ctr_norm y0, e]
  exact ⟨r.trans (ro_flip ..), by rw [ray_del y0, ray_del h.cyc.1.ne, e, r]⟩
theorem Up.angles (h : Up rm x i j k) : arctan (kap x k i j) + arctan (kap x i j k) + arctan (kap x j k i) = π / 2 := by
  have c1 : 0 < cross (x j - x i) (x k - x i) := by
    by_contra! c; exact h.1.not_ge (div_nonpos_of_nonpos_of_nonneg (by linarith) (norm_nonneg _))
  have cc : ∀ i j k, cross (x k - x j) (x i - x j) = cross (x j - x i) (x k - x i) := fun i j k => by simp [cross]; /-> h : Up rm x i✝ j✝ k✝;  c1 : 0 < cross (x j✝ - x i✝) (x k✝ - x i✝)  ⊢ ((x k).re - (x j).re) * ((x i).im - (x j).im) - ((x k).im - (x j).im) * ((x i).re - (x j).re) = ((x j).re - (x i).re) * ((x k).im - (x i).im) - ((x j).im - (x i).im) * ((x k).re - (x i).re) -/ ring
  have p : 0 < kap x k i j + kap x i j k := by
    have := h.cyc.1.cyc.1.ne
    --> this : x i - x k ≠ 0
    rw [kap, kap, cc j k i, cc i j k, ← add_div]; /-> ⊢ 0 < (dot (x i - x k) (x j - x k) + dot (x j - x i) (x k - x i)) / cross (x j - x i) (x k - x i) -/ exact div_pos (lt_of_lt_of_eq (by positivity : 0 < ‖x i - x k‖ ^ 2) (by simp [nsq, dot]; ring)) c1
  have e : kap x j k i * (kap x k i j + kap x i j k) = 1 - kap x k i j * kap x i j k := by
    rw [kap, kap, kap, cc j k i, cc i j k]; field_simp; simp [dot, cross]; ring
  generalize kap x k i j = a at *; generalize kap x i j k = b at *
  --> a b : ℝ;  p : 0 < a + b;  e : kap x j k i * (a + b) = 1 - a * b
  --> ⊢ arctan a + arctan b + arctan (kap x j k i) = π / 2
  have s : 0 < sin (arctan a + arctan b) := lt_of_lt_of_eq (by positivity : 0 < (a + b) / √(1 + a ^ 2) / √(1 + b ^ 2)) (by simp only [sin_add, sin_arctan, cos_arctan]; /-> ⊢ (a + b) / √(1 + a ^ 2) / √(1 + b ^ 2) = a / √(1 + a ^ 2) * (1 / √(1 + b ^ 2)) + 1 / √(1 + a ^ 2) * (b / √(1 + b ^ 2)) -/ ring)
  obtain ⟨a1, a2⟩ := arctan_mem_Ioo a; obtain ⟨b1, b2⟩ := arctan_mem_Ioo b
  --> a1 : -(π / 2) < arctan a;  a2 : arctan a < π / 2;  b1 : -(π / 2) < arctan b;  b2 : arctan b < π / 2
  have q : 0 < arctan a + arctan b := by by_contra! c; /-> c : arctan a + arctan b ≤ 0  ⊢ False -/ exact s.not_ge (sin_nonpos_of_nonpos_of_neg_pi_le c (by linarith))
  rw [arctan_eq_of_tan_eq (y := kap x j k i) (x := π / 2 - (arctan a + arctan b)) _ ⟨by linarith, by linarith⟩]; /-> ⊢ arctan a + arctan b + (π / 2 - (arctan a + arctan b)) = π / 2 -/ · ring
  --> ⊢ tan (π / 2 - (arctan a + arctan b)) = kap x j k i
  rw [tan_eq_sin_div_cos, sin_pi_div_two_sub, cos_pi_div_two_sub, div_eq_iff s.ne']; simp only [sin_add, cos_add, sin_arctan, cos_arctan]; field_simp; /-> ⊢ 1 - a * b = kap x j k i * (a + b) -/ linarith

theorem Mk_mid (r0 : 0 < rm) {u : ℝ → ℝ} (hu : ContDiff ℝ 1 u) (s : ℕ) (c : ℝ) : Mk rm (fun r => u r - s * c) s x i = Mk rm u s x i := by
  rcases eq_or_ne s 0 with h | h; /-> h : s = 0 -/ · simp [h]
  --> h : s ≠ 0
  simp only [Mk, sub_smul]
  --> ⊢ ∫ (θ : ℝ) in -π..π, u (HH rm x i (ray θ))⁻¹ • ray θ ^ s - (↑s * c) • ray θ ^ s = ∫ (θ : ℝ) in -π..π, u (HH rm x i (ray θ))⁻¹ • ray θ ^ s
  rw [intervalIntegral.integral_sub ((Mk_int r0 hu ..).intervalIntegrable _ _) (Continuous.intervalIntegrable (by fun_prop) _ _), sub_eq_self, intervalIntegral.integral_smul]
  --> ⊢ (↑s * c) • ∫ (x : ℝ) in -π..π, ray x ^ s = 0
  have e : ∀ θ : ℝ, ray θ ^ s = Complex.exp (s * Complex.I * θ) := fun θ => by rw [ray, ← Complex.exp_nat_mul]; /-> θ : ℝ  ⊢ Complex.exp (↑s * (↑θ * Complex.I)) = Complex.exp (↑s * Complex.I * ↑θ) -/ ring_nf
  simp only [e]; rw [integral_exp_mul_complex (by simpa), ← e, ← e, show ray (-π) = ray π by simp [Complex.ext_iff]]; /-> ⊢ (↑s * c) • ((ray π ^ s - ray π ^ s) / (↑s * Complex.I)) = 0 -/ simp

namespace Cert
variable (C : Cert)
def vel (x : Cfg N) (j : Fin N) : ℂ := (C.α * C.vs)⁻¹ • C.F j x
/-- The marks of `i` in the frame of the ray from `i` to the point `t` of its edge with `j`. -/
def yv (x : Cfg N) (i j : Fin N) (t : ℝ) : ℕ → ℝ := C.fr (C.vel x i) x i (ray ((x j - x i).arg + del (x j - x i) t))
def on (F : ℝ → ℝ → (ℕ → ℝ) → (ℕ → ℝ) → ℝ) (x : Cfg N) (i j : Fin N) (t : ℝ) : ℝ := F (ro (x j - x i) t) (del (x j - x i) t) (C.yv x i j t) (C.yv x j i (-t))
/-- The part of the local energy that belongs to a directed edge. -/
def loc (x : Cfg N) (i j : Fin N) : ℝ := (∫ t in Ed C.rm x i j, cos (del (x j - x i) t) / ro (x j - x i) t * C.share (ro (x j - x i) t) (C.yv x i j t)) +
  ∑ p ∈ range C.d, (C.dvp (C.vel x i) x i j p / 2 - C.vs * dot (C.vel x j) (C.Fp 0 i j p x))
def fl (x : Cfg N) (i j : Fin N) (t : ℝ) : ℝ := C.flux (ro (x j - x i) t) (del (x j - x i) t) (C.yv x i j t)
def sd (x : Cfg N) (i j : Fin N) (t : ℝ) (v : ℕ → ℝ) : ℝ := C.side (ro (x j - x i) t) (del (x j - x i) t) (C.yv x i j t) (C.yv x j i (-t)) v + C.exc (‖x j - x i‖ / 2)
def tr (x : Cfg N) (i j k : Fin N) : ℝ := if Up C.rm x i j k then
  C.sd x i j (tt x i j k) (C.yv x k i (tt x k i j)) + (kap x i j k * C.fl x i j (tt x i j k) + kap x j k i * C.fl x j i (-tt x i j k)) else 0

namespace Ok
variable {C} (O : C.Ok)
include O
theorem fr_le (G : Generic C.rm x) {p : ℕ} (h : p < C.d) (φ : ℝ) : |C.fr (C.vel x j) x j (Dip.ray φ) p| ≤ C.Z p := by
  have b : ∀ v i φ p, |C.fr v x i (Dip.ray φ) p| ≤ ‖if p < 2 then v else Mk C.rm (C.u p) (C.s p) x i‖ := fun v i φ p => (dot_abs _ _).trans (by simp only [zeta, norm_mul]; /-> h : p✝ < C.d;  v : ℂ;  i : Fin N  ⊢ ‖Dip.ray φ ^ C.s p‖ * (‖(-Complex.I) ^ C.q p‖ * ‖if p < 2 then v else Mk C.rm (C.u p) (C.s p) x i‖) ≤ ‖if p < 2 then v else Mk C.rm (C.u p) (C.s p) x i‖ -/ simp)
  have m : ∀ i, ∀ p < C.d, ‖Mk C.rm (C.u p) (C.s p) x i‖ ≤ C.Z p := fun i p h => by
    --> h✝ : p✝ < C.d;  i : Fin N  ⊢ ‖Mk C.rm (C.u p) (C.s p) x i‖ ≤ C.Z p
    obtain ⟨c, k⟩ := O.uZ p h; rw [← Mk_mid O.r0 (O.su p) _ c]; /-> c : ℝ;  k : ∀ r ∈ Set.Icc 0 C.rm, |C.u p r - ↑(C.s p) * c| ≤ C.Z p / (2 * π)  ⊢ ‖Mk C.rm (fun r => C.u p r - ↑(C.s p) * c) (C.s p) x i‖ ≤ C.Z p -/ exact (Mk_le O.r0 k _).trans_eq (by field_simp)
  refine (b ..).trans ?_
  --> ⊢ ‖if p < 2 then C.vel x j else Mk C.rm (C.u p) (C.s p) x j‖ ≤ C.Z p
  split_ifs with c; swap; /-> c : ¬p < 2  ⊢ ‖Mk C.rm (C.u p) (C.s p) x j‖ ≤ C.Z p -/ exact m j p h
  --> c : p < 2  ⊢ ‖C.vel x j‖ ≤ C.Z p
  have a0 := mul_pos O.α0 O.v0
  --> a0 : 0 < C.α * C.vs
  rw [Cert.vel, norm_smul, Real.norm_of_nonneg (by positivity), inv_mul_le_iff₀ a0]
  --> ⊢ ‖C.F j x‖ ≤ C.α * C.vs * C.Z p
  have Z0 := fun p h => (norm_nonneg _).trans (m j p h)
  --> Z0 : ∀ p < C.d, 0 ≤ C.Z p
  have := rays_le (x := x) O.r0 G.inj j (fun _ _ => 1) continuous_const fun _ => zero_le_one
  --> this : ∑ j_1 ∈ univ.erase j, ∫ (t : ℝ) in Ed C.rm x j j_1, cos (del (x j_1 - x j) t) / ro (x j_1 - x j) t * 1 ≤ ∫ (θ : ℝ) in -π..π, 1
  refine le_trans ((norm_sum_le_of_le _ fun i hi => ?_).trans ((mul_sum ..).symm.trans_le (mul_le_mul_of_nonneg_left (a := 2 * ∑ p ∈ range C.d, C.Z p * C.gm p) this ?_))) (le_trans (le_of_eq (by simp; ring)) (O.vZ p c))
  swap; /-> ⊢ 0 ≤ 2 * ∑ p ∈ range C.d, C.Z p * C.gm p -/ · exact mul_nonneg two_pos.le (sum_nonneg fun p h => mul_nonneg (Z0 p (mem_range.1 h)) ((abs_nonneg _).trans (O.gZ 0 two_pos p (mem_range.1 h) 0 ⟨le_rfl, O.r0.le⟩ _ (del_mem 0 0))))
  --> i : Fin N;  hi : i ∈ univ.erase j
  --> ⊢ ‖∑ p ∈ range C.d, C.Fp 0 i j p x‖ ≤ (2 * ∑ p ∈ range C.d, C.Z p * C.gm p) * ∫ (t : ℝ) in Ed C.rm x j i, cos (del (x i - x j) t) / ro (x i - x j) t * 1
  have y0 := G.ne (ne_of_mem_erase hi).symm
  --> y0 : x j - x i ≠ 0
  rw [Ed_flip, mul_sum, sum_mul]; simp only [ro_flip, del_flip, cos_neg, mul_one]
  --> ⊢ ‖∑ p ∈ range C.d, C.Fp 0 i j p x‖ ≤ ∑ x_1 ∈ range C.d, 2 * (C.Z x_1 * C.gm x_1) * ∫ (t : ℝ) in Ed C.rm x i j, cos (del (x j - x i) t) / ro (x j - x i) t
  refine norm_sum_le_of_le _ fun p hp => ?_
  --> h : p✝ < C.d;  c : p✝ < 2;  hp : p ∈ range C.d  ⊢ ‖C.Fp 0 i j p x‖ ≤ 2 * (C.Z p * C.gm p) * …
  rw [mem_range] at hp
  --> hp : p < C.d
  have e : ∀ w < 2, ‖x j - x i‖ / 2 * ‖EI C.rm (C.g w p) x i j‖ ≤ C.gm p * ∫ t in Ed C.rm x i j, cos (del (x j - x i) t) / ro (x j - x i) t := fun w hw => by
    --> w : ℕ;  hw : w < 2  ⊢ ‖x j - x i‖ / 2 * ‖EI C.rm (C.g w p) x i j‖ ≤ C.gm p * …
    rw [← le_div_iff₀' (by positivity), ← integral_const_mul, ← integral_div]
    --> ⊢ ‖EI C.rm (C.g w p) x i j‖ ≤ ∫ (a : ℝ) in Ed C.rm x i j, C.gm p * (cos (del (x j - x i) a) / ro (x j - x i) a) / (‖x j - x i‖ / 2)
    refine norm_integral_le_of_norm_le (Ed_int _ _ _ _ (((div_ro y0 (by fun_prop)).const_mul _).div_const _)) (ae_restrict_of_forall_mem (Ed_compact ..).measurableSet fun t h => ?_)
    --> t : ℝ;  h : t ∈ Ed C.rm x i j
    --> ⊢ ‖C.g w p (‖x j - x i‖ / 2) t‖ ≤ C.gm p * (cos (del (x j - x i) t) / ro (x j - x i) t) / (‖x j - x i‖ / 2)
    have k := O.gZ w hw p hp _ (ro_mem O.r0 h) _ (del_mem (x j - x i) t); have := ro_pos y0 t
    --> k : |ro (x j - x i) t ^ 2 * C.g w p (ro (x j - x i) t * cos (del (x j - x i) t)) (ro (x j - x i) t * sin (del (x j - x i) t))| ≤ C.gm p
    --> this : 0 < ro (x j - x i) t
    rw [ro_cos y0, ro_sin y0, abs_mul, abs_sq, ← le_div_iff₀' (by positivity)] at k
    --> k : |C.g w p (‖x j - x i‖ / 2) t| ≤ C.gm p / ro (x j - x i) t ^ 2
    exact k.trans_eq (by rw [cos_del y0]; /-> ⊢ C.gm p / ro (x j - x i) t ^ 2 = C.gm p * (‖x j - x i‖ / 2 / ro (x j - x i) t / ro (x j - x i) t) / (‖x j - x i‖ / 2) -/ field_simp)
  rw [Fp, norm_smul, ← ray_arg y0, norm_mul, norm_div, Complex.norm_two]
  --> ⊢ ‖C.fr 0 x i (Dip.ray (x j - x i).arg) p‖ * (‖x j - x i‖ / 2 * ‖EI C.rm (C.g 0 p) x i j • 1 + EI C.rm (C.g 1 p) x i j • Complex.I‖) ≤ …
  refine (mul_le_mul (b := C.Z p) ((b ..).trans (by split_ifs; exacts [by simpa using Z0 p hp, m i p hp])) ((mul_le_mul_of_nonneg_left (norm_add_le _ _) (by positivity)).trans
    (le_trans (le_of_eq (by simp only [norm_smul, norm_one, Complex.norm_I]; ring)) (add_le_add (e 0 two_pos) (e 1 one_lt_two)))) (by positivity) (Z0 p hp)).trans_eq (by ring)

theorem fl_le (G : Generic C.rm x) (ij : j ≠ i) {t : ℝ} (h : t ∈ Ed C.rm x i j) : |ro (x j - x i) t * C.fl x i j t| ≤ C.Cf / 2 := by
  rw [fl, flux, mul_sum, Cf, sum_div]
  refine norm_sum_le_of_le (E := ℝ) _ fun p hp => ?_
  --> p : ℕ;  hp : p ∈ range C.d
  --> ⊢ ‖ro (x j - x i) t * (C.rot (del (x j - x i) t) (C.yv x i j t) p * ((ro (x j - x i) t * sin (del (x j - x i) t) * C.g 1 p (ro (x j - x i) t * cos (del (x j - x i) t)) (ro (x j - x i) t * sin (del (x j - x i) t)) - ro (x j - x i) t * cos (del (x j - x i) t) * C.g 0 p (ro (x j - x i) t * cos (del (x j - x i) t)) (ro (x j - x i) t * sin (del (x j - x i) t))) / 4))‖ ≤ C.Z p * C.gm p / 2
  rw [mem_range] at hp
  --> hp : p < C.d
  have g := fun w hw => O.gZ w hw p hp _ (ro_mem O.r0 h) _ (del_mem (x j - x i) t)
  --> g : ∀ w < 2, |ro (x j - x i) t ^ 2 * C.g w p (ro (x j - x i) t * cos (del (x j - x i) t)) (ro (x j - x i) t * sin (del (x j - x i) t))| ≤ C.gm p
  have := abs_le.1 (abs_mul_le' (O.fr_le (j := i) G hp (x j - x i).arg) (abs_add_le' (abs_mul_le' (abs_sin_le_one (del (x j - x i) t)) (g 1 one_lt_two))
    (abs_mul_le' ((abs_neg _).trans_le (abs_cos_le_one (del (x j - x i) t))) (g 0 two_pos))))
  rw [yv, (O.fr_rot hp _ _).1, Real.norm_eq_abs, abs_le]; constructor <;> linarith [this.1, this.2]
theorem exc_le (G : Generic C.rm x) (ij : j ≠ i) {t f : ℝ} (h : t ∈ Ed C.rm x i j) (b : |ro (x j - x i) t * f| ≤ C.Cf / 2) :
    |(C.tau (del (x j - x i) t) - tan (del (x j - x i) t)) * f| ≤ C.exc (‖x j - x i‖ / 2) / 2 := by
  have y0 := G.ne ij; have := ro_pos y0 t
  --> y0 : x j - x i ≠ 0;  this : 0 < ro (x j - x i) t
  have c0 : 0 < cos (del (x j - x i) t) := cos_arctan_pos _
  have c1 := sub_nonneg.2 (cos_le_one (del (x j - x i) t))
  --> c1 : 0 ≤ 1 - cos (del (x j - x i) t)
  have k : |(1 - cos (del (x j - x i) t)) ^ C.nt / (‖x j - x i‖ / 2)| ≤ (1 - ‖x j - x i‖ / 2 / C.rm) ^ C.nt / (‖x j - x i‖ / 2) := by
    rw [abs_of_nonneg (by positivity)]; gcongr; rw [cos_del y0]; gcongr; /-> ⊢ ro (x j - x i) t ≤ C.rm -/ exact (ro_mem O.r0 h).2
  refine le_trans (le_of_eq (congrArg abs ?_)) ((abs_mul_le' (abs_mul_le' ((abs_neg _).trans_le (abs_sin_le_one (del (x j - x i) t))) k) b).trans_eq (by rw [exc]; /-> ⊢ 1 * ((1 - ‖x j - x i‖ / 2 / C.rm) ^ C.nt / (‖x j - x i‖ / 2)) * (C.Cf / 2) = C.Cf * (1 - ‖x j - x i‖ / 2 / C.rm) ^ C.nt / (‖x j - x i‖ / 2) / 2 -/ ring))
  --> ⊢ … = -sin (del (x j - x i) t) * ((1 - cos (del (x j - x i) t)) ^ C.nt / (‖x j - x i‖ / 2)) * (ro (x j - x i) t * f)
  rw [tau, geom_sum_eq (by linarith), sub_sub_cancel_left, tan_eq_sin_div_cos, ← ro_cos y0 t]; field_simp; /-> ⊢ sin (del (x j - x i) t) * (-(… - 1) - 1) * f = -(sin (del (x j - x i) t) * (1 - cos (del (x j - x i) t)) ^ C.nt * f) -/ ring
theorem bonus_le (G : Generic C.rm x) {t : ℝ} (h : t ∈ Ed C.rm x i j) (k l : Fin N) (s : ℝ) (B := C.B) (e : B = C.B ∨ B = C.B' := by simp) :
    dot2 C.d (B · (‖x j - x i‖ / 2)) (C.yv x k l s) ≤ dot2 C.d (B · (‖x j - x i‖ / 2)) C.Z ∧ 0 ≤ dot2 C.d (B · (‖x j - x i‖ / 2)) C.Z := by
  have b : ∀ p ∈ range C.d, 0 ≤ B p (‖x j - x i‖ / 2) := fun p hp => by
    --> p : ℕ;  hp : p ∈ range C.d  ⊢ 0 ≤ B p (‖x j - x i‖ / 2)
    have := O.B0 p (mem_range.1 hp) (‖x j - x i‖ / 2) ⟨by positivity, le_of_sq_le_sq (Ed_near h) O.r0.le⟩
    --> this : 0 ≤ C.B p (‖x j - x i‖ / 2) ∧ 0 ≤ C.B' p (‖x j - x i‖ / 2)
    rcases e with e | e <;> rw [e]; /-> e : B = C.B  ⊢ 0 ≤ C.B p (‖x j - x i‖ / 2) -/ exacts [this.1, this.2]
  exact ⟨sum_le_sum fun p hp => mul_le_mul_of_nonneg_left (sq_le_sq.2 ((O.fr_le G (mem_range.1 hp) _).trans (le_abs_self _))) (b p hp), sum_nonneg fun p hp => mul_nonneg (b p hp) (sq_nonneg _)⟩

theorem edge_step (G : Generic C.rm x) (ij : j ≠ i) : Continuous (fun t => C.on C.dens x i j t / ro (x j - x i) t) ∧ ∀ l h, l ≤ h → Ed C.rm x i j = Set.Icc l h →
    (∀ Φ, EV C.rm x i j Φ = Φ h) → (∀ Φ, EV C.rm x j i Φ = Φ (-l)) → (∫ t in Ed C.rm x i j, C.on C.dens x i j t / ro (x j - x i) t) + C.on C.kt x i j h - C.on C.kt x i j l +
    (C.Y (‖x j - x i‖ / 2) h + C.Y (‖x j - x i‖ / 2) (-l)) / 2 - 2 * C.rm * (dot2 C.d (C.B' · (‖x j - x i‖ / 2)) C.Z / (‖x j - x i‖ / 2)) + KS C.rm x i j (C.fl x i j) ≤ C.loc x i j := by
  have y0 := G.ne ij; have W := O.toWf
  --> y0 : x j - x i ≠ 0;  W : C.Wf
  have cy : ∀ i j p, Continuous fun t => C.yv x i j t p := fun i j p => by unfold yv fr dot; /-> ij : j✝ ≠ i✝;  y0 : x j✝ - x i✝ ≠ 0;  p : ℕ  ⊢ Continuous fun t => (Dip.ray ((x j - x i).arg + del (x j - x i) t) ^ C.s p).re * (C.zeta (C.vel x i) x i p).re + (Dip.ray ((x j - x i).arg + del (x j - x i) t) ^ C.s p).im * (C.zeta (C.vel x i) x i p).im -/ fun_prop
  have rt : ∀ t, ∀ p ∈ range C.d, C.rot (del (x j - x i) t) (C.yv x i j t) p = C.fr (C.vel x i) x i (unit (x j - x i)) p := fun t p h => ray_arg y0 ▸ (W.fr_rot (mem_range.1 h) _ _).1
  let gt : ℕ → ℝ → ℝ := fun p t => C.gterm (‖x j - x i‖ / 2) t p (C.fr (C.vel x i) x i (unit (x j - x i)) p) (C.sp (C.fr (C.vel x i) x i (unit (x j - x i))) p)
    (C.vs * dot (unit (x j - x i)) (C.vel x j)) (C.vs * cross (unit (x j - x i)) (C.vel x j))
  have e : ∀ t, C.on C.dens x i j t / ro (x j - x i) t = cos (del (x j - x i) t) / ro (x j - x i) t * C.share (ro (x j - x i) t) (C.yv x i j t) + ∑ p ∈ range C.d, gt p t +
      dot2 C.d (C.B' · (‖x j - x i‖ / 2)) (C.yv x i j t) / ro (x j - x i) t - C.on C.dk x i j t / ro (x j - x i) t := fun t => by
    --> t : ℝ
    --> ⊢ … = cos (del (x j - x i) t) / ro (x j - x i) t * C.share (ro (x j - x i) t) (C.yv x i j t) + ∑ p ∈ range C.d, gt p t + dot2 C.d … (C.yv x i j t) / ro (x j - x i) t - C.on C.dk x i j t / ro (x j - x i) t
    have := ro_pos y0 t
    --> this : 0 < ro (x j - x i) t
    rw [on, dens, ro_cos y0, ro_sin y0, sum_congr rfl (g := (gt · t)), on]; · field_simp
    intro p h
    --> p : ℕ;  h : p ∈ range C.d
    --> ⊢ C.gterm (‖x j - x i‖ / 2) t p (C.rot (del (x j - x i) t) (C.yv x i j t) p) (↑(C.s p) * (cos (↑(C.s p) * del (x j - x i) t) * C.hat (C.yv x i j t) p + sin (↑(C.s p) * del (x j - x i) t) * C.yv x i j t p)) (C.vs * (-cos (del (x j - x i) t) * C.yv x j i (-t) 0 - sin (del (x j - x i) t) * C.yv x j i (-t) 1)) (C.vs * (sin (del (x j - x i) t) * C.yv x j i (-t) 0 - cos (del (x j - x i) t) * C.yv x j i (-t) 1)) = gt p t
    have u : unit (x i - x j) = -unit (x j - x i) := by rw [unit, unit, norm_sub_rev, ← smul_neg, neg_sub]
    have s := sin_sq_add_cos_sq (del (x j - x i) t)
    --> s : sin (del (x j - x i) t) ^ 2 + cos (del (x j - x i) t) ^ 2 = 1
    rw [rt t p h]; simp only [gt]; congr 2
    --> ⊢ … + … = C.hat (C.fr (C.vel x i) x i (unit (x j - x i))) p
    · exact ray_arg y0 ▸ (W.fr_rot (mem_range.1 h) _ _).2
    --> ⊢ … - … = dot (unit (x j - x i)) (C.vel x j)
    all_goals simp [yv, fr, zeta, W.vel, ray_add, ray_arg (G.ne ij.symm), u, del_flip, dot, cross]; clear * - s; grind
  have su := fun p => (W.su p).continuous; have cg := W.cg; have cga := W.cga
  --> su : ∀ (p : ℕ), Continuous (C.u p);  cg : ∀ (w p : ℕ) (a : ℝ), Continuous (C.g w p a)
  --> cga : ∀ (w p : ℕ) (a : ℝ), Continuous (C.ga w p a)
  have c1 : Continuous fun t => cos (del (x j - x i) t) / ro (x j - x i) t * C.share (ro (x j - x i) t) (C.yv x i j t) := (div_ro y0 (by fun_prop)).mul (by unfold share hat; fun_prop)
  have c2 : ∀ p, Continuous (gt p) := fun p => (((cg ..).const_mul _).add ((cga ..).const_mul _)).add ((cg ..).const_mul _)
  have c2' := continuous_finset_sum (range C.d) fun p _ => c2 p
  --> c2' : Continuous fun a => ∑ i ∈ range C.d, gt i a
  have c3 : Continuous fun t => dot2 C.d (C.B' · (‖x j - x i‖ / 2)) (C.yv x i j t) / ro (x j - x i) t := div_ro y0 (by unfold dot2; /-> ⊢ Continuous fun t => ∑ p ∈ range C.d, (fun x_1 => C.B' x_1 (‖x j - x i‖ / 2)) p * C.yv x i j t p ^ 2 -/ fun_prop)
  have c4 : Continuous fun t => C.on C.dk x i j t / ro (x j - x i) t := div_ro y0 (by
    --> ⊢ Continuous (C.on C.dk x i j)
    choose k1 k2 k3 using fun k p q => W.cK k p q _ _ (ro_cont (x j - x i)) (del_cont (x j - x i))
    --> k1 : ∀ (k p q : ℕ), Continuous fun t => C.K (ro (x j - x i) t) (del (x j - x i) t) k p q
    --> k2 : ∀ (k p q : ℕ), Continuous fun t => C.Kr (ro (x j - x i) t) (del (x j - x i) t) k p q
    --> k3 : ∀ (k p q : ℕ), Continuous fun t => C.Kd (ro (x j - x i) t) (del (x j - x i) t) k p q
    have b : ∀ {A : ℝ → ℕ → ℕ → ℝ} {y z : ℝ → ℕ → ℝ}, (∀ p q, Continuous (A · p q)) → (∀ p q, Continuous fun t => y t p * z t q) → Continuous fun t => bil C.d (A t) (y t) (z t) :=
      fun a b => continuous_finset_sum _ fun p _ => continuous_finset_sum _ fun q _ => (a p q).mul (b p q)
    refine .add (.mul (by fun_prop) ((b (k2 0) ?_).add (b (k2 1) ?_))) (.mul (by fun_prop) ((((((b (k3 0) ?_).add (b (k3 1) ?_)).add (b (k1 0) ?_)).add (b (k1 0) ?_)).add (b (k1 1) ?_)).sub (b (k1 1) ?_))) <;>
      intro p q <;> (try simp only [mir, sp, hat]) <;> fun_prop)
  simp only [e]
  refine ⟨((c1.add c2').add c3).sub c4, fun l h lh ed u v => ?_⟩
  --> l h : ℝ;  lh : l ≤ h;  ed : Ed C.rm x i j = Set.Icc l h;  u : ∀ (Φ : ℝ → ℝ), EV C.rm x i j Φ = Φ h
  --> v : ∀ (Φ : ℝ → ℝ), EV C.rm x j i Φ = Φ (-l)  ⊢ (long)
  have I := @Ed_int N C.rm x i j
  --> I : ∀ {F : ℝ → ℝ}, Continuous F → IntegrableOn F (Ed C.rm x i j) volume  ⊢ (long)
  have ml : l ∈ Ed C.rm x i j := ed ▸ ⟨le_rfl, lh⟩
  have mh : h ∈ Ed C.rm x i j := ed ▸ ⟨lh, le_rfl⟩
  rw [integral_sub (I ((c1.fun_add c2').fun_add c3)) (I c4), integral_add (I (c1.fun_add c2')) (I c3), integral_add (I c1) (I c2'), integral_finset_sum _ fun p _ => I (c2 p),
    G.ftc ij (Φ := fun t => C.kf (C.yv x i j t) (C.yv x j i (-t)) (C.K (ro (x j - x i) t) (del (x j - x i) t))) _ c4, u, v, neg_neg]
  swap
  --> ⊢ ∀ (t : ℝ), HasDerivAt (fun t => C.kf (C.yv x i j t) (C.yv x j i (-t)) (C.K (ro (x j - x i) t) (del (x j - x i) t))) (C.on C.dk x i j t / ro (x j - x i) t) t
  · intro t
    --> t : ℝ
    have := ro_pos y0 t
    --> this : 0 < ro (x j - x i) t
    have dy := fun p h => W.fr_deriv (v := C.vel x i) (x := x) (i := i) (p := p) (mem_range.1 h) ((del_deriv y0 t).const_add (x j - x i).arg)
    --> dy : ∀ p ∈ range C.d, HasDerivAt (fun t => C.fr (C.vel x i) x i (Dip.ray ((x j - x i).arg + del (x j - x i) t)) p) (cos (del (x j - x i) t) / ro (x j - x i) t * C.sp (C.fr (C.vel x i) x i (Dip.ray ((x j - x i).arg + del (x j - x i) t))) p) t
    have dz := fun p h => W.fr_deriv (v := C.vel x j) (x := x) (i := j) (p := p) (mem_range.1 h) ((del_deriv y0 t).fun_neg.const_add (x i - x j).arg)
    --> dz : ∀ p ∈ range C.d, HasDerivAt (fun t => C.fr (C.vel x j) x j (Dip.ray ((x i - x j).arg + -del (x j - x i) t)) p) (-(cos (del (x j - x i) t) / ro (x j - x i) t) * C.sp (C.fr (C.vel x j) x j (Dip.ray ((x i - x j).arg + -del (x j - x i) t))) p) t
    have dK := fun k p q => W.dK k p q _ _ _ _ t (ro_deriv y0 t) (del_deriv y0 t)
    --> dK : ∀ (k p q : ℕ), HasDerivAt (fun t => C.K (ro (x j - x i) t) (del (x j - x i) t) k p q) (sin (del (x j - x i) t) * C.Kr (ro (x j - x i) t) (del (x j - x i) t) k p q + cos (del (x j - x i) t) / ro (x j - x i) t * C.Kd (ro (x j - x i) t) (del (x j - x i) t) k p q) t
    simp only [on, yv, del_flip]
    --> ⊢ HasDerivAt (fun t => C.kf (C.fr (C.vel x i) x i (Dip.ray ((x j - x i).arg + del (x j - x i) t))) (C.fr (C.vel x j) x j (Dip.ray ((x i - x j).arg + -del (x j - x i) t))) …) (C.dk (ro (x j - x i) t) (del (x j - x i) t) (C.fr (C.vel x i) x i (Dip.ray ((x j - x i).arg + del (x j - x i) t))) (C.fr (C.vel x j) x j (Dip.ray ((x i - x j).arg + -del (x j - x i) t))) / ro (x j - x i) t) t
    refine ((HasDerivAt.fun_sum fun p hp => HasDerivAt.fun_sum fun q hq => (dK 0 p q).fun_mul ((dy p hp).fun_mul (dy q hq))).fun_add
      (HasDerivAt.fun_sum fun p hp => HasDerivAt.fun_sum fun q hq => (dK 1 p q).fun_mul ((dy p hp).fun_mul ((dz q hq).const_mul (C.ep q))))).congr_deriv ?_
    simp only [dk, kf, bil, mir, ← sum_add_distrib, ← sum_sub_distrib, mul_sum, sum_div]
    exact sum_congr rfl fun p _ => sum_congr rfl fun q _ => by field_simp; /-> p : ℕ;  x✝¹ : p ∈ range C.d;  q : ℕ;  x✝ : q ∈ range C.d  ⊢ (long) -/ ring
  have k1 : ∫ t in Ed C.rm x i j, dot2 C.d (C.B' · (‖x j - x i‖ / 2)) (C.yv x i j t) / ro (x j - x i) t ≤ 2 * C.rm * (dot2 C.d (C.B' · (‖x j - x i‖ / 2)) C.Z / (‖x j - x i‖ / 2)) := by
    have z := (O.bonus_le G ml i j 0 C.B').2
    --> z : 0 ≤ dot2 C.d (fun x_1 => C.B' x_1 (‖x j - x i‖ / 2)) C.Z
    refine (integral_mono (I c3) (I continuous_const) fun t => div_le_div₀ z (O.bonus_le G ml i j t C.B').1 (by positivity : 0 < ‖x j - x i‖ / 2)
      (le_sqrt_of_sq_le (le_add_of_nonneg_right (sq_nonneg t)))).trans ?_
    --> ⊢ ∫ (x_1 : ℝ) in Ed C.rm x i j, dot2 C.d (fun x_2 => C.B' x_2 (‖x j - x i‖ / 2)) C.Z / (‖x j - x i‖ / 2) ≤ …
    have b := fun t (h : t ∈ Ed C.rm x i j) => abs_le_of_sq_le_sq' ((le_add_of_nonneg_left (sq_nonneg _)).trans h.1) O.r0.le
    --> b : ∀ t ∈ Ed C.rm x i j, -C.rm ≤ t ∧ t ≤ C.rm
    rw [setIntegral_const, ed, volume_real_Icc_of_le lh, smul_eq_mul]; gcongr; /-> ⊢ h - l ≤ 2 * C.rm -/ linarith [(b l ml).1, (b h mh).2]
  have k2 := O.edge (‖x j - x i‖ / 2) l h (by positivity) lh ml.1 mh.1
  --> k2 : C.Y (‖x j - x i‖ / 2) h + C.Y (‖x j - x i‖ / 2) (-l) ≤ ∑ w ∈ range 2, ∑ p ∈ range C.d, ((∫ (t : ℝ) in l..h, C.g w p (‖x j - x i‖ / 2) t) * ∫ (t : ℝ) in l..h, C.psi w p (‖x j - x i‖ / 2) t) / 2
  --> ⊢ (long)
  simp only [intervalIntegral.integral_of_le lh, ← integral_Icc_eq_integral_Ioc, ← ed, sum_range_succ, sum_range_zero, zero_add] at k2
  --> k2 : … ≤ ∑ x_1 ∈ range C.d, ((∫ (t : ℝ) in Ed C.rm x i j, C.g 0 x_1 (‖x j - x i‖ / 2) t ∂volume) * ∫ (t : ℝ) in Ed C.rm x i j, C.psi 0 x_1 (‖x j - x i‖ / 2) t ∂volume) / 2 + ∑ x_1 ∈ range C.d, ((∫ (t : ℝ) in Ed C.rm x i j, C.g 1 x_1 (‖x j - x i‖ / 2) t ∂volume) * ∫ (t : ℝ) in Ed C.rm x i j, C.psi 1 x_1 (‖x j - x i‖ / 2) t ∂volume) / 2
  --> ⊢ (long)
  have k3 : KS C.rm x i j (C.fl x i j) = ∑ p ∈ range C.d, C.fr (C.vel x i) x i (unit (x j - x i)) p / 4 *
      (KS C.rm x i j (fun t => t * C.g 1 p (‖x j - x i‖ / 2) t) - ‖x j - x i‖ / 2 * KS C.rm x i j (C.g 0 p (‖x j - x i‖ / 2))) := by
    simp only [KS, fl, flux, ro_cos y0, ro_sin y0, mul_sum, ← sum_sub_distrib]
    exact sum_comm.trans (sum_congr rfl fun p h => sum_congr rfl fun k _ => by rw [rt _ p h]; /-> lh : l ≤ h✝;  ed : Ed C.rm x i j = Set.Icc l h✝;  u : ∀ (Φ : ℝ → ℝ), EV C.rm x i j Φ = Φ h✝;  mh : h✝ ∈ Ed C.rm x i j;  k2 : C.Y (‖x j - x i‖ / 2) h✝ + C.Y (‖x j - x i‖ / 2) (-l) ≤ …;  p : ℕ;  h : p ∈ range C.d;  k : Fin N;  x✝ : k ∈ univ  ⊢ (long) -/ ring)
  have k4 : ∀ p ∈ range C.d, C.dvp (C.vel x i) x i j p / 2 - C.vs * dot (C.vel x j) (C.Fp 0 i j p x) = (∫ t in Ed C.rm x i j, gt p t) + C.fr (C.vel x i) x i (unit (x j - x i)) p / 4 *
      (KS C.rm x i j (fun t => t * C.g 1 p (‖x j - x i‖ / 2) t) - ‖x j - x i‖ / 2 * KS C.rm x i j (C.g 0 p (‖x j - x i‖ / 2))) +
      1 / 2 * (EI C.rm (C.g 0 p) x i j * EI C.rm (C.psi 0 p) x i j / 2 + EI C.rm (C.g 1 p) x i j * EI C.rm (C.psi 1 p) x i j / 2) +
      ‖x j - x i‖ / 8 * (C.rot (del (x j - x i) l) (C.yv x i j l) p * C.g 1 p (‖x j - x i‖ / 2) l - C.rot (del (x j - x i) h) (C.yv x i j h) p * C.g 1 p (‖x j - x i‖ / 2) h) := fun p hp => by
    --> p : ℕ;  hp : p ∈ range C.d  ⊢ (long)
    simp only [gt, gterm]
    rw [integral_add (I (((cg ..).const_mul _).fun_add ((cga ..).const_mul _))) (I ((cg ..).const_mul _)), integral_add (I ((cg ..).const_mul _)) (I ((cga ..).const_mul _))]
    rw [W.Fp_eq (C.vel x i)]; simp only [integral_const_mul, rt _ p hp, dvp, u, v, neg_neg, Fp, EI]
    generalize C.sp (C.fr (C.vel x i) x i (unit (x j - x i))) p = A; generalize C.fr (C.vel x i) x i (unit (x j - x i)) p = B
    --> A B : ℝ  ⊢ (long)
    simp only [Complex.add_re, Complex.add_im, Complex.mul_re, Complex.mul_im, Complex.smul_re, Complex.smul_im, smul_eq_mul, Complex.div_ofNat_re, Complex.div_ofNat_im,
      Complex.one_re, Complex.one_im, Complex.I_re, Complex.I_im, dot, cross, unit]
    field_simp; ring
  rw [loc, sum_congr rfl k4, k3]
  simp only [on, kt, ro_cos y0, ro_sin y0, sum_add_distrib, ← mul_sum, sum_sub_distrib, EI]; linarith

theorem pair_step (G : Generic C.rm x) (ij : j ≠ i) : ∑ k, C.tr x i j k + ∑ k, C.tr x j i k ≤ C.loc x i j + C.R (x j - x i) + (C.loc x j i + C.R (x i - x j)) := by
  let S : Fin N → Fin N → ℝ → ℝ := fun i j t => C.on C.kt x i j t - C.on C.kt x j i (-t) + C.Y (‖x j - x i‖ / 2) t + C.R (x j - x i) -
    2 * C.rm * (dot2 C.d (C.B' · (‖x j - x i‖ / 2)) C.Z / (‖x j - x i‖ / 2))
  have a : ∀ i j, j ≠ i → ∑ k, (if Up C.rm x i j k then C.sd x i j (tt x i j k) (C.yv x k i (tt x k i j)) else 0) ≤ EV C.rm x i j (S i j) := fun i j ij => by
    --> ij✝ : j✝ ≠ i✝
    --> ⊢ (∑ k, if Up C.rm x i j k then C.sd x i j (tt x i j k) (C.yv x k i (tt x k i j)) else 0) ≤ EV C.rm x i j (S i j)
    have y0 := G.ne ij
    --> y0 : x j - x i ≠ 0
    have b : ∀ t ∈ Ed C.rm x i j, ∀ v, dot2 C.d (C.B · (‖x j - x i‖ / 2)) v ≤ dot2 C.d (C.B · (‖x j - x i‖ / 2)) C.Z → C.sd x i j t v ≤ S i j t := fun t h v hv => by
      --> t : ℝ;  h : t ∈ Ed C.rm x i j;  v : ℕ → ℝ
      --> hv : dot2 C.d (fun x_1 => C.B x_1 (‖x j - x i‖ / 2)) v ≤ dot2 C.d (fun x_1 => C.B x_1 (‖x j - x i‖ / 2)) C.Z
      --> ⊢ C.sd x i j t v ≤ S i j t
      have r : _ ≤ C.R (x j - x i) := (le_max_right _ _).trans_eq (if_pos (le_of_sq_le_sq (Ed_near h) O.r0.le)).symm
      --> r : C.Rr (‖x j - x i‖ / 2) + 2 * C.rm * (dot2 C.d (fun x_1 => C.B' x_1 (‖x j - x i‖ / 2)) C.Z / (‖x j - x i‖ / 2)) + C.exc (‖x j - x i‖ / 2) ≤ C.R (x j - x i)
      simp only [sd, side, S, on, ro_flip, del_flip, neg_neg, ro_cos y0, ro_sin y0]
      linarith [(O.bonus_le G h i j t).1, (O.bonus_le G h j i (-t)).1]
    refine le_add_of_le_of_nonneg (sum_le_sum fun k _ => ?_) ?_ <;> split_ifs with h <;> try rfl
    --> k : Fin N;  x✝ : k ∈ univ;  h : Up C.rm x i j k
    --> ⊢ C.sd x i j (tt x i j k) (C.yv x k i (tt x k i j)) ≤ (fun k => S i j (tk (x j - x i) (x k - x i))) k
    · exact b _ h.2 _ (O.bonus_le G h.2 ..).1
    --> h : Top C.rm x i j  ⊢ 0 ≤ S i j (tmax C.rm (x j - x i))
    refine le_trans (add_nonneg ?_ (by linarith [(abs_nonneg _).trans (O.exc_le G ij h (O.fl_le G ij h))])) (b _ h 0 (le_trans (by simp [dot2]) (O.bonus_le G h i j 0).2))
    --> ⊢ 0 ≤ C.side (ro (x j - x i) (tmax C.rm (x j - x i))) (del (x j - x i) (tmax C.rm (x j - x i))) (C.yv x i j (tmax C.rm (x j - x i))) (C.yv x j i (-tmax C.rm (x j - x i))) 0
    rw [ro, h.rad, sqrt_sq O.r0.le]
    --> ⊢ 0 ≤ C.side C.rm … … … 0
    exact O.top _ ⟨arctan_nonneg.2 (by unfold tmax; positivity), (del_mem ..).2⟩ _ _ (O.fr_one _) (O.fr_one _)
  have b : ∑ k, C.tr x i j k + ∑ k, C.tr x j i k ≤ EV C.rm x i j (S i j) + EV C.rm x j i (S j i) + (KS C.rm x i j (C.fl x i j) + KS C.rm x j i (C.fl x j i)) := by
    refine le_trans (le_of_eq ?_) (add_le_add (add_le_add (a i j ij) (a j i ij.symm)) le_rfl)
    --> ⊢ … = ((∑ k, if Up C.rm x i j k then C.sd x i j (tt x i j k) (C.yv x k i (tt x k i j)) else 0) + ∑ k, if Up C.rm x j i k then C.sd x j i (tt x j i k) (C.yv x k j (tt x k j i)) else 0) + …
    simp only [KS, ← sum_add_distrib]
    refine sum_congr rfl fun k _ => ?_
    --> k : Fin N;  x✝ : k ∈ univ  ⊢ (long)
    have s : ∀ i j, kap x i k j = -kap x i j k := fun i j => by rw [kap, kap, ← div_neg]; /-> ij : j✝ ≠ i✝  ⊢ dot (x k - x i) (x j - x i) / cross (x k - x i) (x j - x i) = dot (x j - x i) (x k - x i) / -cross (x j - x i) (x k - x i) -/ congr 1 <;> simp only [dot, cross] <;> ring
    rw [tr, tr, s i j, s j i]; simp only [kap, tt, tk_swap (x i) (x j) (x k), neg_neg]; split_ifs <;> ring
  refine b.trans ?_
  --> ⊢ EV C.rm x i j (S i j) + EV C.rm x j i (S j i) + (KS C.rm x i j (C.fl x i j) + KS C.rm x j i (C.fl x j i)) ≤ …
  rcases G.cases ij with ⟨e, u, v⟩ | ⟨l, h, lh, e, u, v⟩
  --> e : Ed C.rm x i j = ∅;  u : ∀ (Φ : ℝ → ℝ), EV C.rm x i j Φ = 0
  --> v : ∀ (Φ : ℝ → ℝ), EV C.rm x j i Φ = 0
  · have e' : Ed C.rm x j i = ∅ := by ext t; /-> t : ℝ  ⊢ t ∈ Ed C.rm x j i ↔ t ∈ ∅ -/ simp [Ed_swap (i := i) (j := j), e]
    have r : ∀ y, 0 ≤ C.R y := fun y => by unfold R; /-> y : ℂ  ⊢ 0 ≤ if ‖y‖ / 2 ≤ C.rm then max 0 (C.Rr (‖y‖ / 2) + 2 * C.rm * (dot2 C.d (fun x => C.B' x (‖y‖ / 2)) C.Z / (‖y‖ / 2)) + C.exc (‖y‖ / 2)) else 0 -/ split_ifs <;> simp
    simpa [u, v, loc, dvp, Fp, EI, KS, Up, e, e', dot] using add_nonneg (r (x j - x i)) (r (x i - x j))
  --> l h : ℝ;  lh : l ≤ h;  e : Ed C.rm x i j = Set.Icc l h;  u : ∀ (Φ : ℝ → ℝ), EV C.rm x i j Φ = Φ h
  --> v : ∀ (Φ : ℝ → ℝ), EV C.rm x j i Φ = Φ (-l)
  obtain ⟨c1, k1⟩ := O.edge_step G ij; obtain ⟨c2, k2⟩ := O.edge_step G ij.symm
  --> c1 : Continuous fun t => C.on C.dens x i j t / ro (x j - x i) t
  --> c2 : Continuous fun t => C.on C.dens x j i t / ro (x i - x j) t
  replace k1 := k1 l h lh e u v
  --> k1 : (∫ (t : ℝ) in Ed C.rm x i j, C.on C.dens x i j t / ro (x j - x i) t) + C.on C.kt x i j h - C.on C.kt x i j l + (C.Y (‖x j - x i‖ / 2) h + C.Y (‖x j - x i‖ / 2) (-l)) / 2 - 2 * C.rm * (dot2 C.d (fun x_1 => C.B' x_1 (‖x j - x i‖ / 2)) C.Z / (‖x j - x i‖ / 2)) + KS C.rm x i j (C.fl x i j) ≤ C.loc x i j
  replace k2 := k2 (-h) (-l) (neg_le_neg lh) (by ext t; rw [Ed_swap, e, Set.neg_mem_Icc_iff]) v (by simpa using u)
  --> k2 : (∫ (t : ℝ) in Ed C.rm x j i, C.on C.dens x j i t / ro (x i - x j) t) + C.on C.kt x j i (-l) - C.on C.kt x j i (-h) + (C.Y (‖x i - x j‖ / 2) (-l) + C.Y (‖x i - x j‖ / 2) (- -h)) / 2 - 2 * C.rm * (dot2 C.d (fun x_1 => C.B' x_1 (‖x i - x j‖ / 2)) C.Z / (‖x i - x j‖ / 2)) + KS C.rm x j i (C.fl x j i) ≤ C.loc x j i
  have k3 : 0 ≤ (∫ t in Ed C.rm x i j, C.on C.dens x i j t / ro (x j - x i) t) + ∫ t in Ed C.rm x j i, C.on C.dens x j i t / ro (x i - x j) t := by
    rw [Ed_flip (i := i) (j := j), ← integral_add (Ed_int _ _ _ _ c1) (Ed_int _ _ _ _ (c2.comp' continuous_neg))]
    --> ⊢ 0 ≤ ∫ (a : ℝ) in Ed C.rm x i j, C.on C.dens x i j a / ro (x j - x i) a + C.on C.dens x j i (-a) / ro (x i - x j) (-a)
    refine setIntegral_nonneg (Ed_compact ..).measurableSet fun t h => ?_
    --> lh : l ≤ h✝;  e : Ed C.rm x i j = Set.Icc l h✝;  u : ∀ (Φ : ℝ → ℝ), EV C.rm x i j Φ = Φ h✝
    --> k1 : … + C.on C.kt x i j h✝ - C.on C.kt x i j l + (C.Y (‖x j - x i‖ / 2) h✝ + C.Y (‖x j - x i‖ / 2) (-l)) / 2 - … + KS C.rm x i j (C.fl x i j) ≤ C.loc x i j
    --> k2 : … - C.on C.kt x j i (-h✝) + (C.Y (‖x i - x j‖ / 2) (-l) + C.Y (‖x i - x j‖ / 2) (- -h✝)) / 2 - … + KS C.rm x j i (C.fl x j i) ≤ C.loc x j i
    --> t : ℝ;  h : t ∈ Ed C.rm x i j
    --> ⊢ 0 ≤ C.on C.dens x i j t / ro (x j - x i) t + C.on C.dens x j i (-t) / ro (x i - x j) (-t)
    simp only [on, ro_flip, del_flip, neg_neg, ← add_div]
    --> ⊢ 0 ≤ (C.dens (ro (x j - x i) t) (del (x j - x i) t) (C.yv x i j t) (C.yv x j i (-t)) + C.dens (ro (x j - x i) t) (-del (x j - x i) t) (C.yv x j i (-t)) (C.yv x i j t)) / ro (x j - x i) t
    exact div_nonneg (O.ray _ (ro_mem O.r0 h) _ (del_mem ..) _ _ (O.fr_one _) (O.fr_one _)) (sqrt_nonneg _)
  simp only [u, v, S, neg_neg, norm_sub_rev (x i)] at k2 ⊢; linarith

theorem tri_step (G : Generic C.rm x) (i j k : Fin N) : 0 ≤ C.tr x i j k + C.tr x j k i + C.tr x k i j := by
  by_cases h : Up C.rm x i j k
  swap; /-> h : ¬Up C.rm x i j k -/ · rw [tr, tr, tr, if_neg h, if_neg fun a : Up C.rm x j k i => h a.cyc.1.cyc.1, if_neg fun a : Up C.rm x k i j => h a.cyc.1]; /-> ⊢ 0 ≤ 0 + 0 + 0 -/ simp
  --> h : Up C.rm x i j k
  have e : ∀ {i j k}, Up C.rm x i j k → C.tri (ro (x j - x i) (tt x i j k)) (arctan (kap x k i j)) (arctan (kap x i j k)) (arctan (kap x j k i)) (C.yv x i j (tt x i j k)) (C.yv x j k (tt x j k i)) (C.yv x k i (tt x k i j)) + C.exc (‖x j - x i‖ / 2) ≤
      C.tr x i j k + C.exc (‖x k - x j‖ / 2) / 2 + C.exc (‖x i - x k‖ / 2) / 2 := fun {i j k} h => by
    --> h✝ : Up C.rm x i✝ j✝ k✝
    --> ⊢ C.tri (ro (x j - x i) (tt x i j k)) (arctan (kap x k i j)) (arctan (kap x i j k)) (arctan (kap x j k i)) (C.yv x i j (tt x i j k)) (C.yv x j k (tt x j k i)) (C.yv x k i (tt x k i j)) + C.exc (‖x j - x i‖ / 2) ≤ C.tr x i j k + C.exc (‖x k - x j‖ / 2) / 2 + C.exc (‖x i - x k‖ / 2) / 2
    have z : C.yv x j i (-tt x i j k) = C.yv x j k (tt x j k i) := by rw [yv, h.next.2, yv]
    obtain ⟨ji, ki, kj⟩ := cB_ne h.1.ne'
    --> ji : j ≠ i;  ki : k ≠ i;  kj : k ≠ j
    have a := (abs_le.1 (O.exc_le (t := tt x j k i) (f := C.fl x i j (tt x i j k)) G kj h.cyc.1.2 (by rw [h.next.1]; exact O.fl_le G ji h.2))).2
    --> a : (C.tau (del (x k - x j) (tt x j k i)) - tan (del (x k - x j) (tt x j k i))) * C.fl x i j (tt x i j k) ≤ C.exc (‖x k - x j‖ / 2) / 2
    have b := (abs_le.1 (O.exc_le (t := tt x k i j) (f := C.fl x j i (-tt x i j k)) G ki.symm h.cyc.1.cyc.1.2 (by
      --> ⊢ |ro (x i - x k) (tt x k i j) * C.fl x j i (-tt x i j k)| ≤ C.Cf / 2
      rw [h.cyc.1.next.1, h.next.1, ← ro_flip]; exact O.fl_le G ji.symm (Ed_swap.2 (by rw [neg_neg]; exact h.2))))).2
    --> b : (C.tau (del (x i - x k) (tt x k i j)) - tan (del (x i - x k) (tt x k i j))) * C.fl x j i (-tt x i j k) ≤ C.exc (‖x i - x k‖ / 2) / 2
    rw [h.cyc.1.del, tan_arctan] at a; rw [h.cyc.1.cyc.1.del, tan_arctan] at b
    --> a : (C.tau (arctan (kap x i j k)) - kap x i j k) * C.fl x i j (tt x i j k) ≤ C.exc (‖x k - x j‖ / 2) / 2
    --> b : (C.tau (arctan (kap x j k i)) - kap x j k i) * C.fl x j i (-tt x i j k) ≤ C.exc (‖x i - x k‖ / 2) / 2
    simp only [tr, if_pos h, sd, fl, Cert.tri, ro_flip, del_flip, z, h.del] at a b ⊢; /-> a : … * C.flux (ro (x j - x i) (tt x i j k)) (arctan (kap x k i j)) (C.yv x i j (tt x i j k)) ≤ C.exc (‖x k - x j‖ / 2) / 2;  b : … * C.flux (ro (x j - x i) (tt x i j k)) (-arctan (kap x k i j)) (C.yv x j k (tt x j k i)) ≤ C.exc (‖x i - x k‖ / 2) / 2  ⊢ (long) -/ linarith
  have m := fun a => Set.Ioo_subset_Icc_self (arctan_mem_Ioo a)
  --> m : ∀ (a : ℝ), arctan a ∈ Set.Icc (-(π / 2)) (π / 2)
  have t := O.tri (ro (x j - x i) (tt x i j k)) (ro_mem O.r0 h.2) _ (m _) _ (m _) _ (m _) h.angles (C.yv x i j (tt x i j k)) (C.yv x j k (tt x j k i)) (C.yv x k i (tt x k i j)) (O.fr_one _) (O.fr_one _) (O.fr_one _)
  have e2 := e h.cyc.1; have e3 := e h.cyc.1.cyc.1
  --> e2 : C.tri (ro (x k - x j) (tt x j k i)) (arctan (kap x i j k)) (arctan (kap x j k i)) (arctan (kap x k i j)) (C.yv x j k (tt x j k i)) (C.yv x k i (tt x k i j)) (C.yv x i j (tt x i j k)) + C.exc (‖x k - x j‖ / 2) ≤ C.tr x j k i + C.exc (‖x i - x k‖ / 2) / 2 + C.exc (‖x j - x i‖ / 2) / 2
  --> e3 : C.tri (ro (x i - x k) (tt x k i j)) (arctan (kap x j k i)) (arctan (kap x k i j)) (arctan (kap x i j k)) (C.yv x k i (tt x k i j)) (C.yv x i j (tt x i j k)) (C.yv x j k (tt x j k i)) + C.exc (‖x i - x k‖ / 2) ≤ C.tr x k i j + C.exc (‖x j - x i‖ / 2) / 2 + C.exc (‖x k - x j‖ / 2) / 2
  rw [h.cyc.1.next.1] at e3; rw [h.next.1] at e2 e3; linarith [e h]

/-- The local energy of every generic configuration is bounded below. -/
theorem local_energy (G : Generic C.rm x) : 0 ≤ ∑ j, ((∑ i ∈ univ.erase j, ∑ p ∈ range C.d, C.dvp (C.vel x i) x i j p) - ‖C.F j x‖ ^ 2 / C.α) / 2 + pairs C.R x +
    C.P * (∑ i, ∫ θ in -π..π, (HH C.rm x i (Dip.ray θ))⁻¹ ^ 2 / 2) - N * C.e := by
  have a := sum_nonneg (s := univ) fun i _ => sum_nonneg (s := univ) fun j _ => sum_nonneg (s := univ) fun k _ => O.tri_step G i j k
  --> a : 0 ≤ ∑ i, ∑ i_1, ∑ i_2, (C.tr x i i_1 i_2 + C.tr x i_1 i_2 i + C.tr x i_2 i i_1)
  have b := sum_le_sum (s := univ) fun i _ => sum_le_sum (s := univ.erase i) fun j h => O.pair_step G (ne_of_mem_erase h)
  --> b : ∑ i, ∑ i_1 ∈ univ.erase i, (∑ k, C.tr x i i_1 k + ∑ k, C.tr x i_1 i k) ≤ ∑ i, ∑ i_1 ∈ univ.erase i, (C.loc x i i_1 + C.R (x i_1 - x i) + (C.loc x i_1 i + C.R (x i - x i_1)))
  have c := sum_le_sum (s := univ) fun i _ => (rays_le O.r0 G.inj i (fun n r => C.share r (C.fr (C.vel x i) x i n)) O.share_int.1 fun θ => O.arc _ (O.fr_one _)).trans_eq O.share_int.2
  --> c : ∑ i, ∑ j ∈ univ.erase i, ∫ (t : ℝ) in Ed C.rm x i j, cos (del (x j - x i) t) / ro (x j - x i) t * C.share (ro (x j - x i) t) (C.fr (C.vel x i) x i (Dip.ray ((x j - x i).arg + del (x j - x i) t))) ≤ ∑ i, (C.α * C.vs ^ 2 / 2 * ‖C.vel x i‖ ^ 2 - C.e + C.P * ∫ (θ : ℝ) in -π..π, (HH C.rm x i (Dip.ray θ))⁻¹ ^ 2 / 2)
  have z : ∀ i, ∑ j ∈ univ.erase i, ∑ k, C.tr x i j k = ∑ j, ∑ k, C.tr x i j k := fun i => sum_erase _ (by simp [tr, Up, Dip.cB])
  simp only [sum_add_distrib] at a b
  --> a : 0 ≤ ∑ x_1, ∑ x_2, ∑ x_3, C.tr x x_1 x_2 x_3 + ∑ x_1, ∑ x_2, ∑ x_3, C.tr x x_2 x_3 x_1 + ∑ x_1, ∑ x_2, ∑ x_3, C.tr x x_3 x_1 x_2
  --> b : ∑ x_1, ∑ x_2 ∈ univ.erase x_1, ∑ k, C.tr x x_1 x_2 k + ∑ x_1, ∑ x_2 ∈ univ.erase x_1, ∑ k, C.tr x x_2 x_1 k ≤ ∑ x_1, ∑ x_2 ∈ univ.erase x_1, C.loc x x_1 x_2 + ∑ x_1, ∑ x_2 ∈ univ.erase x_1, C.R (x x_2 - x x_1) + (∑ x_1, ∑ x_2 ∈ univ.erase x_1, C.loc x x_2 x_1 + ∑ x_1, ∑ x_2 ∈ univ.erase x_1, C.R (x x_1 - x x_2))
  rw [← sum_comm_cycle (f := C.tr x), sum_comm_cycle (f := fun i j k => C.tr x k i j)] at a
  --> a : 0 ≤ … + ∑ x_1, ∑ y, ∑ z, C.tr x x_1 y z + ∑ z, ∑ x_1, ∑ y, C.tr x z x_1 y
  rw [sum_flip (fun i j => ∑ k, C.tr x i j k), sum_flip (C.loc x), sum_flip fun i j => C.R (x j - x i)] at b
  --> b : … + ∑ i, ∑ j ∈ univ.erase i, ∑ k, C.tr x i j k ≤ … + (∑ i, ∑ j ∈ univ.erase i, C.loc x i j + ∑ i, ∑ j ∈ univ.erase i, C.R (x j - x i))
  simp only [z, loc, yv, sum_add_distrib] at b
  rw [← sum_flip fun i j => ∑ p ∈ range C.d, _] at b
  have d : ∀ j, ∑ i ∈ univ.erase j, ∑ p ∈ range C.d, (C.dvp (C.vel x i) x i j p / 2 - C.vs * dot (C.vel x j) (C.Fp 0 i j p x)) =
      ((∑ i ∈ univ.erase j, ∑ p ∈ range C.d, C.dvp (C.vel x i) x i j p) - ‖C.F j x‖ ^ 2 / C.α) / 2 - C.α * C.vs ^ 2 / 2 * ‖C.vel x j‖ ^ 2 := fun j => by
    --> j : Fin N
    --> ⊢ ∑ i ∈ univ.erase j, ∑ p ∈ range C.d, (C.dvp (C.vel x i) x i j p / 2 - C.vs * dot (C.vel x j) (C.Fp 0 i j p x)) = … - C.α * C.vs ^ 2 / 2 * ‖C.vel x j‖ ^ 2
    have := O.α0; have := O.v0
    --> this✝ : 0 < C.α;  this : 0 < C.vs
    simp only [sum_sub_distrib, ← sum_div, ← mul_sum, dot_inner, ← inner_sum]
    --> ⊢ (∑ i ∈ univ.erase j, ∑ i_1 ∈ range C.d, C.dvp (C.vel x i) x i j i_1) / 2 - C.vs * inner ℝ (C.vel x j) (∑ i ∈ univ.erase j, ∑ i_1 ∈ range C.d, C.Fp 0 i j i_1 x) = …
    rw [← F, Cert.vel, real_inner_smul_left, real_inner_self_eq_norm_sq, norm_smul, Real.norm_of_nonneg (by positivity)]; field_simp; /-> ⊢ … * C.α - 2 * ‖C.F j x‖ ^ 2 = (∑ i ∈ univ.erase j, ∑ i_1 ∈ range C.d, C.dvp (C.vel x i) x i j i_1) * C.α - ‖C.F j x‖ ^ 2 - ‖C.F j x‖ ^ 2 -/ ring
  simp only [d] at b
  simp only [sum_add_distrib, sum_sub_distrib, ← mul_sum, sum_const, card_univ, Fintype.card_fin, nsmul_eq_mul] at b c
  --> c : … ≤ C.α * C.vs ^ 2 / 2 * ∑ i, ‖C.vel x i‖ ^ 2 - ↑N * C.e + C.P * ∑ i, …
  unfold pairs; /-> ⊢ 0 ≤ (… + ∑ i, ∑ j ∈ univ.erase i, C.R (x j - x i) + …) - ↑N * C.e -/ linarith

theorem static : Static C.α C.rm C.e C.P C.R := fun N out J A A0 hJ ho f a inj => by
  --> ⊢ Pos fun x => C.α / 2 * ↑(gr f f) x + (pairs C.R x + (C.P * (A + π * C.rm ^ 2 * ∑ i, out (x i)) - ↑N * C.e)) * ↑f x ^ 2
  have dv := fun (x : Cfg N) (G : Generic C.rm x) j => HasDiv.sum (s := univ.erase j) fun i h => HasDiv.sum (s := range C.d) fun p k => O.Fp_div G (ne_of_mem_erase h).symm (mem_range.1 k) (C.vel x i)
  --> dv : ∀ (x : Cfg N), Generic C.rm x → ∀ (j : Fin N), HasDiv (fun x => ∑ i ∈ univ.erase j, ∑ i_1 ∈ range C.d, C.Fp 0 i j i_1 x) x j (∑ i ∈ univ.erase j, ∑ i_1 ∈ range C.d, C.dvp (C.vel x i) x i j i_1)
  have b := fun j e => barta a (V := C.F j) (V' := fun x => deriv (fun t => C.F j (move x j e t)) 0) (Pi.single j e) e (fun x h => O.F_ll (inj x h) j)
    ((ae_generic N O.r0).mono fun x G => let ⟨_, d, _⟩ := dv x G j; (d e).differentiableAt.hasDerivAt) O.α0
  --> b : ∀ (j : Fin N) (e : ℂ), Pos fun x => C.α / 2 * (↑((Dv (Pi.single j e)) f) x * ↑((Dv (Pi.single j e)) f) x) - (dot e (deriv (fun t => C.F j (move x j e t)) 0) - dot e (C.F j x) ^ 2 / C.α) / 2 * ↑f x ^ 2
  refine (sum_induction (s := univ) _ Pos (fun _ _ => Pos.add) ⟨0, integrable_zero _ _ _, by simp, .of_forall fun _ => le_rfl⟩ fun j _ => (b j 1).add (b j Complex.I)).mono ((ae_generic N O.r0).mono fun x G => ?_)
  --> x : Cfg N;  G : Generic C.rm x
  --> ⊢ (∑ x, fun x_1 => C.α / 2 * (↑((Dv (Pi.single x 1)) f) x_1 * ↑((Dv (Pi.single x 1)) f) x_1) - (dot 1 (deriv (fun t => C.F x (move x_1 x 1 t)) 0) - dot 1 (C.F x x_1) ^ 2 / C.α) / 2 * ↑f x_1 ^ 2 + (C.α / 2 * (↑((Dv (Pi.single x Complex.I)) f) x_1 * ↑((Dv (Pi.single x Complex.I)) f) x_1) - (dot Complex.I (deriv (fun t => C.F x (move x_1 x Complex.I t)) 0) - dot Complex.I (C.F x x_1) ^ 2 / C.α) / 2 * ↑f x_1 ^ 2)) x ≤ …
  rw [Finset.sum_apply, sum_congr rfl (g := fun j => C.α / 2 * (Dv (Pi.single j 1) f * Dv (Pi.single j 1) f + Dv (Pi.single j Complex.I) f * Dv (Pi.single j Complex.I) f) x -
    ((∑ i ∈ univ.erase j, ∑ p ∈ range C.d, C.dvp (C.vel x i) x i j p) - ‖C.F j x‖ ^ 2 / C.α) / 2 * f x ^ 2), sum_sub_distrib, ← mul_sum, ← sum_mul, gr, Sm.sum_ap]
  --> ⊢ C.α / 2 * ∑ i, ↑((Dv (Pi.single i 1)) f * (Dv (Pi.single i 1)) f + (Dv (Pi.single i Complex.I)) f * (Dv (Pi.single i Complex.I)) f) x - (∑ i, (∑ i_1 ∈ univ.erase i, ∑ p ∈ range C.d, C.dvp (C.vel x i_1) x i_1 i p - ‖C.F i x‖ ^ 2 / C.α) / 2) * ↑f x ^ 2 ≤ C.α / 2 * ∑ i, ↑((Dv (Pi.single i 1)) f * (Dv (Pi.single i 1)) f + (Dv (Pi.single i Complex.I)) f * (Dv (Pi.single i Complex.I)) f) x + …
  · linarith [mul_nonneg (O.local_energy G) (sq_nonneg (f x)), mul_le_mul_of_nonneg_left (area_le O.r0 G.inj A0 hJ ho) (mul_nonneg O.P0 (sq_nonneg (f x)))]
  intro j _
  --> j : Fin N;  a✝ : j ∈ univ  ⊢ (long)
  obtain ⟨D, d, e⟩ := dv x G j
  --> D : ℂ → ℂ
  --> d : ∀ (e : ℂ), HasDerivAt (fun t => (fun x => ∑ i ∈ univ.erase j, ∑ i_1 ∈ range C.d, C.Fp 0 i j i_1 x) (move x j e t)) (D e) 0
  --> e : (D 1).re + (D Complex.I).im = ∑ i ∈ univ.erase j, ∑ i_1 ∈ range C.d, C.dvp (C.vel x i) x i j i_1
  --> ⊢ (long)
  simp only [F, (d _).deriv, ← e, nsq]; simp only [dot, Complex.one_re, Complex.one_im, Complex.I_re, Complex.I_im, Sm.add_ap, Sm.mul_ap]; ring
end Ok
end Cert
end Dip
end

/-! # Names for the numerical facts -/
namespace Dip
open Real Numerics
def F_signs (h : Facts) := h.1
def F_vel (h : Facts) := h.2.1
def F_one (h : Facts) := h.2.2.1
def F_mate (h : Facts) := h.2.2.2.1
def F_kinds (h : Facts) := h.2.2.2.2.1
def F_ids (h : Facts) := h.2.2.2.2.2.1
def F_deg (h : Facts) := h.2.2.2.2.2.2.1
def F_steps (h : Facts) := h.2.2.2.2.2.2.2.1

-- Left out here: 28 repetitive declarations (F_bound, F_conepos, F_conegrid, …, F_tri).
theorem conecheck (h : Facts) {k : ℕ} (hk : k < 2 * jend + 2) (hF : ∀ p < 2, ∀ q < 2, TP2 conenx coneny (coneF k p q)) {x y : ℝ}
    (hx : x ∈ Set.Icc (π * conexs 0 0) (π * conexs 0 conecx)) (hy : y ∈ Set.Icc (π * coneys 0) (π * coneys conecy)) (z : ℕ → ℝ) (hz : bil (2) (fun _ _ => 0) z z = 0) :
    0 ≤ bil (2) (fun p q => coneF k p q x y) z z :=
  matrix_check (X := coneX 0) (Y := coneY) (coneF k) (coneO k) (conet k · · 0) (conet k · · 1) (fun _ _ => 0) hF (F_conepos h) (F_conegrid h k hk) hx hy z hz
theorem paircheck (h : Facts) {k : ℕ} (hk : k < 2 * jend + 4) (hF : ∀ p < 1, ∀ q < 1, TP2 pairnx pairny (pairF k p q)) {x y : ℝ}
    (hx : x ∈ Set.Icc (π * pairxs k 0) (π * pairxs k paircx)) (hy : y ∈ Set.Icc (π * pairys 0) (π * pairys paircy)) (z : ℕ → ℝ) (hz : bil (1) (fun _ _ => 0) z z = 0) :
    0 ≤ bil (1) (fun p q => pairF k p q x y) z z :=
  matrix_check (X := pairX k) (Y := pairY) (pairF k) (pairO k) (pairt k · · 0) (pairt k · · 1) (fun _ _ => 0) hF (F_pairpos h) (F_pairgrid h k hk) hx hy z hz
theorem markcheck (h : Facts) {k : ℕ} (hk : k < 4 * nd) (hF : ∀ p < 1, ∀ q < 1, TP2 marknx markny (markF k p q)) {x y : ℝ}
    (hx : x ∈ Set.Icc (π * markxs 0 0) (π * markxs 0 markcx)) (hy : y ∈ Set.Icc (π * markys 0) (π * markys markcy)) (z : ℕ → ℝ) (hz : bil (1) (fun _ _ => 0) z z = 0) :
    0 ≤ bil (1) (fun p q => markF k p q x y) z z :=
  matrix_check (X := markX 0) (Y := markY) (markF k) (markO k) (markt k · · 0) (markt k · · 1) (fun _ _ => 0) hF (F_markpos h) (F_markgrid h k hk) hx hy z hz
theorem speedcheck (h : Facts) {k : ℕ} (hk : k < 4 * nd) (hF : ∀ p < 1, ∀ q < 1, TP2 speednx speedny (speedF k p q)) {x y : ℝ}
    (hx : x ∈ Set.Icc (π * speedxs 0 0) (π * speedxs 0 speedcx)) (hy : y ∈ Set.Icc (π * speedys 0) (π * speedys speedcy)) (z : ℕ → ℝ) (hz : bil (1) (fun _ _ => 0) z z = 0) :
    0 ≤ bil (1) (fun p q => speedF k p q x y) z z :=
  matrix_check (X := speedX 0) (Y := speedY) (speedF k) (speedO k) (speedt k · · 0) (speedt k · · 1) (fun _ _ => 0) hF (F_speedpos h) (F_speedgrid h k hk) hx hy z hz
theorem topcheck (h : Facts) {k : ℕ} (hk : k < 1) (hF : ∀ p < nd + nd, ∀ q < nd + nd, TP2 topnx topny (topF k p q)) {x y : ℝ}
    (hx : x ∈ Set.Icc (π * topxs 0 0) (π * topxs 0 topcx)) (hy : y ∈ Set.Icc (π * topys 0) (π * topys topcy)) (z : ℕ → ℝ) (hz : bil (nd + nd) pen z z = 0) :
    0 ≤ bil (nd + nd) (fun p q => topF k p q x y) z z :=
  matrix_check (X := topX 0) (Y := topY) (topF k) (topO k) (topt k · · 0) (topt k · · 1) pen hF (F_toppos h) (F_topgrid h k hk) hx hy z hz
theorem raycheck (h : Facts) {k : ℕ} (hk : k < 1) (hF : ∀ p < nd + nd, ∀ q < nd + nd, TP2 raynx rayny (rayF k p q)) {x y : ℝ}
    (hx : x ∈ Set.Icc (π * rayxs 0 0) (π * rayxs 0 raycx)) (hy : y ∈ Set.Icc (π * rayys 0) (π * rayys raycy)) (z : ℕ → ℝ) (hz : bil (nd + nd) pen z z = 0) :
    0 ≤ bil (nd + nd) (fun p q => rayF k p q x y) z z :=
  matrix_check (X := rayX 0) (Y := rayY) (rayF k) (rayO k) (rayt k · · 0) (rayt k · · 1) pen hF (F_raypos h) (F_raygrid h k hk) hx hy z hz
end Dip

/-! # The two inequalities in three variables: whole edges, and triangles -/
noncomputable section
namespace Dip
open Real Finset Numerics
attribute [local irreducible] edgeF triF

theorem edge_check (h : Facts) (hF : ∀ k, ∀ w < 2, ∀ p < nd, TP2 edgenx edgeny (edgeF k w p)) {x y z : ℝ} (hx : x ∈ Set.Icc 0 (π / 2)) (z0 : 0 ≤ z) (zy : z ≤ y) (y1 : y ≤ π) :
    0 ≤ ∑ w ∈ range 2, ∑ p ∈ range nd, ((edgeF 0 w p x y - edgeF 0 w p x z) * (edgeF 1 w p x y - edgeF 1 w p x z) / 2 - (edgeF 2 w p x y + edgeF 3 w p x z)) := by
  obtain ⟨c1, c2, s1, s2⟩ := F_edgepos h; obtain ⟨-, -, e1, e2, e3, e4⟩ := F_edge h
  --> c1 : 0 < edgecx;  c2 : 0 < edgecy;  s1 : 0 < edgesx;  s2 : 0 < edgesy;  e1 : edgexs 0 0 = 0
  --> e2 : edgexs 0 edgecx = 1 / 2;  e3 : edgeys 0 = 0;  e4 : edgeys edgecy = 1
  obtain ⟨i, hi, hx⟩ := exists_cell (X := edgeX 0) (x := x) c1 (by simpa [edgeX, e1] using hx.1) (by rw [edgeX, e2]; /-> ⊢ x ≤ π * (1 / 2) -/ linarith [hx.2])
  --> i : ℕ;  hi : i < edgecx;  hx : x ∈ Cell (edgeX 0) i
  obtain ⟨j, hj, hy⟩ := exists_cell (X := edgeY) (x := y) c2 (by simpa [edgeY, e3] using z0.trans zy) (by simpa [edgeY, e4])
  --> j : ℕ;  hj : j < edgecy;  hy : y ∈ Cell edgeY j
  obtain ⟨l, hl, hz⟩ := exists_cell (X := edgeY) (x := z) j.succ_pos (by simpa [edgeY, e3]) (zy.trans hy.2)
  --> l : ℕ;  hl : l < j.succ;  hz : z ∈ Cell edgeY l
  obtain ⟨t0, t1, t2, g⟩ := F_edgegrid h i hi j hj l hl
  --> t0 : edgesx % edget i j l 0 = 0;  t1 : edgesy % edget i j l 1 = 0;  t2 : edgesy % edget i j l 2 = 0
  --> g : ∀ a < edgesx / edget i j l 0 + 1, ∀ b < edgesy / edget i j l 1 + 1, ∀ c < edgesy / edget i j l 2 + 1, edgeHX 0 i (edget i j l 0) * edgeE i j l 0 + edgeHY j (edget i j l 1) * edgeE i j l 1 + edgeHY l (edget i j l 2) * edgeE i j l 2 ≤ edgeG i (a * edget i j l 0) j (b * edget i j l 1) l (c * edget i j l 2)
  let G : ℝ → ℝ → ℝ → ℝ := fun x y z => ∑ w ∈ range 2, ∑ p ∈ range nd, ((edgeF 0 w p x y - edgeF 0 w p x z) * (edgeF 1 w p x y - edgeF 1 w p x z) / 2 - (edgeF 2 w p x y + edgeF 3 w p x z))
  have B : ∀ k, ∀ w < 2, ∀ p < nd, ∀ {j x y}, x ∈ Cell (edgeX 0) i → y ∈ Cell edgeY j → Bd (edgeF k w p) x y (edgeB k w p i j) := fun k w a p b _ _ _ => (hF k w a p b).bd (edgeO k w p)
  have D : ∀ (c : ℕ) (f g : ℕ → ℕ → ℕ → ℝ → ℝ) (s : ℝ) {a1 a2 b1 b2 : ℕ → ℕ → ℕ → ℝ}, (∀ k, ∀ w < 2, ∀ p < nd, C2 (f k w p) s (edgeB k w p i j 0) (a1 k w p) (a2 k w p)) →
      (∀ k, ∀ w < 2, ∀ p < nd, C2 (g k w p) s (edgeB k w p i l 0) (b1 k w p) (b2 k w p)) → (∀ w p k m, edgeD i j l c w p k m 1 = a1 k w p + b1 m w p ∧ edgeD i j l c w p k m 2 = a2 k w p + b2 m w p) →
      D2 (fun s => ∑ w ∈ range 2, ∑ p ∈ range nd, ((f 0 w p s - g 0 w p s) * (f 1 w p s - g 1 w p s) / 2 - (f 2 w p s + g 3 w p s))) s (edgeE i j l c) := fun c f g s _ _ _ _ a b e => by
    --> c : ℕ;  f g : ℕ → ℕ → ℕ → ℝ → ℝ;  s : ℝ;  x✝³ x✝² x✝¹ x✝ : ℕ → ℕ → ℕ → ℝ
    --> a : ∀ (k w : ℕ), w < 2 → ∀ p < nd, C2 (f k w p) s (edgeB k w p i j 0) (x✝³ k w p) (x✝² k w p)
    --> b : ∀ (k w : ℕ), w < 2 → ∀ p < nd, C2 (g k w p) s (edgeB k w p i l 0) (x✝¹ k w p) (x✝ k w p)
    --> e : ∀ (w p k m : ℕ), edgeD i j l c w p k m 1 = x✝³ k w p + x✝¹ m w p ∧ edgeD i j l c w p k m 2 = x✝² k w p + x✝ m w p
    --> ⊢ D2 (fun s => ∑ w ∈ range 2, ∑ p ∈ range nd, ((f 0 w p s - g 0 w p s) * (f 1 w p s - g 1 w p s) / 2 - (f 2 w p s + g 3 w p s))) s (edgeE i j l c)
    simp only [div_eq_mul_inv]
    --> ⊢ D2 (fun s => ∑ x ∈ range 2, ∑ x_1 ∈ range nd, ((f 0 x x_1 s - g 0 x x_1 s) * (f 1 x x_1 s - g 1 x x_1 s) * 2⁻¹ - (f 2 x x_1 s + g 3 x x_1 s))) s (edgeE i j l c)
    refine (C2.sum fun w u => C2.sum fun p v => ((((a 0 w u p v).sub (b 0 w u p v)).mul ((a 1 w u p v).sub (b 1 w u p v))).mulc (c0 := 2⁻¹) (by simp)).sub ((a 2 w u p v).add (b 3 w u p v))).d2
      (sum_le_sum fun w _ => sum_le_sum fun p _ => ?_)
    --> a : ∀ (k w : ℕ), w < 2 → ∀ p < nd, C2 (f k w p) s (edgeB k w p i j 0) (x✝⁵ k w p) (x✝⁴ k w p)
    --> b : ∀ (k w : ℕ), w < 2 → ∀ p < nd, C2 (g k w p) s (edgeB k w p i l 0) (x✝³ k w p) (x✝² k w p)
    --> e : ∀ (w p k m : ℕ), edgeD i j l c w p k m 1 = x✝⁵ k w p + x✝³ m w p ∧ edgeD i j l c w p k m 2 = x✝⁴ k w p + x✝² m w p
    --> w : ℕ;  x✝¹ : w ∈ range 2;  p : ℕ;  x✝ : p ∈ range nd  ⊢ (long)
    simp only [e]; simp only [edgeD, true_or, if_true]; linarith
  refine grid (G · y z) s1 t0 hx (fun x hx => D 0 (edgeF · · · · y) (edgeF · · · · z) x (fun k w a p b => (B k w a p b hx hy).1) (fun k w a p b => (B k w a p b hx hz).1) (by simp [edgeD])) fun a ha hx => ?_
  --> a : ℕ;  ha : a < edgesx / edget i j l 0 + 1
  --> hx : fine (edgeX 0) edgesx i (a * edget i j l 0) ∈ Cell (edgeX 0) i
  --> ⊢ 0 + slack (edgeX 0) edgesx i (edget i j l 0) * edgeE i j l 0 ≤ G (fine (edgeX 0) edgesx i (a * edget i j l 0)) y z
  refine grid (G (fine (edgeX 0) edgesx i (a * edget i j l 0)) · z) s2 t1 hy (fun y hy => D 1 (edgeF · · · (fine (edgeX 0) edgesx i (a * edget i j l 0))) (fun k w p _ => edgeF k w p (fine (edgeX 0) edgesx i (a * edget i j l 0)) z) y (fun k w a p b => (B k w a p b hx hy).2) (fun k w a p b => .const (B k w a p b hx hz).1.le) (by simp [edgeD])) fun b hb hy => ?_
  --> b : ℕ;  hb : b < edgesy / edget i j l 1 + 1
  --> hy : fine edgeY edgesy j (b * edget i j l 1) ∈ Cell edgeY j
  --> ⊢ … + slack edgeY edgesy j (edget i j l 1) * edgeE i j l 1 ≤ G … (fine edgeY edgesy j (b * edget i j l 1)) z
  refine grid (G (fine (edgeX 0) edgesx i (a * edget i j l 0)) (fine edgeY edgesy j (b * edget i j l 1))) s2 t2 hz (fun z hz => D 2 (fun k w p _ => edgeF k w p (fine (edgeX 0) edgesx i (a * edget i j l 0)) (fine edgeY edgesy j (b * edget i j l 1))) (edgeF · · · (fine (edgeX 0) edgesx i (a * edget i j l 0))) z (fun k w a p b => .const (B k w a p b hx hy).1.le) (fun k w a p b => (B k w a p b hx hz).2) (by simp [edgeD])) fun c hc hz => ?_
  --> c : ℕ;  hc : c < edgesy / edget i j l 2 + 1
  --> hz : fine edgeY edgesy l (c * edget i j l 2) ∈ Cell edgeY l
  --> ⊢ … + slack edgeY edgesy l (edget i j l 2) * edgeE i j l 2 ≤ G … … (fine edgeY edgesy l (c * edget i j l 2))
  rw [zero_add]
  --> ⊢ slack (edgeX 0) edgesx i (edget i j l 0) * edgeE i j l 0 + slack edgeY edgesy j (edget i j l 1) * edgeE i j l 1 + slack edgeY edgesy l (edget i j l 2) * edgeE i j l 2 ≤ G (fine (edgeX 0) edgesx i (a * edget i j l 0)) (fine edgeY edgesy j (b * edget i j l 1)) (fine edgeY edgesy l (c * edget i j l 2))
  refine (g a ha b hb c hc).trans_eq (sum_congr rfl fun w u => sum_congr rfl fun p v => ?_)
  --> w : ℕ;  u : w ∈ range 2;  p : ℕ;  v : p ∈ range nd  ⊢ (long)
  have V : ∀ a j b k, edgeV i a j b w p k = edgeF k w p (fine (edgeX 0) edgesx i a) (fine edgeY edgesy j b) := fun a j b k => (hF k w (mem_range.1 u) p (mem_range.1 v)).eq _ _
  simp only [V]

def mr (y : ℕ → ℝ) (p : ℕ) : ℝ := eps p * y p
theorem eps_sq (p : ℕ) : eps p * eps p = 1 := by unfold eps; /-> ⊢ ((if perp p = 0 then 1 else -1) * if perp p = 0 then 1 else -1) = 1 -/ split_ifs <;> simp
@[simp] theorem mr_mr (y : ℕ → ℝ) : mr (mr y) = y := by ext p; /-> p : ℕ  ⊢ mr (mr y) p = y p -/ simp [mr, ← mul_assoc, eps_sq]
@[simp] theorem dot2_mr (d : ℕ) (m y : ℕ → ℝ) : dot2 d m (mr y) = dot2 d m y := by simp only [dot2, mr, mul_pow, sq (eps _), eps_sq, one_mul]
/-- The terms of the triangle inequality that belong to the side from `y` to `z`. -/
def TT (c : ℕ → ℕ → ℕ → ℝ) (a b : ℝ) (y z v : ℕ → ℝ) : ℝ :=
  bil nd (c 0) y y + bil nd (c 0) (mr z) (mr z) + (bil nd (c 1) y (mr z) + bil nd (c 1) (mr z) y) + bil nd (c 2) v v +
    tau a * bil nd (c 3) y y + tau b * bil nd (c 3) (mr z) (mr z)
theorem tp_tau : TP ntau tau := by
  unfold tau; simp only [mul_sum]; /-> ⊢ TP ntau fun y => ∑ i ∈ range ntau, sin y * (1 - cos y) ^ i -/ exact .sum fun n h => (TP.sin.mul (((TP.const 1).sub .cos).pow n)).mono (by simp; /-> n : ℕ;  h : n < ntau  ⊢ 1 + n ≤ ntau -/ omega)
def Path (f : ℝ → ℝ) (s κ : ℝ) : Prop := ∀ {F b0 b1 b2}, C2 F (f s) b0 b1 b2 → C2 (fun s => F (f s)) s b0 (κ * b1) (κ * b2)
def ang3 (y z : ℝ) (e : ℕ) : ℝ := if e = 0 then y else if e = 1 then z else π / 2 - y - z

set_option maxHeartbeats 600000 in
theorem tri_check (h : Facts) (hF : ∀ k, ∀ p < nd, ∀ q < nd, TP2 trinx triny (triF k p q)) {x y z : ℝ} (hx : x ∈ Set.Icc 0 π) (y1 : y ≤ π / 2) (zy : z ≤ y) (z0 : π / 2 - y - z ≤ z)
    (Z : ℕ → ℕ → ℝ) (Z1 : ∀ u, Z u 2 = 1) :
    0 ≤ ∑ e ∈ range 3, TT (triF · · · x (ang3 y z e)) (ang3 y z ((e + 1) % 3)) (ang3 y z ((e + 2) % 3)) (Z e) (Z ((e + 1) % 3)) (Z ((e + 2) % 3)) := by
  obtain ⟨c1, c2, s1, s2⟩ := F_tripos h; obtain ⟨-, -, e1, e2, tn, ta, tb⟩ := F_tri h; have pp := pi_pos
  --> c1 : 0 < tricx;  c2 : 0 < tricy;  s1 : 0 < trisx;  s2 : 0 < trisy;  e1 : trixs 0 0 = 0
  --> e2 : trixs 0 tricx = 1;  tn : ntau ≤ tauny;  ta : tauxs 0 0 = 0;  tb : tauxs 0 1 = 0;  pp : 0 < π
  have ty : ∀ j : ℕ, triY j = j * (π / tricy) - π / 2 := fun j => by rw [triY]; /-> j : ℕ  ⊢ π * (↑j / ↑tricy - 1 / 2) = ↑j * (π / ↑tricy) - π / 2 -/ ring
  have tc : tricy * (π / tricy) = π := by field_simp
  obtain ⟨i, hi, hx⟩ := exists_cell (X := triX 0) (x := x) c1 (by simpa [triX, e1] using hx.1) (by simpa [triX, e2] using hx.2)
  --> i : ℕ;  hi : i < tricx;  hx : x ∈ Cell (triX 0) i
  obtain ⟨j, hj, hy⟩ := exists_cell (X := triY) (x := y) c2 (by rw [ty]; push_cast; linarith) (by rw [ty]; /-> ⊢ y ≤ ↑tricy * (π / ↑tricy) - π / 2 -/ linarith)
  --> j : ℕ;  hj : j < tricy;  hy : y ∈ Cell triY j
  obtain ⟨l, hl, hz⟩ := exists_cell (X := triY) (x := z) j.succ_pos (by rw [ty]; push_cast; linarith) (zy.trans hy.2)
  --> l : ℕ;  hl : l < j.succ;  hz : z ∈ Cell triY l
  have jl : 2 * tricy ≤ j + 2 * l + 3 := by
    have a := hy.2; have b := hz.2
    --> a : y ≤ triY (j + 1);  b : z ≤ triY (l + 1)
    rw [ty] at a b; rify; push_cast at a b
    --> a : y ≤ (↑j + 1) * (π / ↑tricy) - π / 2;  b : z ≤ (↑l + 1) * (π / ↑tricy) - π / 2
    --> ⊢ 2 * ↑tricy ≤ ↑j + 2 * ↑l + 3
    exact le_of_mul_le_mul_right (by linarith) (by positivity : 0 < π / tricy)
  obtain ⟨t0, t1, t2, g⟩ := (F_trigrid h i hi j hj l hl).resolve_left (by omega)
  --> t0 : trisx % trit i j l 0 = 0;  t1 : trisy % trit i j l 1 = 0;  t2 : trisy % trit i j l 2 = 0
  --> g : ∀ a < trisx / trit i j l 0 + 1, ∀ b < trisy / trit i j l 1 + 1, ∀ c < trisy / trit i j l 2 + 1, psd (3 * nd) fun p q => triM i j l (a * trit i j l 0) (j * trisy + b * trit i j l 1) (l * trisy + c * trit i j l 2) (p / nd) (q / nd) (p % nd) (q % nd)
  let G : ℝ → ℝ → ℝ → ℝ := fun x y z => ∑ e ∈ range 3, TT (triF · · · x (ang3 y z e)) (ang3 y z ((e + 1) % 3)) (ang3 y z ((e + 2) % 3)) (Z e) (Z ((e + 1) % 3)) (Z ((e + 2) % 3))
  have cell : ∀ {y z}, y ∈ Cell triY j → z ∈ Cell triY l → ∀ e < 3, ∃ m, ang3 y z e ∈ Cell triY m ∧ (∀ o, tauB 0 0 0 0 m o ≤ tau2 j l e o) ∧ ∀ o k p, triRS i m o k p ≤ rs2 i j l e o k p := fun {y z} hy hz e e3 => by
    --> y1 : y✝ ≤ π / 2;  zy : z✝ ≤ y✝;  z0 : π / 2 - y✝ - z✝ ≤ z✝;  hy✝ : y✝ ∈ Cell triY j
    --> hz✝ : z✝ ∈ Cell triY l;  e : ℕ;  e3 : e < 3
    --> ⊢ ∃ m, ang3 y z e ∈ Cell triY m ∧ (∀ (o : ℕ), tauB 0 0 0 0 m o ≤ tau2 j l e o) ∧ ∀ (o k p : ℕ), triRS i m o k p ≤ rs2 i j l e o k p
    suffices ang3 y z e ∈ Cell triY (cellof j l e) ∨ ang3 y z e ∈ Cell triY (cellof j l e + e / 2) from
      this.elim (fun a => ⟨_, a, fun _ => le_max_left _ _, fun _ _ _ => le_max_left _ _⟩) fun a => ⟨_, a, fun _ => le_max_right _ _, fun _ _ _ => le_max_right _ _⟩
    --> ⊢ ang3 y z e ∈ Cell triY (cellof j l e) ∨ ang3 y z e ∈ Cell triY (cellof j l e + e / 2)
    unfold ang3 cellof; split_ifs
    --> h✝ : e = 0  ⊢ y ∈ Cell triY j ∨ y ∈ Cell triY (j + e / 2)
    · exact .inl hy
    --> h✝¹ : ¬e = 0;  h✝ : e = 1  ⊢ z ∈ Cell triY l ∨ z ∈ Cell triY (l + e / 2)
    · exact .inl hz
    --> h✝¹ : ¬e = 0;  h✝ : ¬e = 1
    --> ⊢ π / 2 - y - z ∈ Cell triY (2 * tricy - 2 - j - l) ∨ π / 2 - y - z ∈ Cell triY (2 * tricy - 2 - j - l + e / 2)
    have k : ((2 * tricy - 2 - j - l : ℕ) : ℝ) = 2 * tricy - 2 - j - l := by
      have : 2 * tricy - 2 - j - l + 2 + j + l = 2 * tricy := by omega
      generalize 2 * tricy - 2 - j - l = m at *; rify at this; /-> m : ℕ;  this : ↑m + 2 + ↑j + ↑l = 2 * ↑tricy  ⊢ ↑m = 2 * ↑tricy - 2 - ↑j - ↑l -/ linarith
    rw [show e / 2 = 1 by omega]; simp only [Cell, Set.mem_Icc, ty, Nat.cast_add, Nat.cast_one, k] at hy hz ⊢
    --> hy : ↑j * (π / ↑tricy) - π / 2 ≤ y ∧ y ≤ (↑j + 1) * (π / ↑tricy) - π / 2
    --> hz : ↑l * (π / ↑tricy) - π / 2 ≤ z ∧ z ≤ (↑l + 1) * (π / ↑tricy) - π / 2
    --> ⊢ (2 * ↑tricy - 2 - ↑j - ↑l) * (π / ↑tricy) - π / 2 ≤ π / 2 - y - z ∧ π / 2 - y - z ≤ (2 * ↑tricy - 2 - ↑j - ↑l + 1) * (π / ↑tricy) - π / 2 ∨ (2 * ↑tricy - 2 - ↑j - ↑l + 1) * (π / ↑tricy) - π / 2 ≤ π / 2 - y - z ∧ π / 2 - y - z ≤ (2 * ↑tricy - 2 - ↑j - ↑l + 1 + 1) * (π / ↑tricy) - π / 2
    exact (le_total _ _).imp (fun a => ⟨by linarith, a⟩) fun a => ⟨a, by linarith⟩
  have D : ∀ (c : ℕ) (x y z : ℝ → ℝ) (s : ℝ), x s ∈ Cell (triX 0) i → y s ∈ Cell triY j → z s ∈ Cell triY l → (∀ e < 3, Path (fun s => ang3 (y s) (z s) e) s (moves c e)) →
      (∀ t, if c = 0 then x t = t ∧ y t = y s ∧ z t = z s else x t = x s) → D2 (fun s => G (x s) (y s) (z s)) s (∑ u ∈ range 3, dot2 nd (triE i j l c u) (Z u)) := fun c x y z s hx hy hz P X => by
    --> hx✝¹ : x✝ ∈ Set.Icc 0 π;  y1 : y✝ ≤ π / 2;  zy : z✝ ≤ y✝;  z0 : π / 2 - y✝ - z✝ ≤ z✝
    --> hx✝ : x✝ ∈ Cell (triX 0) i;  hy✝ : y✝ ∈ Cell triY j;  hz✝ : z✝ ∈ Cell triY l;  c : ℕ;  x y z : ℝ → ℝ
    --> s : ℝ;  hx : x s ∈ Cell (triX 0) i;  hy : y s ∈ Cell triY j;  hz : z s ∈ Cell triY l
    --> P : ∀ e < 3, Path (fun s => ang3 (y s) (z s) e) s (moves c e)
    --> X : ∀ (t : ℝ), if c = 0 then x t = t ∧ y t = y s ∧ z t = z s else x t = x s
    --> ⊢ D2 (fun s => G (x s) (y s) (z s)) s (∑ u ∈ range 3, dot2 nd (triE i j l c u) (Z u))
    have m3 : ∀ e, e % 3 < 3 := fun e => Nat.mod_lt _ (by omega)
    have w0 := fun e => P _ (m3 e) (F := tau) (b0 := tau2 j l (e % 3) 0) (b1 := tau2 j l (e % 3) 3) (b2 := tau2 j l (e % 3) 4) (by
      --> e : ℕ
      --> ⊢ C2 tau ((fun s => ang3 (y s) (z s) (e % 3)) s) (tau2 j l (e % 3) 0) (tau2 j l (e % 3) 3) (tau2 j l (e % 3) 4)
      obtain ⟨m, a, b, -⟩ := cell hy hz _ (m3 e)
      --> m : ℕ;  a : ang3 (y s) (z s) (e % 3) ∈ Cell triY m
      --> b : ∀ (o : ℕ), tauB 0 0 0 0 m o ≤ tau2 j l (e % 3) o
      have B : ∀ y ∈ Cell tauY m, Bd (tauF 0 0 0) 0 y (tauB 0 0 0 0 m) := fun y a =>
        TP2.bd (nx := taunx) (ny := tauny) (X := tauX 0) (i := 0) ⟨fun y => .const' (tau y), fun _ => tp_tau.mono tn⟩ (tauO 0 0 0) (by simp [Cell, tauX, ta, tb]) a
      exact (B _ a).2.mono (b 0) (b 3) (b 4))
    --> w0 : ∀ (e : ℕ), C2 (fun s => tau ((fun s => ang3 (y s) (z s) (e % 3)) s)) s (tau2 j l (e % 3) 0) (moves c (e % 3) * tau2 j l (e % 3) 3) (moves c (e % 3) * tau2 j l (e % 3) 4)
    let R := triD i j l c
    have b2 : ∀ e < 3, ∀ k u v, C2 (fun s => bil nd (triF k · · (x s) (ang3 (y s) (z s) e)) u v + bil nd (triF k · · (x s) (ang3 (y s) (z s) e)) v u) s
        (dot2 nd (rs2 i j l e 0 k) u + dot2 nd (rs2 i j l e 0 k) v) (dot2 nd (R e 1 k) u + dot2 nd (R e 1 k) v) (dot2 nd (R e 2 k) u + dot2 nd (R e 2 k) v) := fun e e3 k u v => by
      --> e : ℕ;  e3 : e < 3;  k : ℕ;  u v : ℕ → ℝ
      --> ⊢ C2 (fun s => bil nd (fun x1 x2 => triF k x1 x2 (x s) (ang3 (y s) (z s) e)) u v + bil nd (fun x1 x2 => triF k x1 x2 (x s) (ang3 (y s) (z s) e)) v u) s (dot2 nd (rs2 i j l e 0 k) u + dot2 nd (rs2 i j l e 0 k) v) (dot2 nd (R e 1 k) u + dot2 nd (R e 1 k) v) (dot2 nd (R e 2 k) u + dot2 nd (R e 2 k) v)
      obtain ⟨m, a, -, b⟩ := cell hy hz e e3
      --> m : ℕ;  a : ang3 (y s) (z s) e ∈ Cell triY m;  b : ∀ (o k p : ℕ), triRS i m o k p ≤ rs2 i j l e o k p
      have le : ∀ o, dot2 nd (triRS i m o k) u + dot2 nd (triRS i m o k) v ≤ dot2 nd (rs2 i j l e o k) u + dot2 nd (rs2 i j l e o k) v := fun o => by unfold dot2; /-> o : ℕ  ⊢ ∑ p ∈ range nd, triRS i m o k p * u p ^ 2 + ∑ p ∈ range nd, triRS i m o k p * v p ^ 2 ≤ ∑ p ∈ range nd, rs2 i j l e o k p * u p ^ 2 + ∑ p ∈ range nd, rs2 i j l e o k p * v p ^ 2 -/ gcongr <;> exact b ..
      have B : ∀ p < nd, ∀ q < nd, Bd (triF k p q) (x s) _ (triB k p q i m) := fun p hp q hq => (hF k p hp q hq).bd (triO k p q) hx a
      --> B : ∀ p < nd, ∀ q < nd, Bd (triF k p q) (x s) (ang3 (y s) (z s) e) (triB k p q i m)
      simp only [R]; unfold triD
      --> ⊢ C2 … s … (dot2 nd (fun p => if c = 0 then rs2 i j l e 1 k p else moves c e * rs2 i j l e (1 + 2) k p) u + dot2 nd (fun p => if c = 0 then rs2 i j l e 1 k p else moves c e * rs2 i j l e (1 + 2) k p) v) (dot2 nd (fun p => if c = 0 then rs2 i j l e 2 k p else moves c e * rs2 i j l e (2 + 2) k p) u + dot2 nd (fun p => if c = 0 then rs2 i j l e 2 k p else moves c e * rs2 i j l e (2 + 2) k p) v)
      by_cases c0 : c = 0 <;> simp only [c0, if_true, if_false] at X ⊢
      --> c0 : c = 0;  X : ∀ (t : ℝ), x t = t ∧ y t = y s ∧ z t = z s
      --> ⊢ C2 … s … (dot2 nd (fun p => rs2 i j l e 1 k p) u + dot2 nd (fun p => rs2 i j l e 1 k p) v) (dot2 nd (fun p => rs2 i j l e 2 k p) u + dot2 nd (fun p => rs2 i j l e 2 k p) v)
      · rw [(X s).1] at B
        --> B : ∀ p < nd, ∀ q < nd, Bd (triF k p q) s (ang3 (y s) (z s) e) (triB k p q i m)
        exact ((C2.bil2 (A := fun x p q => triF k p q x _) (fun p hp q hq => (B p hp q hq).1) u v).mono (le 0) (le 1) (le 2)).congr fun t => by rw [(X t).1, (X t).2.1, (X t).2.2]
      --> c0 : ¬c = 0;  X : ∀ (t : ℝ), x t = x s
      --> ⊢ C2 … s … (dot2 nd (fun p => moves c e * rs2 i j l e (1 + 2) k p) u + dot2 nd (fun p => moves c e * rs2 i j l e (1 + 2) k p) v) (dot2 nd (fun p => moves c e * rs2 i j l e (2 + 2) k p) u + dot2 nd (fun p => moves c e * rs2 i j l e (2 + 2) k p) v)
      · refine ((P e e3 ((C2.bil2 (A := fun y p q => triF k p q (x s) y) (fun p hp q hq => (B p hp q hq).2) u v).mono (le 0) (le 3) (le 4))).congr fun t => by rw [X t]).mono le_rfl ?_ ?_ <;>
          simp only [dot2, mul_add, mul_sum, mul_assoc] <;> rfl
    have b1 : ∀ e < 3, ∀ k u, C2 (fun s => bil nd (triF k · · (x s) (ang3 (y s) (z s) e)) u u) s (dot2 nd (rs2 i j l e 0 k) u) (dot2 nd (R e 1 k) u) (dot2 nd (R e 2 k) u) := fun e e3 k u =>
      (((b2 e e3 k u u).mulc (c := 1 / 2) (c0 := 1 / 2) (by norm_num [abs_le])).congr fun s => by ring).mono (by linarith) (by linarith) (by linarith)
    refine (C2.sum fun e e3 => (((((b1 e e3 0 (Z e)).add (b1 e e3 0 (mr (Z ((e + 1) % 3))))).add (b2 e e3 1 (Z e) (mr (Z ((e + 1) % 3))))).add (b1 e e3 2 (Z ((e + 2) % 3)))).add
      ((w0 (e + 1)).mul (b1 e e3 3 (Z e)))).add ((w0 (e + 2)).mul (b1 e e3 3 (mr (Z ((e + 1) % 3)))))).d2 (le_of_eq ?_)
    simp only [sum_range_succ, sum_range_zero, zero_add, dot2_mr]
    simp only [dot2, mul_sum, ← sum_add_distrib]
    refine sum_congr rfl fun p _ => ?_
    --> hx✝¹ : x✝¹ ∈ Set.Icc 0 π;  hx✝ : x✝¹ ∈ Cell (triX 0) i;  p : ℕ;  x✝ : p ∈ range nd  ⊢ (long)
    simp only [R, triE, triFlux, Nat.reduceAdd, Nat.reduceMod, Nat.reduceLT, if_true, if_false, lt_self_iff_false]; ring
  have p0 : ∀ {a s}, Path (fun _ => a) s 0 := fun k => by simpa using C2.const k.le
  --> p0 : ∀ {a s : ℝ}, Path (fun x => a) s 0
  have p1 : ∀ {s}, Path (fun s => s) s 1 := fun k => by simpa using k
  have p2 : ∀ {a s}, Path (fun s => a - s) s 1 := fun k => by simpa using k.flip
  refine grid (G · y z) s1 t0 hx (fun x hx => D 0 (fun s => s) (fun _ => y) (fun _ => z) x hx hy hz (fun e _ => by rw [show moves 0 e = 0 by simp [moves]]; exact @p0 _ _) (by simp)) fun a ha hx => ?_
  --> a : ℕ;  ha : a < trisx / trit i j l 0 + 1
  --> hx : fine (triX 0) trisx i (a * trit i j l 0) ∈ Cell (triX 0) i
  --> ⊢ 0 + slack (triX 0) trisx i (trit i j l 0) * ∑ u ∈ range 3, dot2 nd (triE i j l 0 u) (Z u) ≤ G (fine (triX 0) trisx i (a * trit i j l 0)) y z
  refine grid (G (fine (triX 0) trisx i (a * trit i j l 0)) · z) s2 t1 hy (fun y hy => D 1 (fun _ => _) (fun s => s) (fun _ => z) y hx hy hz (fun e _ => by
    --> y1 : y✝ ≤ π / 2;  zy : z ≤ y✝;  z0 : π / 2 - y✝ - z ≤ z;  hy✝ : y✝ ∈ Cell triY j;  e : ℕ;  x✝ : e < 3
    --> ⊢ Path (fun s => ang3 s z e) y (moves 1 e)
    interval_cases e <;> simp [ang3, moves, sub_right_comm _ _ z]; exacts [@p1 _, @p0 _ _, @p2 _ _]) (by simp)) fun b hb hy => ?_
  --> b : ℕ;  hb : b < trisy / trit i j l 1 + 1;  hy : fine triY trisy j (b * trit i j l 1) ∈ Cell triY j
  --> ⊢ … + slack triY trisy j (trit i j l 1) * ∑ u ∈ range 3, dot2 nd (triE i j l 1 u) (Z u) ≤ G … (fine triY trisy j (b * trit i j l 1)) z
  refine grid (G _ _) s2 t2 hz (fun z hz => D 2 (fun _ => _) (fun _ => _) (fun s => s) z hx hy hz (fun e _ => by
    --> zy : z✝ ≤ y;  z0 : π / 2 - y - z✝ ≤ z✝;  hz✝ : z✝ ∈ Cell triY l;  e : ℕ;  x✝ : e < 3
    --> ⊢ Path (fun s => ang3 (fine triY trisy j (b * trit i j l 1)) s e) z (moves 2 e)
    interval_cases e <;> simp [ang3, moves]; exacts [@p0 _ _, @p1 _, @p2 _ _]) (by simp)) fun c hc hz => ?_
  --> c : ℕ;  hc : c < trisy / trit i j l 2 + 1;  hz : fine triY trisy l (c * trit i j l 2) ∈ Cell triY l
  --> ⊢ … + slack triY trisy l (trit i j l 2) * ∑ u ∈ range 3, dot2 nd (triE i j l 2 u) (Z u) ≤ G … … (fine triY trisy l (c * trit i j l 2))
  have g := g a ha b hb c hc fun p => Z (p / nd) (p % nd)
  --> g : 0 ≤ ∑ i_1 ∈ range (3 * nd), ∑ j_1 ∈ range (3 * nd), Z (i_1 / nd) (i_1 % nd) * (fun p q => …) i_1 j_1 * Z (j_1 / nd) (j_1 % nd)
  have lb := (Nat.mul_le_mul_right (trit i j l 1) (Nat.le_of_lt_succ hb)).trans (Nat.div_mul_le_self _ _)
  --> lb : b * trit i j l 1 ≤ trisy
  have lc := (Nat.mul_le_mul_right (trit i j l 2) (Nat.le_of_lt_succ hc)).trans (Nat.div_mul_le_self _ _)
  --> lc : c * trit i j l 2 ≤ trisy
  have f : ∀ j b, fine triY trisy j b = angl (j * trisy + b) := fun j b => by simp only [fine, triY, angl]; push_cast; field_simp; ring
  have nm : j * trisy + b * trit i j l 1 + (l * trisy + c * trit i j l 2) ≤ 2 * (tricy * trisy) := by
    have := Nat.mul_le_mul_right trisy (show j + l + 2 ≤ 2 * tricy by omega); /-> this : (j + l + 2) * trisy ≤ 2 * tricy * trisy -/ linarith
  rw [f, f]
  --> ⊢ … ≤ G … (angl (j * trisy + b * trit i j l 1)) (angl (l * trisy + c * trit i j l 2))
  generalize j * trisy + b * trit i j l 1 = n at *; generalize l * trisy + c * trit i j l 2 = m at *; generalize a * trit i j l 0 = a at *
  --> ha : a✝ < trisx / trit i j l 0 + 1;  n m : ℕ;  nm : n + m ≤ 2 * (tricy * trisy)
  --> hx : fine (triX 0) trisx i a ∈ Cell (triX 0) i
  --> g : 0 ≤ ∑ i_1 ∈ range (3 * nd), ∑ j_1 ∈ range (3 * nd), Z (i_1 / nd) (i_1 % nd) * (fun p q => triM i j l a n m (p / nd) (q / nd) (p % nd) (q % nd)) i_1 j_1 * Z (j_1 / nd) (j_1 % nd)
  --> ⊢ … ≤ G (fine (triX 0) trisx i a) (angl n) (angl m)
  have o : angl (2 * (tricy * trisy) - n - m) = π / 2 - angl n - angl m := by simp only [angl, Nat.sub_sub, Nat.cast_sub nm]; push_cast; field_simp; /-> ⊢ 2 * (2 * ↑tricy * ↑trisy - (↑n + ↑m)) - ↑tricy * ↑trisy = ↑tricy * ↑trisy - (2 * ↑n - ↑tricy * ↑trisy) - (2 * ↑m - ↑tricy * ↑trisy) -/ ring
  have d2 : 2 < nd := (F_signs h).2.2.2.2.2.1
  have sp : ∀ F : ℕ → ℕ → ℝ, ∑ p ∈ range (3 * nd), F (p / nd) (p % nd) = ∑ p ∈ range nd, (F 0 p + F 1 p + F 2 p) := fun F => by
    --> F : ℕ → ℕ → ℝ  ⊢ ∑ p ∈ range (3 * nd), F (p / nd) (p % nd) = ∑ p ∈ range nd, (F 0 p + F 1 p + F 2 p)
    rw [show 3 * nd = nd + nd + nd by ring, sum_range_add, sum_range_add, ← sum_add_distrib, ← sum_add_distrib]
    --> ⊢ ∑ x ∈ range nd, (F (x / nd) (x % nd) + F ((nd + x) / nd) ((nd + x) % nd) + F ((nd + nd + x) / nd) ((nd + nd + x) % nd)) = …
    exact sum_congr rfl fun p k => by simp [add_assoc nd, Nat.add_div_left _ (show 0 < nd by omega), Nat.div_eq_of_lt (mem_range.1 k), Nat.mod_eq_of_lt (mem_range.1 k)]
  rw [sp fun u p => ∑ q ∈ range (3 * nd), Z u p * triM i j l a n m u (q / nd) p (q % nd) * Z (q / nd) (q % nd)] at g
  --> g : 0 ≤ ∑ p ∈ range nd, (∑ q ∈ range (3 * nd), Z 0 p * triM i j l a n m 0 (q / nd) p (q % nd) * Z (q / nd) (q % nd) + ∑ q ∈ range (3 * nd), Z 1 p * triM i j l a n m 1 (q / nd) p (q % nd) * Z (q / nd) (q % nd) + ∑ q ∈ range (3 * nd), Z 2 p * triM i j l a n m 2 (q / nd) p (q % nd) * Z (q / nd) (q % nd))
  simp only [fun u p => sp fun v q => Z u p * triM i j l a n m u v p q * Z v q, ← sum_add_distrib] at g
  rw [← sub_nonneg]; refine g.trans_eq ?_
  have dg : ∀ m y, dot2 nd m y = bil nd (fun p q => if p = q then m p else 0) y y := fun m y => sum_congr rfl fun p k => by simp only [ite_mul, zero_mul, sum_ite_eq, k, if_true, sq]
  simp only [G, sum_range_succ, sum_range_zero, zero_add, ang3, Nat.reduceAdd, Nat.reduceMod, if_true, if_false, one_ne_zero, OfNat.ofNat_ne_zero, OfNat.ofNat_ne_one]
  simp only [TT, dg, bil, mul_sum, ← sum_add_distrib, ← sum_sub_distrib]
  refine sum_congr rfl fun p hp => sum_congr rfl fun q hq => ?_
  --> p : ℕ;  hp : p ∈ range nd;  q : ℕ;  hq : q ∈ range nd  ⊢ (long)
  have V : ∀ n k, triV i a n k p q = triF k p q (fine (triX 0) trisx i a) (angl n) := fun n k => by
    --> nm : n✝ + m ≤ 2 * (tricy * trisy);  o : angl (2 * (tricy * trisy) - n✝ - m) = π / 2 - angl n✝ - angl m
    --> k : ℕ  ⊢ triV i a n k p q = triF k p q (fine (triX 0) trisx i a) (angl n)
    rw [← (hF k p (mem_range.1 hp) q (mem_range.1 hq)).eq, triV]
    --> ⊢ (if triAbs k p q ≤ 0 then 0 else ∑ l ∈ range (2 * triny + 1), triFine k p q i a l * triK n l) = jet trinx triny (triF k p q) 0 0 (fine (triX 0) trisx i a) (angl n)
    split_ifs with z; swap; /-> zy : z✝ ≤ y;  z0 : π / 2 - y - z✝ ≤ z✝;  hz✝ : z✝ ∈ Cell triY l;  z : ¬triAbs k p q ≤ 0  ⊢ ∑ l ∈ range (2 * triny + 1), triFine k p q i a l * triK n l = jet trinx triny (triF k p q) 0 0 (fine (triX 0) trisx i a) (angl n) -/ rfl
    --> zy : z✝ ≤ y;  z0 : π / 2 - y - z✝ ≤ z✝;  hz✝ : z✝ ∈ Cell triY l;  z : triAbs k p q ≤ 0
    --> ⊢ 0 = jet trinx triny (triF k p q) 0 0 (fine (triX 0) trisx i a) (angl n)
    simp only [jet, row_eq]
    --> ⊢ 0 = ∑ x ∈ range (2 * triny + 1), (∑ k_1 ∈ range (2 * trinx + 1), triF k p q (node trinx k_1) (node triny x) * ker trinx 0 k_1 (fine (triX 0) trisx i a)) * ker triny 0 x (angl n)
    refine (sum_eq_zero fun l hl => mul_eq_zero_of_left (sum_eq_zero fun m hm => mul_eq_zero_of_left (abs_nonpos_iff.1 (le_trans ?_ z)) _) _).symm
    --> hl✝ : l✝ < j.succ;  hz✝ : z✝ ∈ Cell triY l✝;  jl : 2 * tricy ≤ j + 2 * l✝ + 3
    --> t0 : trisx % trit i j l✝ 0 = 0;  t1 : trisy % trit i j l✝ 1 = 0;  t2 : trisy % trit i j l✝ 2 = 0
    --> g✝ : ∀ a < trisx / trit i j l✝ 0 + 1, ∀ b < trisy / trit i j l✝ 1 + 1, ∀ c < trisy / trit i j l✝ 2 + 1, psd (3 * nd) fun p q => triM i j l✝ (a * trit i j l✝ 0) (j * trisy + b * trit i j l✝ 1) (l✝ * trisy + c * trit i j l✝ 2) (p / nd) (q / nd) (p % nd) (q % nd)
    --> cell : ∀ {y z : ℝ}, y ∈ Cell triY j → z ∈ Cell triY l✝ → ∀ e < 3, ∃ m, ang3 y z e ∈ Cell triY m ∧ (∀ (o : ℕ), tauB 0 0 0 0 m o ≤ tau2 j l✝ e o) ∧ ∀ (o k p : ℕ), triRS i m o k p ≤ rs2 i j l✝ e o k p
    --> D : ∀ (c : ℕ) (x y z : ℝ → ℝ) (s : ℝ), x s ∈ Cell (triX 0) i → y s ∈ Cell triY j → z s ∈ Cell triY l✝ → … → … → D2 (fun s => G (x s) (y s) (z s)) s (∑ u ∈ range 3, dot2 nd (triE i j l✝ c u) (Z u))
    --> ha : a✝ < trisx / trit i j l✝ 0 + 1;  hb : b < trisy / trit i j l✝ 1 + 1
    --> hy : fine triY trisy j (b * trit i j l✝ 1) ∈ Cell triY j;  hc : c < trisy / trit i j l✝ 2 + 1
    --> hz : fine triY trisy l✝ (c * trit i j l✝ 2) ∈ Cell triY l✝;  lb : b * trit i j l✝ 1 ≤ trisy
    --> lc : c * trit i j l✝ 2 ≤ trisy;  nm : n✝ + m✝ ≤ 2 * (tricy * trisy)
    --> o : angl (2 * (tricy * trisy) - n✝ - m✝) = π / 2 - angl n✝ - angl m✝;  hl : l ∈ range (2 * triny + 1)
    --> hm : m ∈ range (2 * trinx + 1)  ⊢ |triF k p q (node trinx m) (node triny l)| ≤ triAbs k p q
    exact (single_le_sum (f := fun m => |triS k p q m l|) (fun _ _ => abs_nonneg _) hm).trans (single_le_sum (f := fun l => ∑ m ∈ _, |triS k p q m l|) (fun _ _ => by positivity) hl)
  have mg : ∀ u, margin i j l u p = slack (triX 0) trisx i (trit i j l 0) * triE i j l 0 u p + slack triY trisy j (trit i j l 1) * triE i j l 1 u p + slack triY trisy l (trit i j l 2) * triE i j l 2 u p := fun u => if_neg (by omega)
  simp only [triM, corner, V, triW, o, mg, mr, Nat.reduceAdd, Nat.reduceMod, Nat.reduceEqDiff, if_true, if_false]
  split_ifs with e e2
  --> e : p = q;  e2 : p = 2  ⊢ (long)
  · subst e e2; simp only [Z1]; /-> e2 : trixs 0 tricx = 1;  hp : 2 ∈ range nd;  mg : ∀ (u : ℕ), margin i j l u 2 = … * triE i j l 0 u 2 + slack triY trisy j (trit i j l 1) * triE i j l 1 u 2 + slack triY trisy l (trit i j l 2) * triE i j l 2 u 2;  hq : 2 ∈ range nd;  V : ∀ (n k : ℕ), triV i a n k 2 2 = triF k 2 2 (fine (triX 0) trisx i a) (angl n)  ⊢ (long) -/ ring
  --> e : p = q;  e2 : ¬p = 2  ⊢ (long)
  · subst e; /-> hq : p ∈ range nd;  V : ∀ (n k : ℕ), triV i a n k p p = triF k p p (fine (triX 0) trisx i a) (angl n)  ⊢ (long) -/ ring
  --> e : ¬p = q  ⊢ (long)
  · ring
end Dip
end

/-! # The certificate of `numerics.py`: its matrices are those of the quadratic forms -/
noncomputable section
namespace Dip
open Real Finset Numerics

@[simps] def crt : Cert where
  d := nd; nid := nid; rm := rmax; vs := vsc; α := kin; e := enth; P := press; nt := ntau; s := spin; q := perp; pa := mate; nu := turn; ep := eps; Z := zmax; gm := gmax
  u := ufun; w p x := ∑ i ∈ range nw, wc p i * x ^ i
  B' p := Bf (nd + 1 + p); B := Bf; g := gfun; ga := gda; K := Kf; Kr := Kfr; Kd := Kfd; Y := Yf; Rr := Bf nd; ix := idx; lam := lamb

theorem d_anti (n : ℕ) {f : ℝ → ℝ} {f' s c : ℝ} (d : HasDerivAt f f' s) (e : c = n + 1) : HasDerivAt (fun s => f s ^ (n + 1) / c) (f s ^ n * f') s :=
  ((d.fun_pow _).div_const _).congr_deriv (by subst e; push_cast; /-> ⊢ (↑n + 1) * f s ^ n * f' / (↑n + 1) = f s ^ n * f' -/ field_simp)
theorem gint_d (w p : ℕ) (a t : ℝ → ℝ) (a' t' s : ℝ) (da : HasDerivAt a a' s) (dt : HasDerivAt t t' s) : HasDerivAt (fun s => gint w p (a s) (t s))
    ((∑ i ∈ range (dg + 1), ∑ j ∈ range (dg + 1 - i), gco w p i j * ((i * a s ^ (i - 1) * (rmax ^ 2 - a s ^ 2) - 2 * a s * a s ^ i) * (t s ^ (j + 1) / (j + 1)) -
      i * a s ^ (i - 1) * (t s ^ (j + 2 + 1) / (j + 3)))) * a' + gfun w p (a s) (t s) * t') s := by
  refine (HasDerivAt.fun_sum fun i _ => HasDerivAt.fun_sum fun j _ => ((da.fun_pow i).fun_mul ((((da.fun_pow 2).const_sub _).fun_mul
    (d_anti j (c := (j + 1 : ℕ)) dt (by simp))).fun_sub (d_anti (j + 2) (c := (j + 3 : ℕ)) dt (by push_cast; ring)))).const_mul _).congr_deriv ?_
  --> ⊢ ∑ i ∈ range (dg + 1), ∑ i_1 ∈ range (dg + 1 - i), gco w p i i_1 * (↑i * a s ^ (i - 1) * a' * ((rmax ^ 2 - a s ^ 2) * (t s ^ (i_1 + 1) / ↑(i_1 + 1)) - t s ^ (i_1 + 2 + 1) / ↑(i_1 + 3)) + a s ^ i * (-(↑2 * a s ^ (2 - 1) * a') * (t s ^ (i_1 + 1) / ↑(i_1 + 1)) + (rmax ^ 2 - a s ^ 2) * (t s ^ i_1 * t') - t s ^ (i_1 + 2) * t')) = … + gfun w p (a s) (t s) * t'
  simp only [gfun, mul_sum, sum_mul, ← sum_add_distrib]
  --> ⊢ … = ∑ x ∈ range (dg + 1), ∑ x_1 ∈ range (dg + 1 - x), (gco w p x x_1 * ((↑x * a s ^ (x - 1) * (rmax ^ 2 - a s ^ 2) - 2 * a s * a s ^ x) * (t s ^ (x_1 + 1) / (↑x_1 + 1)) - ↑x * a s ^ (x - 1) * (t s ^ (x_1 + 2 + 1) / (↑x_1 + 3))) * a' + (rmax ^ 2 - (a s ^ 2 + t s ^ 2)) * (gco w p x x_1 * (a s ^ x * t s ^ x_1)) * t')
  exact sum_congr rfl fun i _ => sum_congr rfl fun j _ => by push_cast; /-> i : ℕ;  x✝¹ : i ∈ range (dg + 1);  j : ℕ;  x✝ : j ∈ range (dg + 1 - i)  ⊢ (long) -/ ring
theorem pint_d {w : ℕ} (hw : w < 2) (p : ℕ) (a t : ℝ) : HasDerivAt (pint w p a) (crt.psi w p a t) t := by
  refine (HasDerivAt.fun_sum fun k _ => (HasDerivAt.fun_sum fun i _ => HasDerivAt.fun_sum fun j _ =>
    (d_anti (2 * j + k + w) (c := (2 * j + k + w + 1 : ℕ)) (hasDerivAt_id' t) (by simp)).const_mul _).const_mul _).congr_deriv ?_
  --> ⊢ ∑ i ∈ range (spin p + 1), ↑((spin p).choose i) * cos ((↑i - ↑(perp p)) * (π / 2)) * ∑ i_1 ∈ range nw, ∑ i_2 ∈ range (i_1 + 1), wc p i_1 * ↑(i_1.choose i_2) * (-1) ^ w * a ^ (2 * (i_1 - i_2) + (spin p - i) + (1 - w)) * (t ^ (2 * i_2 + i + w) * 1) = crt.psi w p a t
  have e : ((-Complex.I) ^ perp p * ⟨a, t⟩ ^ spin p).re = ∑ k ∈ range (spin p + 1), t ^ k * a ^ (spin p - k) * (spin p).choose k * cos ((k - perp p) * (π / 2)) := by
    rw [Complex.mk_eq_add_mul_I, add_comm, add_pow, mul_sum, Complex.re_sum]
    --> ⊢ ∑ i ∈ range (spin p + 1), ((-Complex.I) ^ perp p * ((↑t * Complex.I) ^ i * ↑a ^ (spin p - i) * ↑((spin p).choose i))).re = …
    refine sum_congr rfl fun k _ => ?_
    --> k : ℕ;  x✝ : k ∈ range (spin p + 1)
    --> ⊢ ((-Complex.I) ^ perp p * ((↑t * Complex.I) ^ k * ↑a ^ (spin p - k) * ↑((spin p).choose k))).re = …
    rw [← ray_re, ← Complex.re_ofReal_mul, sub_mul, sub_eq_add_neg, ← mul_neg, ray_add, ← ray_pow, ← ray_pow,
      show ray (π / 2) = Complex.I by simp [Complex.ext_iff], show ray (-(π / 2)) = -Complex.I by simp [Complex.ext_iff]]; congr 1; push_cast; /-> ⊢ (-Complex.I) ^ perp p * … = ↑t ^ k * ↑a ^ (spin p - k) * ↑((spin p).choose k) * (Complex.I ^ k * (-Complex.I) ^ perp p) -/ ring
  simp only [Cert.psi, crt_q, crt_s, crt_w, e]
  --> ⊢ … = ((∑ i ∈ range nw, wc p i * (a ^ 2 + t ^ 2) ^ i) * ∑ k ∈ range (spin p + 1), t ^ k * a ^ (spin p - k) * ↑((spin p).choose k) * cos ((↑k - ↑(perp p)) * (π / 2))) * if w = 0 then a else -t
  rw [mul_sum, sum_mul]; refine sum_congr rfl fun k _ => ?_
  --> k : ℕ;  x✝ : k ∈ range (spin p + 1)
  --> ⊢ ↑((spin p).choose k) * cos ((↑k - ↑(perp p)) * (π / 2)) * ∑ i ∈ range nw, ∑ i_1 ∈ range (i + 1), wc p i * ↑(i.choose i_1) * (-1) ^ w * a ^ (2 * (i - i_1) + (spin p - k) + (1 - w)) * (t ^ (2 * i_1 + k + w) * 1) = … * (… * cos ((↑k - ↑(perp p)) * (π / 2))) * if w = 0 then a else -t
  simp only [add_comm (a ^ 2), add_pow, mul_sum, sum_mul]
  --> ⊢ ∑ x ∈ range nw, ∑ i ∈ range (x + 1), … * (wc p x * ↑(x.choose i) * (-1) ^ w * a ^ (2 * (x - i) + (spin p - k) + (1 - w)) * (t ^ (2 * i + k + w) * 1)) = ∑ x ∈ range nw, ∑ i ∈ range (x + 1), wc p x * ((t ^ 2) ^ i * (a ^ 2) ^ (x - i) * ↑(x.choose i)) * … * if w = 0 then a else -t
  exact sum_congr rfl fun i _ => sum_congr rfl fun j _ => by interval_cases w <;> simp only [if_true, one_ne_zero, if_false, Nat.reduceSub] <;> ring

theorem wf (h : Facts) : crt.Wf := by
  obtain ⟨a1, a2, a3, a4, a5, a6, -⟩ := F_signs h
  --> a1 : 0 < rmax;  a2 : 0 < vsc;  a3 : 0 < kin;  a4 : 0 ≤ press;  a5 : dr + 1 ≤ ntau;  a6 : 2 < nd
  refine ⟨a1, a2, a3, a4, a6, F_vel h, fun r => ?_, fun p hp => ?_, F_ids h, fun p => ?_, fun p r => ?_, fun p => ?_, fun p hp w a t => ?_, fun w p => ⟨_, ?_, fun _ _ => rfl⟩, fun w p => ?_, fun w p a => ?_, fun w p a => ?_,
    fun k p q r δ r' δ' t dr dδ => ?_, fun k p q r δ cr cδ => ?_⟩ <;> try dsimp only [crt]
  --> r : ℝ  ⊢ ufun 2 r = 1 / (2 * π)
  · rw [ufun, (F_one h).1, sum_eq_zero fun i k => by simp [(F_one h).2 i (mem_range.1 k)], add_zero]
  --> p : ℕ;  hp : p < crt.d
  --> ⊢ 2 ≤ p ∧ spin p = 0 ∧ perp p = 0 ∧ turn p = 0 ∨ spin (mate p) = spin p ∧ ufun (mate p) = ufun p ∧ (mate p < 2 ↔ p < 2) ∧ (perp p = 0 ∧ perp (mate p) = 1 ∧ turn p = 1 ∨ perp p = 1 ∧ perp (mate p) = 0 ∧ turn p = -1)
  · obtain ⟨-, m1, m2, m3, -, m4, m5, m6⟩ := F_mate h p hp
    --> m1 : mate p < nd;  m2 : mate (mate p) = p;  m3 : spin (mate p) = spin p;  m4 : uc (mate p) = uc p
    --> m5 : ∀ i < nw, wc (mate p) i = wc p i;  m6 : 2 ≤ p ∨ mate p < 2
    have m7 := (F_mate h _ m1).2.2.2.2.2.2.2
    --> m7 : 2 ≤ mate p ∨ mate (mate p) < 2
    refine (F_kinds h p hp).imp id fun k => ⟨m3, funext fun r => ?_, by omega, k⟩
    --> k : perp p = 0 ∧ perp (mate p) = 1 ∧ turn p = 1 ∨ perp p = 1 ∧ perp (mate p) = 0 ∧ turn p = -1;  r : ℝ
    --> ⊢ ufun (mate p) r = ufun p r
    rw [ufun, ufun, m3, m4]; /-> ⊢ uc p / (2 * π) + ∑ i ∈ range nw, wc (mate p) i * r ^ (2 * i + spin p + 2) / ↑(2 * i + spin p + 2) = uc p / (2 * π) + ∑ i ∈ range nw, wc p i * r ^ (2 * i + spin p + 2) / ↑(2 * i + spin p + 2) -/ exact congrArg _ (sum_congr rfl fun i k => by rw [m5 i (mem_range.1 k)])
  --> p : ℕ  ⊢ ContDiff ℝ 1 (ufun p)
  · unfold ufun; /-> ⊢ ContDiff ℝ 1 fun r => uc p / (2 * π) + ∑ i ∈ range nw, wc p i * r ^ (2 * i + spin p + 2) / ↑(2 * i + spin p + 2) -/ fun_prop
  --> p : ℕ;  r : ℝ  ⊢ HasDerivAt (ufun p) (r ^ (spin p + 1) * ∑ i ∈ range nw, wc p i * (r ^ 2) ^ i) r
  · refine ((HasDerivAt.fun_sum fun i _ => ((hasDerivAt_pow _ r).const_mul _).div_const _).const_add _).congr_deriv ?_
    --> ⊢ ∑ i ∈ range nw, wc p i * (↑(2 * i + spin p + 2) * r ^ (2 * i + spin p + 2 - 1)) / ↑(2 * i + spin p + 2) = r ^ (spin p + 1) * …
    rw [mul_sum]; /-> ⊢ … = ∑ i ∈ range nw, r ^ (spin p + 1) * (wc p i * (r ^ 2) ^ i) -/ exact sum_congr rfl fun i _ => by push_cast; field_simp; /-> i : ℕ;  x✝ : i ∈ range nw  ⊢ wc p i * r ^ (2 * i + spin p + 1) = wc p i * r ^ (spin p + 1) * (r ^ 2) ^ i -/ ring
  --> p : ℕ  ⊢ Continuous fun x => ∑ i ∈ range nw, wc p i * x ^ i
  · fun_prop
  --> p : ℕ;  hp : p < 2;  w : ℕ;  a t : ℝ  ⊢ gfun w p a t = 0 ∧ gda w p a t = 0
  · simp [gfun, gda, gco, hp.not_ge]
  --> w p : ℕ
  --> ⊢ ContDiff ℝ 1 fun z => ∑ i ∈ range (dg + 1), ∑ j ∈ range (dg + 1 - i), gco w p i j * (z.1 ^ i * z.2 ^ j)
  · fun_prop
  --> w p : ℕ  ⊢ Part (gfun w p) (gda w p)
  · refine ⟨gint w p, fun a t => ∑ i ∈ range (dg + 1), ∑ j ∈ range (dg + 1 - i), gco w p i j * ((i * a ^ (i - 1) * (rmax ^ 2 - a ^ 2) - 2 * a * a ^ i) * (t ^ (j + 1) / (j + 1)) -
      i * a ^ (i - 1) * (t ^ (j + 2 + 1) / (j + 3))), fun a t => ?_, gint_d w p⟩
    --> a t : ℝ
    --> ⊢ HasDerivAt ((fun a t => ∑ i ∈ range (dg + 1), ∑ j ∈ range (dg + 1 - i), gco w p i j * ((↑i * a ^ (i - 1) * (rmax ^ 2 - a ^ 2) - 2 * a * a ^ i) * (t ^ (j + 1) / (↑j + 1)) - ↑i * a ^ (i - 1) * (t ^ (j + 2 + 1) / (↑j + 3)))) a) (gda w p a t) t
    exact HasDerivAt.fun_sum fun i _ => HasDerivAt.fun_sum fun j _ => ((((d_anti j (hasDerivAt_id' t) rfl).const_mul _).fun_sub
      ((d_anti (j + 2) (c := j + 3) (hasDerivAt_id' t) (by push_cast; ring)).const_mul _)).const_mul _).congr_deriv (by ring)
  --> w p : ℕ;  a : ℝ  ⊢ Continuous (gfun w p a)
  · unfold gfun; /-> ⊢ Continuous fun t => (rmax ^ 2 - (a ^ 2 + t ^ 2)) * ∑ i ∈ range (dg + 1), ∑ j ∈ range (dg + 1 - i), gco w p i j * (a ^ i * t ^ j) -/ fun_prop
  --> w p : ℕ;  a : ℝ  ⊢ Continuous (gda w p a)
  · unfold gda; /-> ⊢ Continuous fun t => ∑ i ∈ range (dg + 1), ∑ j ∈ range (dg + 1 - i), gco w p i j * (((rmax ^ 2 - (a ^ 2 + t ^ 2)) * ↑i * a ^ (i - 1) - 2 * a * a ^ i) * t ^ j) -/ fun_prop
  --> k p q : ℕ;  r δ : ℝ → ℝ;  r' δ' t : ℝ;  dr : HasDerivAt r r' t;  dδ : HasDerivAt δ δ' t
  --> ⊢ HasDerivAt (fun t => Kf (r t) (δ t) k p q) (r' * Kfr (r t) (δ t) k p q + δ' * Kfd (r t) (δ t) k p q) t
  · simp only [Kfr, Kfd, mul_sum, ← sum_add_distrib]
    --> ⊢ HasDerivAt (fun t => Kf (r t) (δ t) k p q) (∑ x ∈ range (km + 1), (r' * ((∑ i ∈ range (kr + 1), kc k p q x i * (↑i * (r t - rmax) ^ (i - 1))) * if perp p = perp q then sin (↑x * δ t) else cos (↑x * δ t)) + δ' * (kpol k p q x (r t) * (↑x * if perp p = perp q then cos (↑x * δ t) else -sin (↑x * δ t))))) t
    refine HasDerivAt.fun_sum fun m _ => ?_
    --> m : ℕ;  x✝ : m ∈ range (km + 1)
    --> ⊢ HasDerivAt (fun t => kpol k p q m (r t) * if perp p = perp q then sin (↑m * δ t) else cos (↑m * δ t)) (r' * ((∑ i ∈ range (kr + 1), kc k p q m i * (↑i * (r t - rmax) ^ (i - 1))) * if perp p = perp q then sin (↑m * δ t) else cos (↑m * δ t)) + δ' * (kpol k p q m (r t) * (↑m * if perp p = perp q then cos (↑m * δ t) else -sin (↑m * δ t)))) t
    have d : HasDerivAt (fun t => kpol k p q m (r t)) ((∑ i ∈ range (kr + 1), kc k p q m i * (i * (r t - rmax) ^ (i - 1))) * r') t := by
      rw [sum_mul]; /-> ⊢ HasDerivAt (fun t => kpol k p q m (r t)) (∑ i ∈ range (kr + 1), … * r') t -/ exact HasDerivAt.fun_sum fun i _ => (((dr.sub_const _).fun_pow i).const_mul _).congr_deriv (by ring)
    split_ifs
    --> h✝ : perp p = perp q
    --> ⊢ HasDerivAt (fun t => kpol k p q m (r t) * sin (↑m * δ t)) (r' * (… * sin (↑m * δ t)) + δ' * (kpol k p q m (r t) * (↑m * cos (↑m * δ t)))) t
    exacts [(d.fun_mul (dδ.const_mul _).sin).congr_deriv (by ring), (d.fun_mul (dδ.const_mul _).cos).congr_deriv (by ring)]
  --> k p q : ℕ;  r δ : ℝ → ℝ;  cr : Continuous r;  cδ : Continuous δ
  --> ⊢ (Continuous fun t => Kf (r t) (δ t) k p q) ∧ (Continuous fun t => Kfr (r t) (δ t) k p q) ∧ Continuous fun t => Kfd (r t) (δ t) k p q
  · simp only [Kf, Kfr, Kfd, kpol]; split_ifs <;> refine ⟨?_, ?_, ?_⟩ <;> fun_prop

section
variable {y z : ℕ → ℝ} (A B : ℕ → ℕ → ℝ) (f : ℕ → ℝ) (c : ℝ) {d a b : ℕ}
theorem bil_add : bil d (fun p q => A p q + B p q) y z = bil d A y z + bil d B y z := by simp only [bil, add_mul, sum_add_distrib]
theorem bil_sub : bil d (fun p q => A p q - B p q) y z = bil d A y z - bil d B y z := by simp only [bil, sub_mul, sum_sub_distrib]
theorem bil_mul : bil d (fun p q => c * A p q) y z = c * bil d A y z := by simp only [bil, mul_sum, mul_assoc]
theorem bil_sum (F : ℕ → ℕ → ℕ → ℝ) : bil d (fun p q => ∑ n ∈ range a, F n p q) y z = ∑ n ∈ range a, bil d (F n) y z := by simp only [bil, sum_mul]; /-> ⊢ ∑ x ∈ range d, ∑ x_1 ∈ range d, ∑ i ∈ range a, F i x x_1 * (y x * z x_1) = ∑ n ∈ range a, ∑ p ∈ range d, ∑ q ∈ range d, F n p q * (y p * z q) -/ exact sum_comm_cycle
theorem bil_one (u : a < d) (v : b < d) : bil d (fun p q => if p = a ∧ q = b then c else 0) y z = c * (y a * z b) := by simp [bil, ite_and, u, v]
theorem bil_col (v : b < d) : bil d (fun p q => if q = b then f p else 0) y z = (∑ p ∈ range d, f p * y p) * z b := by simp [bil, v, sum_mul, mul_assoc]
theorem bil_diag : bil d (fun p q => if p = q then f p else 0) y y = dot2 d f y := sum_congr rfl fun p k => by simp only [ite_mul, zero_mul, sum_ite_eq, k, if_true, sq]
theorem bil_mr : bil d (fun p q => A p q * eps q) y z = bil d A y (mr z) := sum_congr rfl fun p _ => sum_congr rfl fun q _ => by simp only [mr]; /-> ⊢ A p q * eps q * (y p * z q) = A p q * (y p * (eps q * z q)) -/ ring
theorem bil_ml : bil d (fun p q => eps p * A p q) y z = bil d A (mr y) z := sum_congr rfl fun p _ => sum_congr rfl fun q _ => by simp only [mr]; /-> ⊢ eps p * A p q * (y p * z q) = A p q * (eps p * y p * z q) -/ ring
theorem bil_tr : bil d (fun p q => A q p) y z = bil d A z y := by rw [bil, sum_comm]; /-> ⊢ ∑ y_1 ∈ range d, ∑ x ∈ range d, A y_1 x * (y x * z y_1) = bil d A z y -/ simp only [bil, mul_comm]
theorem bil_upper : bil d (fun p q => if p < q then A p q + A q p else if p = q then A p q else 0) y y = bil d A y y := by
  have : (fun p q => if p < q then A p q + A q p else if p = q then A p q else 0) = fun p q => A p q + ((if p < q then A q p else 0) - if q < p then A p q else 0) := by
    ext p q; /-> p q : ℕ  ⊢ (if p < q then A p q + A q p else if p = q then A p q else 0) = … -/ split_ifs <;> first | omega | simp
  rw [this, bil_add, bil_sub, bil_tr fun p q => if q < p then A p q else 0, sub_self, add_zero]
def join (y z : ℕ → ℝ) (p : ℕ) : ℝ := if p < nd then y p else z (p - nd)
theorem bil_join (C D : ℕ → ℕ → ℝ) : bil (nd + nd) (fun p q => if p < nd then (if q < nd then A p q else B p (q - nd)) else if q < nd then C (p - nd) q else D (p - nd) (q - nd)) (join y z) (join y z) =
    bil nd A y y + bil nd B y z + (bil nd D z z + bil nd C z y) := by
  simp only [bil, sum_range_add, ← sum_add_distrib]
  exact sum_congr rfl fun p u => sum_congr rfl fun q v => by simp [join, mem_range.1 u, mem_range.1 v]; /-> p : ℕ;  u : p ∈ range nd;  q : ℕ;  v : q ∈ range nd  ⊢ C p q * (z p * y q) + D p q * (z p * z q) = D p q * (z p * z q) + C p q * (z p * y q) -/ ring
theorem bil_pen (d2 : 2 < nd) (y1 : y 2 = 1) (z1 : z 2 = 1) : bil (nd + nd) pen (join y z) (join y z) = 0 := sum_eq_zero fun p _ => by
  --> ⊢ ∑ q ∈ range (nd + nd), pen p q * (join y z p * join y z q) = 0
  rw [sum_eq_add_of_mem 2 (nd + 2) (by simp; omega) (by simpa) (by omega) fun q _ k => by simp [pen, k]]
  --> ⊢ pen p 2 * (join y z p * join y z 2) + pen p (nd + 2) * (join y z p * join y z (nd + 2)) = 0
  simp only [pen, join, d2, y1, z1, if_true, if_neg (show nd + 2 ≠ 2 by omega), if_neg (show ¬nd + 2 < nd by omega), Nat.add_sub_cancel_left]; /-> ⊢ (if p = 2 then big else if p = nd + 2 then -big else 0) * 1 * ((if p < nd then y p else z (p - nd)) * 1) + (if p = 2 then big else if p = nd + 2 then -big else 0) * -1 * ((if p < nd then y p else z (p - nd)) * 1) = 0 -/ ring
end

section
variable (h : Facts) {y z v : ℕ → ℝ} (r e : ℝ)
include h
theorem adj (F : ℕ → ℕ → ℝ) : ∑ p ∈ range nd, turn p * F (spin p) (mate p) * y p = -∑ p ∈ range nd, F (spin p) p * crt.hat y p := by
  have m := fun p k => F_mate h p (mem_range.1 k)
  --> m : ∀ p ∈ range nd, spin p ≤ smax ∧ mate p < nd ∧ mate (mate p) = p ∧ spin (mate p) = spin p ∧ turn (mate p) = -turn p ∧ uc (mate p) = uc p ∧ (∀ i < nw, wc (mate p) i = wc p i) ∧ (2 ≤ p ∨ mate p < 2)
  rw [← sum_neg_distrib]
  --> ⊢ ∑ p ∈ range nd, turn p * F (spin p) (mate p) * y p = ∑ x ∈ range nd, -(F (spin x) x * crt.hat y x)
  refine sum_nbij' mate mate (fun p k => mem_range.2 (m p k).2.1) (fun p k => mem_range.2 (m p k).2.1) (fun p k => (m p k).2.2.1) (fun p k => (m p k).2.2.1) fun p k => ?_
  --> p : ℕ;  k : p ∈ range nd
  --> ⊢ turn p * F (spin p) (mate p) * y p = -(F (spin (mate p)) (mate p) * crt.hat y (mate p))
  obtain ⟨-, -, a, b, c, -⟩ := m p k
  --> a : mate (mate p) = p;  b : spin (mate p) = spin p;  c : turn (mate p) = -turn p
  simp only [Cert.hat, crt_nu, crt_pa, a, b, c]; /-> ⊢ turn p * F (spin p) (mate p) * y p = -(F (spin p) (mate p) * (-turn p * y p)) -/ ring
theorem bil_sp (A : ℕ → ℕ → ℝ) : bil nd (fun p q => spin p * turn p * A (mate p) q) y z = -bil nd A (crt.sp y) z := by
  rw [bil, bil, sum_comm, sum_comm (f := fun p q => A p q * _), ← sum_neg_distrib]
  --> ⊢ ∑ y_1 ∈ range nd, ∑ x ∈ range nd, ↑(spin x) * turn x * A (mate x) y_1 * (y x * z y_1) = ∑ x ∈ range nd, -∑ x_1 ∈ range nd, A x_1 x * (crt.sp y x_1 * z x)
  exact sum_congr rfl fun q _ => ((sum_congr rfl fun p _ => by ring).trans (adj h (y := y) fun s p => s * A p q * z q)).trans (congrArg _ (sum_congr rfl fun p _ => by simp only [Cert.sp, crt_s]; /-> q : ℕ;  x✝¹ : q ∈ range nd;  p : ℕ;  x✝ : p ∈ range nd  ⊢ ↑(spin p) * A p q * z q * crt.hat y p = A p q * (↑(spin p) * crt.hat y p * z q) -/ ring))
theorem bil_sq (A : ℕ → ℕ → ℝ) : bil nd (fun p q => spin q * turn q * A p (mate q)) y z = -bil nd A y (crt.sp z) := by rw [← bil_tr, bil_sp h fun p q => A q p, bil_tr]
theorem glin_sum (c : ℕ) : ∑ p ∈ range nd, glin c r e p * y p = ∑ p ∈ range nd, gone c p r e (crt.rot e y p) (cos (spin p * e) * crt.hat y p + sin (spin p * e) * y p) := by
  simp only [glin, sub_mul, sum_sub_distrib]
  --> ⊢ ∑ x ∈ range nd, gone c x r e (cos (↑(spin x) * e)) (sin (↑(spin x) * e)) * y x - ∑ x ∈ range nd, turn x * gone c (mate x) r e (-sin (↑(spin x) * e)) (cos (↑(spin x) * e)) * y x = …
  rw [adj h fun s p => gone c p r e (-sin (s * e)) (cos (s * e)), sub_neg_eq_add, ← sum_add_distrib]
  --> ⊢ ∑ x ∈ range nd, (… + gone c x r e (-sin (↑(spin x) * e)) (cos (↑(spin x) * e)) * crt.hat y x) = …
  exact sum_congr rfl fun p _ => by by_cases k : c = 2 <;> simp only [gone, Cert.rot, crt_s, k, if_true, if_false] <;> ring
theorem share_eq (y1 : y 2 = 1) : bil nd (shareM r) y y = crt.share r y := by
  have d2 : 2 < nd := (wf h).d3; have d1 : 1 < nd := by omega
  have d0 : 0 < nd := by omega
  unfold shareM
  --> ⊢ bil nd (fun p q => (((if p = 0 ∧ q = 0 then kin * vsc ^ 2 / (4 * π) else 0) + if p = 1 ∧ q = 1 then kin * vsc ^ 2 / (4 * π) else 0) + if p = 2 ∧ q = 2 then press * (r ^ 2 / 2) - enth / (2 * π) else 0) + ∑ n ∈ range nid, (idm n 0 (idx n 1) (idx n 2) 1 r p q + idm n 1 (idx n 0) (idx n 2) 1 r p q + idm n 2 (idx n 0) (idx n 1) (-1) r p q)) y y = crt.share r y
  rw [bil_add, bil_sum, bil_add, bil_add, bil_one _ d0 d0, bil_one _ d1 d1, bil_one _ d2 d2, y1]
  --> ⊢ kin * vsc ^ 2 / (4 * π) * (y 0 * y 0) + kin * vsc ^ 2 / (4 * π) * (y 1 * y 1) + (press * (r ^ 2 / 2) - enth / (2 * π)) * (1 * 1) + ∑ n ∈ range nid, bil nd (fun p q => … + …) y y = crt.share r y
  refine congrArg₂ _ (by simp; ring) (sum_congr rfl fun n k => ?_)
  --> n : ℕ;  k : n ∈ range crt.nid
  --> ⊢ … = crt.lam n 0 * crt.u (crt.ix n 0) r * (y (crt.ix n 1) * y (crt.ix n 2) + crt.hat y (crt.ix n 1) * crt.hat y (crt.ix n 2)) + crt.lam n 1 * crt.u (crt.ix n 1) r * (y (crt.ix n 0) * y (crt.ix n 2) + crt.hat y (crt.ix n 0) * crt.hat y (crt.ix n 2)) + crt.lam n 2 * crt.u (crt.ix n 2) r * (y (crt.ix n 0) * y (crt.ix n 1) - crt.hat y (crt.ix n 0) * crt.hat y (crt.ix n 1))
  have a := fun j (u : j < 3) => ((F_ids h n (mem_range.1 k)).2.2 j u).1
  --> a : ∀ j < 3, idx n j < nd
  have b := fun j u => (F_mate h _ (a j u)).2.1
  --> b : ∀ j < 3, mate (idx n j) < nd
  simp (disch := first | exact a _ (by omega) | exact b _ (by omega)) only [idm, bil_add, bil_one]; simp [Cert.hat]; ring
theorem dens_eq (y1 : y 2 = 1) : bil nd (ray0 r e) y y + bil nd (ray1 r e) y z = crt.dens r e y z := by
  have d2 : 2 < nd := (wf h).d3
  have k : ∑ p ∈ range nd, crt.gterm (r * cos e) (r * sin e) p (crt.rot e y p) (spin p * (cos (spin p * e) * crt.hat y p + sin (spin p * e) * y p)) (vsc * (-cos e * z 0 - sin e * z 1)) (vsc * (sin e * z 0 - cos e * z 1)) =
      ∑ p ∈ range nd, glin 2 r e p * y p + (∑ p ∈ range nd, glin 0 r e p * y p) * z 0 + (∑ p ∈ range nd, glin 1 r e p * y p) * z 1 := by
    simp only [glin_sum h, sum_mul, ← sum_add_distrib]
    --> ⊢ … = ∑ x ∈ range nd, (gone 2 x r e (crt.rot e y x) (cos (↑(spin x) * e) * crt.hat y x + sin (↑(spin x) * e) * y x) + gone 0 x r e (crt.rot e y x) (cos (↑(spin x) * e) * crt.hat y x + sin (↑(spin x) * e) * y x) * z 0 + gone 1 x r e (crt.rot e y x) (cos (↑(spin x) * e) * crt.hat y x + sin (↑(spin x) * e) * y x) * z 1)
    exact sum_congr rfl fun p _ => by simp [gone, Cert.gterm]; /-> p : ℕ;  x✝ : p ∈ range nd  ⊢ (long) -/ ring
  unfold ray0 ray1
  simp only [bil_add, bil_sub, bil_mul, bil_diag, bil_col _ d2, bil_col _ (show 0 < nd by omega), bil_col _ (show 1 < nd by omega), bil_sp h (Kf r e 0), bil_sq h (Kf r e 0),
    bil_sp h fun p q => Kf r e 1 p q * eps q, bil_sq h fun p q => Kf r e 1 p q * eps q, bil_mr, share_eq h r y1, y1]
  rw [Cert.dens]; erw [k]
  simp only [Cert.dk, Cert.kf, show crt.mir = mr from rfl, show crt.K = Kf from rfl, show crt.Kr = Kfr from rfl, show crt.Kd = Kfd from rfl, crt_d, crt_B']; ring

theorem mirror {p : ℕ} (k : p ∈ range nd) (a t : ℝ) : crt.rot e (mr z) p = eps p * crt.rot (-e) z p ∧ gfun 0 p a (-t) = eps p * gfun 0 p a t ∧ gfun 1 p a (-t) = -eps p * gfun 1 p a t := by
  have g : ∀ w, gfun w p a (-t) = (-1) ^ (w + perp p) * gfun w p a t := fun w => by
    --> w : ℕ  ⊢ gfun w p a (-t) = (-1) ^ (w + perp p) * gfun w p a t
    simp only [gfun, mul_sum, gco]
    --> ⊢ ∑ x ∈ range (dg + 1), ∑ i ∈ range (dg + 1 - x), (rmax ^ 2 - (a ^ 2 + (-t) ^ 2)) * ((if 2 ≤ p ∧ (i + w + perp p) % 2 = 0 then gc w p x i else 0) * (a ^ x * (-t) ^ i)) = ∑ x ∈ range (dg + 1), ∑ i ∈ range (dg + 1 - x), (-1) ^ (w + perp p) * ((rmax ^ 2 - (a ^ 2 + t ^ 2)) * ((if 2 ≤ p ∧ (i + w + perp p) % 2 = 0 then gc w p x i else 0) * (a ^ x * t ^ i)))
    refine sum_congr rfl fun i _ => sum_congr rfl fun j _ => ?_
    --> i : ℕ;  x✝¹ : i ∈ range (dg + 1);  j : ℕ;  x✝ : j ∈ range (dg + 1 - i)
    --> ⊢ (rmax ^ 2 - (a ^ 2 + (-t) ^ 2)) * ((if 2 ≤ p ∧ (j + w + perp p) % 2 = 0 then gc w p i j else 0) * (a ^ i * (-t) ^ j)) = (-1) ^ (w + perp p) * ((rmax ^ 2 - (a ^ 2 + t ^ 2)) * ((if 2 ≤ p ∧ (j + w + perp p) % 2 = 0 then gc w p i j else 0) * (a ^ i * t ^ j)))
    split_ifs with c; swap; /-> c : ¬(2 ≤ p ∧ (j + w + perp p) % 2 = 0)  ⊢ (rmax ^ 2 - (a ^ 2 + (-t) ^ 2)) * (0 * (a ^ i * (-t) ^ j)) = (-1) ^ (w + perp p) * ((rmax ^ 2 - (a ^ 2 + t ^ 2)) * (0 * (a ^ i * t ^ j))) -/ simp
    --> c : 2 ≤ p ∧ (j + w + perp p) % 2 = 0
    --> ⊢ (rmax ^ 2 - (a ^ 2 + (-t) ^ 2)) * (gc w p i j * (a ^ i * (-t) ^ j)) = (-1) ^ (w + perp p) * ((rmax ^ 2 - (a ^ 2 + t ^ 2)) * (gc w p i j * (a ^ i * t ^ j)))
    rw [neg_pow t j, neg_one_pow_eq_pow_mod_two, show j % 2 = (w + perp p) % 2 by omega, ← neg_one_pow_eq_pow_mod_two]; /-> ⊢ (rmax ^ 2 - (a ^ 2 + (-t) ^ 2)) * (gc w p i j * (a ^ i * ((-1) ^ (w + perp p) * t ^ j))) = … -/ ring
  rcases F_kinds h p (mem_range.1 k) with ⟨-, u, v, w⟩ | ⟨u, v, w⟩ | ⟨u, v, w⟩ <;> simp [g, Cert.rot, Cert.hat, mr, eps, u, v, w]; /-> u : perp p = 1;  v : perp (mate p) = 0;  w : turn p = -1  ⊢ -(cos (↑(spin p) * e) * z p) + sin (↑(spin p) * e) * z (mate p) = sin (↑(spin p) * e) * z (mate p) - cos (↑(spin p) * e) * z p -/ ring
theorem side_eq (y1 : y 2 = 1) (z1 : z 2 = 1) : bil nd (sideM r e 0) y y + bil nd (sideM r e 0) (mr z) (mr z) +
    (bil nd (sideM r e 1) y (mr z) + bil nd (sideM r e 1) (mr z) y) + bil nd (sideM r e 2) v v = crt.side r e y z v := by
  have d2 : 2 < nd := (wf h).d3
  have z2 : mr z 2 = 1 := by simp [mr, eps, F_vel h, z1]
  have K : ∀ k y z, bil nd (Kf r (-e) k) y z = -bil nd (Kf r e k) (mr y) (mr z) := fun k y z => by
    --> y1 : y✝ 2 = 1;  z1 : z✝ 2 = 1;  z2 : mr z✝ 2 = 1;  k : ℕ
    --> ⊢ bil nd (Kf r (-e) k) y z = -bil nd (Kf r e k) (mr y) (mr z)
    simp only [bil, Kf, sum_mul, ← sum_neg_distrib]
    --> ⊢ ∑ x ∈ range nd, ∑ q ∈ range nd, ∑ i ∈ range (km + 1), (kpol k x q i r * if perp x = perp q then sin (↑i * -e) else cos (↑i * -e)) * (y x * z q) = ∑ x ∈ range nd, ∑ x_1 ∈ range nd, ∑ x_2 ∈ range (km + 1), -((kpol k x x_1 x_2 r * if perp x = perp x_1 then sin (↑x_2 * e) else cos (↑x_2 * e)) * (mr y x * mr z x_1))
    refine sum_congr rfl fun p u => sum_congr rfl fun q v => sum_congr rfl fun m _ => ?_
    --> p : ℕ;  u : p ∈ range nd;  q : ℕ;  v : q ∈ range nd;  m : ℕ;  x✝ : m ∈ range (km + 1)
    --> ⊢ (kpol k p q m r * if perp p = perp q then sin (↑m * -e) else cos (↑m * -e)) * (y p * z q) = -((kpol k p q m r * if perp p = perp q then sin (↑m * e) else cos (↑m * e)) * (mr y p * mr z q))
    have c : ∀ p ∈ range nd, perp p = 0 ∨ perp p = 1 := fun p u => by have := F_kinds h p (mem_range.1 u); /-> u✝ : p✝ ∈ range nd;  this : 2 ≤ p ∧ spin p = 0 ∧ perp p = 0 ∧ turn p = 0 ∨ perp p = 0 ∧ perp (mate p) = 1 ∧ turn p = 1 ∨ perp p = 1 ∧ perp (mate p) = 0 ∧ turn p = -1  ⊢ perp p = 0 ∨ perp p = 1 -/ tauto
    rcases c p u with a | a <;> rcases c q v with b | b <;> simp [mr, eps, a, b]
  have g : ∀ y, ∑ p ∈ range nd, glin 3 r e p * y p = -(r * cos e) / 4 * ∑ p ∈ range nd, crt.rot e y p * gfun 1 p (r * cos e) (r * sin e) := fun y => by
    --> y1 : y✝ 2 = 1
    --> ⊢ ∑ p ∈ range nd, glin 3 r e p * y p = -(r * cos e) / 4 * ∑ p ∈ range nd, crt.rot e y p * gfun 1 p (r * cos e) (r * sin e)
    rw [glin_sum h, mul_sum]; /-> ⊢ ∑ p ∈ range nd, gone 3 p r e (crt.rot e y p) (cos (↑(spin p) * e) * crt.hat y p + sin (↑(spin p) * e) * y p) = ∑ i ∈ range nd, -(r * cos e) / 4 * (crt.rot e y i * gfun 1 i (r * cos e) (r * sin e)) -/ exact sum_congr rfl fun p _ => by simp [gone]; /-> p : ℕ;  x✝ : p ∈ range nd  ⊢ crt.rot e y p * (r * cos e * (-1 / 4) * gfun 1 p (r * cos e) (r * sin e)) = -(r * cos e) / 4 * (crt.rot e y p * gfun 1 p (r * cos e) (r * sin e)) -/ ring
  have m : ∑ p ∈ range nd, crt.rot (-e) z p * gfun 1 p (r * cos e) (-(r * sin e)) = -∑ p ∈ range nd, crt.rot e (mr z) p * gfun 1 p (r * cos e) (r * sin e) := by
    rw [← sum_neg_distrib]; /-> ⊢ … = ∑ x ∈ range nd, -(crt.rot e (mr z) x * gfun 1 x (r * cos e) (r * sin e)) -/ exact sum_congr rfl fun p k => by obtain ⟨a, -, b⟩ := mirror h (z := z) e k (r * cos e) (r * sin e); rw [a, b]; /-> p : ℕ;  k : p ∈ range nd;  a : crt.rot e (mr z) p = eps p * crt.rot (-e) z p;  b : gfun 1 p (r * cos e) (-(r * sin e)) = -eps p * gfun 1 p (r * cos e) (r * sin e)  ⊢ crt.rot (-e) z p * (-eps p * gfun 1 p (r * cos e) (r * sin e)) = -(eps p * crt.rot (-e) z p * gfun 1 p (r * cos e) (r * sin e)) -/ ring
  unfold sideM
  simp only [if_true, if_false, Nat.reduceEqDiff, bil_add, bil_mul, bil_diag, bil_col _ d2, bil_one _ d2 d2, y1, z2, g, dot2_mr]
  simp only [Cert.side, Cert.kt, Cert.kf, show crt.mir = mr from rfl, show crt.K = Kf from rfl, crt_d, crt_B, crt_g, crt_Y, crt_Rr, crt_rm, crt_Z, K, mr_mr, cos_neg, sin_neg, mul_neg, m, dot2]; ring
theorem tri_eq (a b : ℝ) (y1 : y 2 = 1) (z1 : z 2 = 1) : TT (sideM r e) a b y z v = crt.tri r e a b y z v := by
  have f : ∀ y, y 2 = 1 → bil nd (sideM r e 3) y y = crt.flux r e y := fun y y1 => by
    --> y1✝ : y✝ 2 = 1  ⊢ bil nd (sideM r e 3) y y = crt.flux r e y
    unfold sideM; simp only [if_false, Nat.reduceEqDiff]
    --> ⊢ bil nd (fun p q => if q = 2 then glin 4 r e p else 0) y y = crt.flux r e y
    rw [bil_col _ (show 2 < nd from (wf h).d3), y1, mul_one, glin_sum h, Cert.flux]; /-> ⊢ ∑ p ∈ range nd, gone 4 p r e (crt.rot e y p) (cos (↑(spin p) * e) * crt.hat y p + sin (↑(spin p) * e) * y p) = ∑ p ∈ range crt.d, crt.rot e y p * ((r * sin e * crt.g 1 p (r * cos e) (r * sin e) - r * cos e * crt.g 0 p (r * cos e) (r * sin e)) / 4) -/ exact sum_congr rfl fun p _ => by simp [gone]; left; /-> p : ℕ;  x✝ : p ∈ range crt.d  ⊢ r * cos e * (-1 / 4) * gfun 0 p (r * cos e) (r * sin e) + r * sin e / 4 * gfun 1 p (r * cos e) (r * sin e) = (r * sin e * gfun 1 p (r * cos e) (r * sin e) - r * cos e * gfun 0 p (r * cos e) (r * sin e)) / 4 -/ ring
  have m : crt.flux r e (mr z) = crt.flux r (-e) z := sum_congr rfl fun p k => by
    --> p : ℕ;  k : p ∈ range crt.d
    --> ⊢ crt.rot e (mr z) p * ((r * sin e * crt.g 1 p (r * cos e) (r * sin e) - r * cos e * crt.g 0 p (r * cos e) (r * sin e)) / 4) = crt.rot (-e) z p * ((r * sin (-e) * crt.g 1 p (r * cos (-e)) (r * sin (-e)) - r * cos (-e) * crt.g 0 p (r * cos (-e)) (r * sin (-e))) / 4)
    obtain ⟨a, b, c⟩ := mirror h (z := z) e k (r * cos e) (r * sin e); simp only [crt_g, cos_neg, sin_neg, mul_neg, a, b, c]; ring
  rw [TT, side_eq h r e y1 z1, f y y1, f (mr z) (by simp [mr, eps, F_vel h, z1]), m]; /-> ⊢ crt.side r e y z v + tau a * crt.flux r e y + tau b * crt.flux r (-e) z = crt.tri r e a b y z v -/ rfl
end

/-- One of the radius and the angle varies, and the other is fixed. -/
structure Sl (r e : ℝ → ℝ) : Prop where
  r1 : TP 1 r
  a : TP 1 fun x => r x * cos (e x)
  t : TP 1 fun x => r x * sin (e x)
  c : ∀ {n m : ℕ}, m ≤ n → TP n fun x => cos (m * e x)
  s : ∀ {n m : ℕ}, m ≤ n → TP n fun x => sin (m * e x)
syntax "tp" ("[" term,* "]")? : tactic
macro_rules
  | `(tactic| tp) => `(tactic| tp [TP.cos])
  | `(tactic| tp [$ts,*]) => `(tactic| with_reducible first | exact TP.const _ | assumption $[| exact $ts]* | exact TP.cos | exact TP.sin | (eapply TP.add <;> tp [$ts,*]) | (eapply TP.sub <;> tp [$ts,*]) | (eapply TP.mul <;> tp [$ts,*]) | (eapply TP.neg; tp [$ts,*]) | (eapply TP.div; tp [$ts,*]) | (eapply TP.pow; tp [$ts,*]) | (eapply TP.ite <;> tp [$ts,*]) | (eapply TP.sum; intro _ _; tp [$ts,*]))
theorem TP.ex {m : ℕ} {f : ℝ → ℝ} (n : ℕ) (h : TP n f) (e : n ≤ m) : TP m f := h.mono e
macro "tpm" "[" ts:term,* "]" : tactic => `(tactic| (eapply TP.ex; (tp [$ts,*]); (try simp only [zero_add, add_zero, max_self, Nat.max_zero, Nat.zero_max, ← Nat.add_max_add_left, ← Nat.add_max_add_right, max_le_iff]); omega))
theorem Sl.x (e : ℝ) : Sl rho fun _ => e := by
  have r : TP 1 rho := by unfold rho; /-> ⊢ TP 1 fun x => rmax * (1 - cos x) / 2 -/ tpm [TP.cos]
  exact ⟨r, r.mul (.const _), r.mul (.const _), fun _ => .const' _, fun _ => .const' _⟩
theorem Sl.y (r : ℝ) : Sl (fun _ => r) fun x => x :=
  ⟨.const' _, TP.cos.cmul r, TP.sin.cmul r, fun h => by simpa using TP.cosm h 0, fun h => by simpa using (TP.sinm h 0).neg⟩
theorem Sl.neg {r e : ℝ → ℝ} (S : Sl r e) : Sl r fun x => -e x :=
  ⟨S.r1, by simpa using S.a, by simpa using S.t.neg, fun h => by simpa using S.c h, fun h => by simpa using (S.s h).neg⟩
section
variable {a t r e : ℝ → ℝ} (ha : TP 1 a) (ht : TP 1 t)
include ha
theorem tp_B (p : ℕ) : TP dr fun x => Bf p (a x) := .sum fun i _ => by tpm [ha]
theorem tp_u {p : ℕ} (s : spin p ≤ smax) : TP (2 * nw + smax) fun x => ufun p (a x) := (TP.const' _).plus (.sum fun i _ => by tpm [ha])
include ht
theorem tp_Y : TP dy fun x => Yf (a x) (t x) := .sum fun i _ => .sum fun j _ => by tpm [ha]
theorem tp_g (w p : ℕ) : TP (2 + dg) fun x => gfun w p (a x) (t x) := .mul (by tpm [ha]) (.sum fun i _ => .sum fun j _ => by tpm [ha])
theorem tp_ga (w p : ℕ) : TP (2 + dg) fun x => gda w p (a x) (t x) := .sum fun i _ => .sum fun j _ => by tpm [ha]
theorem tp_edge (h : Facts) (k : ℕ) {w p : ℕ} (hw : w < 2) (hp : p < nd) :
    TP deg fun x => if k = 0 then gint w p (a x) (t x) else if k = 1 then pint w p (a x) (t x) else if w = 0 ∧ p = 0 then Yf (a x) ((-1) ^ k * t x) else 0 := by
  have := F_deg h; have := (F_mate h p hp).1
  --> this✝ : dr ≤ deg ∧ 2 * nw + smax + 1 ≤ deg ∧ kr + km + 2 ≤ deg ∧ dg + smax + 6 ≤ deg ∧ dy + 1 ≤ deg
  --> this : spin p ≤ smax
  have u : TP deg fun x => gint w p (a x) (t x) := .sum fun i _ => .sum fun j _ => by tpm [ha]
  have v : TP deg fun x => pint w p (a x) (t x) := .sum fun k _ => .cmul _ (.sum fun i _ => .sum fun j _ => by tpm [ha])
  tpm [tp_Y ha (ht.cmul _)]
end
theorem Sl.all {r e : ℝ → ℝ} (S : Sl r e) (h : Facts) {p : ℕ} (hp : p < nd) (q : ℕ) :
    TP deg (fun x => ray0 (r x) (e x) p q) ∧ TP deg (fun x => ray1 (r x) (e x) p q) ∧ ∀ k, TP deg fun x => sideM (r x) (e x) k p q := by
  obtain ⟨r1, ha, ht, c, s⟩ := S
  --> r1 : TP 1 r;  ha : TP 1 fun x => r x * cos (e x);  ht : TP 1 fun x => r x * sin (e x)
  --> c : ∀ {n m : ℕ}, m ≤ n → TP n fun x => cos (↑m * e x)
  --> s : ∀ {n m : ℕ}, m ≤ n → TP n fun x => sin (↑m * e x)
  have := F_deg h; have sp := (F_mate h p hp).1
  --> this : dr ≤ deg ∧ 2 * nw + smax + 1 ≤ deg ∧ kr + km + 2 ≤ deg ∧ dg + smax + 6 ≤ deg ∧ dy + 1 ≤ deg
  --> sp : spin p ≤ smax
  have c1 : TP 1 fun x => cos (e x) := by simpa using c (le_refl 1)
  have s1 : TP 1 fun x => sin (e x) := by simpa using s (le_refl 1)
  have kp : ∀ k p q m, TP kr fun x => kpol k p q m (r x) := fun k p q m => .sum fun i _ => by tpm [r1]
  have k0 : ∀ k p q, TP (kr + km) fun x => Kf (r x) (e x) k p q := fun k p q => .sum fun m u => by have := c (Nat.le_of_lt_succ u); have := s (Nat.le_of_lt_succ u); /-> hp : p✝ < nd;  sp : spin p✝ ≤ smax;  k m : ℕ;  u : m < km + 1;  this✝ : TP km fun x => cos (↑m * e x);  this : TP km fun x => sin (↑m * e x)  ⊢ TP (kr + km) fun x => kpol k p q m (r x) * if perp p = perp q then sin (↑m * e x) else cos (↑m * e x) -/ tpm [kp _ _ _ _]
  have k1 : ∀ k p q, TP (kr + km) fun x => Kfd (r x) (e x) k p q := fun k p q => .sum fun m u => by have := c (Nat.le_of_lt_succ u); have := s (Nat.le_of_lt_succ u); /-> hp : p✝ < nd;  sp : spin p✝ ≤ smax;  k m : ℕ;  u : m < km + 1;  this✝ : TP km fun x => cos (↑m * e x);  this : TP km fun x => sin (↑m * e x)  ⊢ TP (kr + km) fun x => kpol k p q m (r x) * (↑m * if perp p = perp q then cos (↑m * e x) else -sin (↑m * e x)) -/ tpm [kp _ _ _ _]
  have k2 : ∀ k p q, TP (kr + km) fun x => Kfr (r x) (e x) k p q := fun k p q => .sum fun m u => .mul (.sum fun i _ => by tpm [r1]) (by have := c (Nat.le_of_lt_succ u); have := s (Nat.le_of_lt_succ u); /-> hp : p✝ < nd;  sp : spin p✝ ≤ smax;  k m : ℕ;  u : m < km + 1;  this✝ : TP km fun x => cos (↑m * e x);  this : TP km fun x => sin (↑m * e x)  ⊢ TP km fun x => if perp p = perp q then sin (↑m * e x) else cos (↑m * e x) -/ tpm [r1])
  have sh : TP (deg - 1) fun x => shareM (r x) p q := .plus (by tpm [r1]) (.sum fun n u => by
    --> n : ℕ;  u : n < nid
    --> ⊢ TP (deg - 1) fun x => idm n 0 (idx n 1) (idx n 2) 1 (r x) p q + idm n 1 (idx n 0) (idx n 2) 1 (r x) p q + idm n 2 (idx n 0) (idx n 1) (-1) (r x) p q
    have k := fun j (v : j < 3) => tp_u r1 (F_mate h _ ((F_ids h n u).2.2 j v).1).1
    --> k : ∀ j < 3, TP (2 * nw + smax) fun x => ufun (idx n j) (r x)
    have := k 0 (by omega); have := k 1 (by omega); have := k 2 (by omega); unfold idm; /-> this✝¹ : TP (2 * nw + smax) fun x => ufun (idx n 0) (r x);  this✝ : TP (2 * nw + smax) fun x => ufun (idx n 1) (r x);  this : TP (2 * nw + smax) fun x => ufun (idx n 2) (r x)  ⊢ (long) -/ tpm [r1])
  have go : ∀ {y z : ℝ → ℝ}, TP smax y → TP smax z → ∀ k p, TP (deg - 1) fun x => gone k p (r x) (e x) (y x) (z x) := fun _ _ k p => by unfold gone; /-> hp : p✝ < nd;  sp : spin p✝ ≤ smax;  sh : TP (deg - 1) fun x => shareM (r x) p✝ q;  x✝¹ : TP smax y✝;  x✝ : TP smax z✝;  k : ℕ  ⊢ (long) -/ tpm [tp_g ha ht _ _, tp_ga ha ht _ _]
  have gl : ∀ k, TP (deg - 1) fun x => glin k (r x) (e x) p := fun k => ((go (c sp) (s sp) _ _).sub ((go (s sp).neg (c sp) _ _).cmul _)).mono (by simp)
  refine ⟨?_, ?_, fun k => ?_⟩ <;> simp only [ray0, ray1, sideM] <;> tpm [k0 _ _ _, k1 _ _ _, k2 _ _ _, gl _, tp_B ha _, tp_Y ha ht]
end Dip
end

/-! # The numerical facts give a valid certificate -/
noncomputable section
namespace Dip
open Real Finset Numerics

theorem rho_onto (r0 : 0 < rmax) {r : ℝ} (h : r ∈ Set.Icc 0 rmax) : ∃ x ∈ Set.Icc 0 π, rho x = r :=
  ⟨arccos (1 - 2 * (r / rmax)), ⟨arccos_nonneg _, arccos_le_pi _⟩, by
    --> ⊢ rho (arccos (1 - 2 * (r / rmax))) = r
    rw [rho, cos_arccos (by linarith [(div_le_one r0).2 h.2]) (by linarith [div_nonneg h.1 r0.le])]; field_simp; /-> ⊢ rmax - (rmax - 2 * r) = 2 * r -/ ring⟩
theorem bil_zero (d : ℕ) (z : ℕ → ℝ) : bil d (fun _ _ => 0) z z = 0 := by simp [bil]
theorem bil_unit (A : ℕ → ℕ → ℝ) : bil 1 A 1 1 = A 0 0 := by simp [bil]

theorem ok (h : Facts) : crt.Ok := by
  have W := wf h; have r0 : 0 < rmax := W.r0; have d2 : 2 < nd := W.d3; have dg' := F_deg h; have pp := pi_pos
  --> W : crt.Wf
  --> dg' : dr ≤ deg ∧ 2 * nw + smax + 1 ≤ deg ∧ kr + km + 2 ≤ deg ∧ dg + smax + 6 ≤ deg ∧ dy + 1 ≤ deg
  --> pp : 0 < π
  have mark : ∀ p < nd, ∀ k < 4, ∀ r ∈ Set.Icc 0 rmax, 0 ≤ if k = 0 then Bf p r else if k = 3 then Bf (nd + 1 + p) r else zmax p / (2 * π) + (-1) ^ k * (ufun p r - spin p * umid p) := fun p hp k hk r hr => by
    --> p : ℕ;  hp : p < nd;  k : ℕ;  hk : k < 4;  r : ℝ;  hr : r ∈ Set.Icc 0 rmax
    --> ⊢ 0 ≤ if k = 0 then Bf p r else if k = 3 then Bf (nd + 1 + p) r else zmax p / (2 * π) + (-1) ^ k * (ufun p r - ↑(spin p) * umid p)
    obtain ⟨x, hx, rfl⟩ := rho_onto r0 hr; obtain ⟨n, a, b, c, d⟩ := F_mark h
    --> x : ℝ;  hx : x ∈ Set.Icc 0 π;  hr : rho x ∈ Set.Icc 0 rmax;  n : deg ≤ marknx;  a : markxs 0 0 = 0
    --> b : markxs 0 markcx = 1;  c : markys 0 = 0;  d : markys markcy = 0
    --> ⊢ 0 ≤ if k = 0 then Bf p (rho x) else if k = 3 then Bf (nd + 1 + p) (rho x) else zmax p / (2 * π) + (-1) ^ k * (ufun p (rho x) - ↑(spin p) * umid p)
    have e : (4 * p + k) / 4 = p ∧ (4 * p + k) % 4 = k := by omega
    have := markcheck h (k := 4 * p + k) (x := x) (y := 0) (by omega) (fun _ _ _ _ => ⟨fun _ => by
      --> x✝³ : x✝⁴ < 1;  x✝¹ : x✝² < 1  ⊢ TP marknx fun x => markF (4 * p + k) x✝⁴ x✝² x x✝
      simp only [markF, e]; tpm [tp_B (Sl.x 0).r1 _, tp_u (Sl.x 0).r1 (F_mate h p hp).1], fun _ => .const' _⟩) (by simpa [a, b] using hx) (by simp [c, d]) 1 (bil_zero ..)
    --> this : 0 ≤ bil 1 (fun p_1 q => markF (4 * p + k) p_1 q x 0) 1 1
    simpa only [bil_unit, markF, e] using this
  refine ⟨W, fun p hp => ⟨umid p, fun r hr => ?_⟩, fun w hw p (hp : p < nd) r hr δ hδ => ?_, F_vmax h, fun p hp a ha => ⟨mark p hp 0 (by omega) a ha, mark p hp 3 (by omega) a ha⟩, fun y y1 => ?_, fun r hr δ hδ y z y1 z1 => ?_, fun δ hδ y z y1 z1 => ?_, fun r hr => ?_, fun a l u a0 lu hl hu => ?_⟩
  --> p : ℕ;  hp : p < crt.d;  r : ℝ;  hr : r ∈ Set.Icc 0 crt.rm
  --> ⊢ |crt.u p r - ↑(crt.s p) * umid p| ≤ crt.Z p / (2 * π)
  · have a := mark p hp 1 (by omega) r hr; have b := mark p hp 2 (by omega) r hr
    --> a : 0 ≤ if 1 = 0 then Bf p r else if 1 = 3 then Bf (nd + 1 + p) r else zmax p / (2 * π) + (-1) ^ 1 * (ufun p r - ↑(spin p) * umid p)
    --> b : 0 ≤ if 2 = 0 then Bf p r else if 2 = 3 then Bf (nd + 1 + p) r else zmax p / (2 * π) + (-1) ^ 2 * (ufun p r - ↑(spin p) * umid p)
    simp at a b; simp only [crt_u, crt_Z, crt_s, abs_le]; /-> a : 0 ≤ zmax p / (2 * π) + (↑(spin p) * umid p - ufun p r);  b : 0 ≤ zmax p / (2 * π) + (ufun p r - ↑(spin p) * umid p)  ⊢ -(zmax p / (2 * π)) ≤ ufun p r - ↑(spin p) * umid p ∧ ufun p r - ↑(spin p) * umid p ≤ zmax p / (2 * π) -/ constructor <;> linarith
  --> w : ℕ;  hw : w < 2;  p : ℕ;  hp : p < nd;  r : ℝ;  hr : r ∈ Set.Icc 0 crt.rm;  δ : ℝ
  --> hδ : δ ∈ Cert.Ang  ⊢ |r ^ 2 * crt.g w p (r * cos δ) (r * sin δ)| ≤ crt.gm p
  · obtain ⟨x, hx, rfl⟩ := rho_onto r0 hr; obtain ⟨n, m, a, b, c, d⟩ := F_speed h
    --> x : ℝ;  hx : x ∈ Set.Icc 0 π;  hr : rho x ∈ Set.Icc 0 crt.rm;  n : dg + 4 ≤ speednx
    --> m : dg + 4 ≤ speedny;  a : speedxs 0 0 = 0;  b : speedxs 0 speedcx = 1;  c : speedys 0 = -(1 / 2)
    --> d : speedys speedcy = 1 / 2  ⊢ |rho x ^ 2 * crt.g w p (rho x * cos δ) (rho x * sin δ)| ≤ crt.gm p
    have T : ∀ {r e}, Sl r e → ∀ (a b : ℝ) w p, TP (dg + 4) fun x => a + b * (r x ^ 2 * gfun w p (r x * cos (e x)) (r x * sin (e x))) := fun S a b w p => by tpm [S.r1, tp_g S.a S.t _ _]
    have k := fun k (hk : k < 2) => speedcheck h (k := 4 * p + 2 * w + k) (x := x) (y := δ) (by omega) (fun _ _ _ _ => ⟨fun y => (T (Sl.x y) ..).mono n, fun x => (T (Sl.y (rho x)) ..).mono m⟩)
      (by simpa [a, b] using hx) (by rw [c, d]; constructor <;> linarith [hδ.1, hδ.2]) 1 (bil_zero ..)
    --> k : ∀ k < 2, 0 ≤ bil 1 (fun p_1 q => speedF (4 * p + 2 * w + k) p_1 q x δ) 1 1
    have e : ∀ k < 2, (4 * p + 2 * w + k) / 4 = p ∧ (4 * p + 2 * w + k) % 2 = k ∧ (4 * p + 2 * w + k) / 2 % 2 = w := by omega
    have u := k 0 two_pos; have v := k 1 one_lt_two
    --> u : 0 ≤ bil 1 (fun p_1 q => speedF (4 * p + 2 * w + 0) p_1 q x δ) 1 1
    --> v : 0 ≤ bil 1 (fun p_1 q => speedF (4 * p + 2 * w + 1) p_1 q x δ) 1 1
    simp only [bil_unit, speedF, e 0 two_pos, e 1 one_lt_two] at u v; simp only [crt_g, crt_gm, abs_le]; /-> u : 0 ≤ gmax p + (-1) ^ 0 * (rho x ^ 2 * gfun w p (rho x * cos δ) (rho x * sin δ));  v : 0 ≤ gmax p + (-1) ^ 1 * (rho x ^ 2 * gfun w p (rho x * cos δ) (rho x * sin δ))  ⊢ -gmax p ≤ rho x ^ 2 * gfun w p (rho x * cos δ) (rho x * sin δ) ∧ rho x ^ 2 * gfun w p (rho x * cos δ) (rho x * sin δ) ≤ gmax p -/ constructor <;> linarith
  --> y : ℕ → ℝ;  y1 : y 2 = 1  ⊢ 0 ≤ crt.share crt.rm y
  · rw [← share_eq h _ y1]; /-> ⊢ 0 ≤ bil nd (shareM crt.rm) y y -/ exact (F_arc h y).trans_eq (sum_congr rfl fun p _ => sum_congr rfl fun q _ => by simp only [crt_rm]; /-> p : ℕ;  x✝¹ : p ∈ range nd;  q : ℕ;  x✝ : q ∈ range nd  ⊢ y p * shareM rmax p q * y q = shareM rmax p q * (y p * y q) -/ ring)
  --> r : ℝ;  hr : r ∈ Set.Icc 0 crt.rm;  δ : ℝ;  hδ : δ ∈ Cert.Ang;  y z : ℕ → ℝ;  y1 : y 2 = 1
  --> z1 : z 2 = 1  ⊢ 0 ≤ crt.dens r δ y z + crt.dens r (-δ) z y
  · obtain ⟨x, hx, rfl⟩ := rho_onto r0 hr; obtain ⟨n, m, a, b, c, d⟩ := F_ray h
    --> x : ℝ;  hx : x ∈ Set.Icc 0 π;  hr : rho x ∈ Set.Icc 0 crt.rm;  n : deg ≤ raynx;  m : deg ≤ rayny
    --> a : rayxs 0 0 = 0;  b : rayxs 0 raycx = 1;  c : rayys 0 = 0;  d : rayys raycy = 1 / 2
    --> ⊢ 0 ≤ crt.dens (rho x) δ y z + crt.dens (rho x) (-δ) z y
    have T : ∀ {r e}, Sl r e → ∀ p < nd + nd, ∀ q, TP deg fun x => rayM (r x) (e x) p q := fun S p hp q => by
      --> r✝ e✝ : ℝ → ℝ;  S : Sl r✝ e✝;  p : ℕ;  hp : p < nd + nd;  q : ℕ
      --> ⊢ TP deg fun x => rayM (r✝ x) (e✝ x) p q
      unfold rayM; split_ifs with u
      --> u : p < nd;  h✝ : q < nd  ⊢ TP deg fun x => ray0 (r✝ x) (e✝ x) p q
      exacts [(S.all h u _).1, (S.all h u _).2.1, (S.neg.all h (by omega) _).2.1, (S.neg.all h (by omega) _).1]
    have k : ∀ δ, 0 ≤ δ → δ ≤ π / 2 → ∀ y z, y 2 = 1 → z 2 = 1 → 0 ≤ crt.dens (rho x) δ y z + crt.dens (rho x) (-δ) z y := fun δ u v y z y1 z1 => by
      --> hδ : δ✝ ∈ Cert.Ang;  y1✝ : y✝ 2 = 1;  z1✝ : z✝ 2 = 1;  u : 0 ≤ δ;  v : δ ≤ π / 2
      have := raycheck h (x := x) (y := δ) one_pos (fun p hp q hq => ⟨fun y => by unfold rayF; tpm [T (Sl.x y) p hp _, T (Sl.x y) q hq _], fun x => by unfold rayF; /-> hx : x✝ ∈ Set.Icc 0 π;  hr : rho x✝ ∈ Set.Icc 0 crt.rm;  p : ℕ;  hp : p < nd + nd;  q : ℕ;  hq : q < nd + nd  ⊢ TP rayny fun y => if p < q then rayM (rho x) y p q + rayM (rho x) y q p else if p = q then rayM (rho x) y p q else 0 -/ tpm [T (Sl.y (rho x)) p hp _, T (Sl.y (rho x)) q hq _]⟩)
        (by simpa [a, b] using hx) (by rw [c, d]; constructor <;> linarith) _ (bil_pen d2 y1 z1)
      --> this : 0 ≤ bil (nd + nd) (fun p q => rayF 0 p q x δ) (join y z) (join y z)
      rw [← dens_eq h _ _ y1, ← dens_eq h _ _ z1, ← bil_join]; /-> ⊢ 0 ≤ bil (nd + nd) (fun p q => if p < nd then if q < nd then ray0 (rho x) δ p q else ray1 (rho x) δ p (q - nd) else if q < nd then ray1 (rho x) (-δ) (p - nd) q else ray0 (rho x) (-δ) (p - nd) (q - nd)) (join y z) (join y z) -/ exact this.trans_eq (bil_upper _)
    rcases le_total 0 δ with u | u
    --> u : 0 ≤ δ
    · exact k δ u hδ.2 y z y1 z1
    --> u : δ ≤ 0
    · simpa [add_comm] using k (-δ) (by linarith) (by linarith [hδ.1]) z y z1 y1
  --> δ : ℝ;  hδ : δ ∈ Set.Icc 0 (π / 2);  y z : ℕ → ℝ;  y1 : y 2 = 1;  z1 : z 2 = 1
  --> ⊢ 0 ≤ crt.side crt.rm δ y z 0
  · obtain ⟨n, a, b, c, d⟩ := F_top h
    --> n : deg ≤ topnx;  a : topxs 0 0 = 0;  b : topxs 0 topcx = 1 / 2;  c : topys 0 = 0
    --> d : topys topcy = 0
    have T : ∀ p < nd + nd, ∀ q, TP deg fun x => topM x p q := fun p hp q => by
      --> p : ℕ;  hp : p < nd + nd;  q : ℕ  ⊢ TP deg fun x => topM x p q
      have k := fun p (u : p < nd) q => ((Sl.y rmax).all h u q).2.2
      --> k : ∀ p < nd, ∀ (q k : ℕ), TP deg fun x => sideM rmax x k p q
      have v : p - nd < nd := by omega
      by_cases u : p < nd <;> simp only [topM, u, if_true, if_false]
      --> u : p < nd
      --> ⊢ TP deg fun x => if q < nd then sideM rmax x 0 p q else sideM rmax x 1 p (q - nd) * eps (q - nd)
      · tpm [k p u _ _]
      --> u : ¬p < nd
      --> ⊢ TP deg fun x => if q < nd then eps (p - nd) * sideM rmax x 1 (p - nd) q else eps (p - nd) * (sideM rmax x 0 (p - nd) (q - nd) * eps (q - nd))
      · tpm [k _ v _ _]
    have := (topcheck h (x := δ) (y := 0) one_pos (fun p hp q hq => ⟨fun y => by unfold topF; tpm [T p hp _, T q hq _], fun x => .const' _⟩)
      (by rw [a, b]; constructor <;> linarith [hδ.1, hδ.2]) (by simp [c, d]) _ (bil_pen d2 y1 z1)).trans_eq ((bil_upper _).trans
      (bil_join (sideM rmax δ 0) (fun p q => sideM rmax δ 1 p q * eps q) (fun p q => eps p * sideM rmax δ 1 p q) fun p q => eps p * (sideM rmax δ 0 p q * eps q)))
    --> this : 0 ≤ bil nd (sideM rmax δ 0) y y + bil nd (fun p q => sideM rmax δ 1 p q * eps q) y z + (bil nd (fun p q => eps p * (sideM rmax δ 0 p q * eps q)) z z + bil nd (fun p q => eps p * sideM rmax δ 1 p q) z y)
    simp only [bil_ml, bil_mr] at this
    --> this : 0 ≤ bil nd (sideM rmax δ 0) y y + bil nd (sideM rmax δ 1) y (mr z) + (bil nd (sideM rmax δ 0) (mr z) (mr z) + bil nd (sideM rmax δ 1) (mr z) y)
    rw [← side_eq h _ _ y1 z1, crt_rm, show bil nd (sideM rmax δ 2) 0 0 = 0 by simp [bil]]; /-> ⊢ 0 ≤ bil nd (sideM rmax δ 0) y y + bil nd (sideM rmax δ 0) (mr z) (mr z) + (bil nd (sideM rmax δ 1) y (mr z) + bil nd (sideM rmax δ 1) (mr z) y) + 0 -/ linarith
  --> r : ℝ;  hr : r ∈ Set.Icc 0 crt.rm
  --> ⊢ ∀ a ∈ Cert.Ang, ∀ b ∈ Cert.Ang, ∀ c ∈ Cert.Ang, a + b + c = π / 2 → ∀ (y z v : ℕ → ℝ), y 2 = 1 → z 2 = 1 → v 2 = 1 → 0 ≤ crt.tri r a b c y z v + crt.tri r b c a z v y + crt.tri r c a b v y z
  · obtain ⟨x, hx, rfl⟩ := rho_onto r0 hr; obtain ⟨n, m, -⟩ := F_tri h
    --> x : ℝ;  hx : x ∈ Set.Icc 0 π;  hr : rho x ∈ Set.Icc 0 crt.rm;  n : deg ≤ trinx;  m : deg ≤ triny
    --> ⊢ ∀ a ∈ Cert.Ang, ∀ b ∈ Cert.Ang, ∀ c ∈ Cert.Ang, a + b + c = π / 2 → ∀ (y z v : ℕ → ℝ), y 2 = 1 → z 2 = 1 → v 2 = 1 → 0 ≤ crt.tri (rho x) a b c y z v + crt.tri (rho x) b c a z v y + crt.tri (rho x) c a b v y z
    let P : ℝ → ℝ → ℝ → Prop := fun a b c => ∀ y z v : ℕ → ℝ, y 2 = 1 → z 2 = 1 → v 2 = 1 →
      0 ≤ TT (sideM (rho x) a) b c y z v + TT (sideM (rho x) b) c a z v y + TT (sideM (rho x) c) a b v y z
    have base : ∀ a b c, a ≤ π / 2 → b ≤ a → c ≤ b → a + b + c = π / 2 → P a b c := fun a b c u1 u2 u3 s y z v y1 z1 v1 => by
      --> a b c : ℝ;  u1 : a ≤ π / 2;  u2 : b ≤ a;  u3 : c ≤ b;  s : a + b + c = π / 2;  y z v : ℕ → ℝ
      --> y1 : y 2 = 1;  z1 : z 2 = 1;  v1 : v 2 = 1
      --> ⊢ 0 ≤ TT (sideM (rho x) a) b c y z v + TT (sideM (rho x) b) c a z v y + TT (sideM (rho x) c) a b v y z
      obtain rfl : c = π / 2 - a - b := by linarith
      --> ⊢ 0 ≤ TT (sideM (rho x) a) b (π / 2 - a - b) y z v + TT (sideM (rho x) b) (π / 2 - a - b) a z v y + TT (sideM (rho x) (π / 2 - a - b)) a b v y z
      have := tri_check h (fun k p hp q _ => ⟨fun y => (((Sl.x y).all h hp q).2.2 k).mono n, fun x => (((Sl.y (rho x)).all h hp q).2.2 k).mono m⟩) hx u1 u2 u3
        (fun u => if u = 0 then y else if u = 1 then z else v) fun u => by split_ifs <;> assumption
      --> this : 0 ≤ ∑ e ∈ range 3, TT (fun x1 x2 x3 => triF x1 x2 x3 x (ang3 a b e)) (ang3 a b ((e + 1) % 3)) (ang3 a b ((e + 2) % 3)) (if e = 0 then y else if e = 1 then z else v) (if (e + 1) % 3 = 0 then y else if (e + 1) % 3 = 1 then z else v) (if (e + 2) % 3 = 0 then y else if (e + 2) % 3 = 1 then z else v)
      simpa [sum_range_succ, ang3, triF] using this
    have cyc : ∀ {a b c}, P a b c → P b c a := fun k y z v y1 z1 v1 => by linarith [k v y z v1 y1 z1]
    have flip : ∀ {a b c}, P a b c → P a c b := fun k y z v y1 z1 v1 => by
      --> k : P a✝ b✝ c✝;  y z v : ℕ → ℝ;  y1 : y 2 = 1;  z1 : z 2 = 1;  v1 : v 2 = 1
      --> ⊢ 0 ≤ TT (sideM (rho x) a✝) c✝ b✝ y z v + TT (sideM (rho x) c✝) b✝ a✝ z v y + TT (sideM (rho x) b✝) a✝ c✝ v y z
      have o : ∀ {z : ℕ → ℝ}, z 2 = 1 → mr z 2 = 1 := fun z1 => by simp [mr, eps, F_vel h, z1]
      have f : ∀ e a b y z v, TT (sideM (rho x) e) a b (mr y) (mr z) (mr v) = TT (sideM (rho x) e) b a z y v := fun e a b y z v => by
        --> y1 : y✝ 2 = 1;  z1 : z✝ 2 = 1;  v1 : v✝ 2 = 1;  e a b : ℝ
        --> ⊢ TT (sideM (rho x) e) a b (mr y) (mr z) (mr v) = TT (sideM (rho x) e) b a z y v
        have : ∀ v, bil nd (sideM (rho x) e 2) v v = dot2 nd (Bf · (rho x * cos e)) v := fun v => bil_diag _
        simp only [TT, this, mr_mr, dot2_mr]; ring
      have := k _ _ _ (o z1) (o y1) (o v1); simp only [f] at this; /-> this : 0 ≤ TT (sideM (rho x) a✝) c✝ b✝ y z v + TT (sideM (rho x) b✝) a✝ c✝ v y z + TT (sideM (rho x) c✝) b✝ a✝ z v y -/ linarith
    intro a ⟨_, ha⟩ b ⟨_, hb⟩ c ⟨_, hc⟩ s y z v y1 z1 v1
    --> a : ℝ;  left✝² : -(π / 2) ≤ a;  ha : a ≤ π / 2;  b : ℝ;  left✝¹ : -(π / 2) ≤ b;  hb : b ≤ π / 2
    --> c : ℝ;  left✝ : -(π / 2) ≤ c;  hc : c ≤ π / 2;  s : a + b + c = π / 2;  y z v : ℕ → ℝ;  y1 : y 2 = 1
    --> z1 : z 2 = 1;  v1 : v 2 = 1
    rw [← tri_eq h _ _ _ _ y1 z1, ← tri_eq h _ _ _ _ z1 v1, ← tri_eq h _ _ _ _ v1 y1]
    --> ⊢ 0 ≤ TT (sideM (rho x) a) b c y z v + TT (sideM (rho x) b) c a z v y + TT (sideM (rho x) c) a b v y z
    have top : ∀ a b c, a ≤ π / 2 → b ≤ a ∧ c ≤ a → a + b + c = π / 2 → P a b c := fun a b c u1 u2 s =>
      (le_total c b).elim (base a b c u1 u2.1 · s) fun k => flip (base a c b u1 u2.2 k (by linarith))
    refine (?_ : P a b c) y z v y1 z1 v1
    --> ⊢ P a b c
    obtain k | k | k : b ≤ a ∧ c ≤ a ∨ c ≤ b ∧ a ≤ b ∨ a ≤ c ∧ b ≤ c := by clear * -; grind
    exacts [top a b c ha k s, cyc (cyc (top b c a hb k (by linarith))), cyc (top c a b hc k (by linarith))]
  --> a l u : ℝ;  a0 : 0 < a;  lu : l ≤ u;  hl : a ^ 2 + l ^ 2 ≤ crt.rm ^ 2
  --> hu : a ^ 2 + u ^ 2 ≤ crt.rm ^ 2
  --> ⊢ crt.Y a u + crt.Y a (-l) ≤ ∑ w ∈ range 2, ∑ p ∈ range crt.d, ((∫ (t : ℝ) in l..u, crt.g w p a t) * ∫ (t : ℝ) in l..u, crt.psi w p a t) / 2
  · obtain ⟨n, m, -⟩ := F_edge h
    --> n : deg ≤ edgenx;  m : deg ≤ edgeny
    simp only [crt_rm] at hl hu
    --> hl : a ^ 2 + l ^ 2 ≤ rmax ^ 2;  hu : a ^ 2 + u ^ 2 ≤ rmax ^ 2
    obtain ⟨x, hx, rfl⟩ : ∃ x ∈ Set.Icc 0 (π / 2), rmax * cos x = a := ⟨arccos (a / rmax), ⟨arccos_nonneg _, arccos_le_pi_div_two.2 (by positivity)⟩, by
      --> ⊢ rmax * cos (arccos (a / rmax)) = a
      rw [cos_arccos (by linarith [div_pos a0 r0]) ((div_le_one r0).2 (le_of_sq_le_sq (by nlinarith) r0.le))]; /-> ⊢ rmax * (a / rmax) = a -/ field_simp⟩
    --> ⊢ crt.Y (rmax * cos x) u + crt.Y (rmax * cos x) (-l) ≤ ∑ w ∈ range 2, ∑ p ∈ range crt.d, ((∫ (t : ℝ) in l..u, crt.g w p (rmax * cos x) t) * ∫ (t : ℝ) in l..u, crt.psi w p (rmax * cos x) t) / 2
    have s0 : 0 ≤ rmax * sin x := mul_nonneg r0.le (sin_nonneg_of_nonneg_of_le_pi hx.1 (by linarith [hx.2]))
    have b : ∀ {t}, (rmax * cos x) ^ 2 + t ^ 2 ≤ rmax ^ 2 → -(rmax * sin x) ≤ t ∧ t ≤ rmax * sin x := fun k => abs_le_of_sq_le_sq' (by rw [mul_pow, sin_sq]; linarith) s0
    obtain ⟨y, hy, rfl⟩ := intermediate_value_Icc pp.le (f := fun y => -rmax * sin x * cos y) (by fun_prop) (show u ∈ _ by simpa using b hu)
    --> y : ℝ;  hy : y ∈ Set.Icc 0 π;  lu : l ≤ (fun y => -rmax * sin x * cos y) y
    --> hu : (rmax * cos x) ^ 2 + (fun y => -rmax * sin x * cos y) y ^ 2 ≤ rmax ^ 2
    --> ⊢ crt.Y (rmax * cos x) ((fun y => -rmax * sin x * cos y) y) + crt.Y (rmax * cos x) (-l) ≤ ∑ w ∈ range 2, ∑ p ∈ range crt.d, ((∫ (t : ℝ) in l..(fun y => -rmax * sin x * cos y) y, crt.g w p (rmax * cos x) t) * ∫ (t : ℝ) in l..(fun y => -rmax * sin x * cos y) y, crt.psi w p (rmax * cos x) t) / 2
    obtain ⟨z, hz, rfl⟩ := intermediate_value_Icc hy.1 (f := fun y => -rmax * sin x * cos y) (by fun_prop) (show l ∈ _ from ⟨by simpa using (b hl).1, lu⟩)
    --> z : ℝ;  hz : z ∈ Set.Icc 0 y
    --> hl : (rmax * cos x) ^ 2 + (fun y => -rmax * sin x * cos y) z ^ 2 ≤ rmax ^ 2
    --> lu : (fun y => -rmax * sin x * cos y) z ≤ (fun y => -rmax * sin x * cos y) y
    --> ⊢ … + crt.Y (rmax * cos x) (-(fun y => -rmax * sin x * cos y) z) ≤ ∑ w ∈ range 2, ∑ p ∈ range crt.d, ((∫ (t : ℝ) in (fun y => -rmax * sin x * cos y) z..(fun y => -rmax * sin x * cos y) y, crt.g w p (rmax * cos x) t) * ∫ (t : ℝ) in (fun y => -rmax * sin x * cos y) z..(fun y => -rmax * sin x * cos y) y, crt.psi w p (rmax * cos x) t) / 2
    have := edge_check h (fun k w hw p hp => ⟨fun y => (tp_edge (a := fun x => rmax * cos x) (t := fun x => -rmax * sin x * cos y) (by tpm [TP.cos]) (by tpm [TP.cos]) h k hw hp).mono n,
      fun x => (tp_edge (.const' (rmax * cos x)) (TP.cos.cmul (-rmax * sin x)) h k hw hp).mono m⟩) hx hz.1 hz.2 hy.2
    --> this : 0 ≤ ∑ w ∈ range 2, ∑ p ∈ range nd, ((edgeF 0 w p x y - edgeF 0 w p x z) * (edgeF 1 w p x y - edgeF 1 w p x z) / 2 - (edgeF 2 w p x y + edgeF 3 w p x z))
    simp only [sum_sub_distrib, sub_nonneg, edgeF, Nat.reduceEqDiff, if_true, if_false] at this
    refine le_trans (le_of_eq ?_) (this.trans_eq (sum_congr rfl fun w hw => sum_congr rfl fun p _ => ?_))
    --> ⊢ … = ∑ x_1 ∈ range 2, ∑ x_2 ∈ range nd, ((if x_1 = 0 ∧ x_2 = 0 then Yf (rmax * cos x) ((-1) ^ 2 * (-rmax * sin x * cos y)) else 0) + if x_1 = 0 ∧ x_2 = 0 then Yf (rmax * cos x) ((-1) ^ 3 * (-rmax * sin x * cos z)) else 0)
    · norm_num [sum_range_succ, sum_add_distrib, show 0 < nd by omega]
    --> w : ℕ;  hw : w ∈ range 2;  p : ℕ;  x✝ : p ∈ range crt.d
    --> ⊢ (gint w p (rmax * cos x) (-rmax * sin x * cos y) - gint w p (rmax * cos x) (-rmax * sin x * cos z)) * (pint w p (rmax * cos x) (-rmax * sin x * cos y) - pint w p (rmax * cos x) (-rmax * sin x * cos z)) / 2 = …
    have cw := W.cw p
    --> cw : Continuous (crt.w p)
    rw [intervalIntegral.integral_eq_sub_of_hasDerivAt (fun t _ => pint_d (mem_range.1 hw) p _ t) (Continuous.intervalIntegrable (by unfold Cert.psi; simp only [Complex.mk_eq_add_mul_I]; split_ifs <;> fun_prop) _ _),
      intervalIntegral.integral_eq_sub_of_hasDerivAt (fun t _ => (gint_d w p _ _ _ _ t (hasDerivAt_const t (rmax * cos x)) (hasDerivAt_id' t)).congr_deriv (by simp)) ((W.cg ..).intervalIntegrable _ _)]

def wgt (f : ℕ) (t : ℝ) : ℝ := ∑ m ∈ range (nk + 1), wk f m * (t ^ m * exp (-(decay * t)))
theorem leg_eq (u : ℝ) (n m : ℕ) : leg n m u (Zl u m) (Zl u (m + 1)) = Zl u (n + m) := by
  induction n generalizing m with
  --> ⊢ leg 0 m u (Zl u m) (Zl u (m + 1)) = Zl u (0 + m)
  | zero => rw [leg]; /-> ⊢ (if 0 = 0 then Zl u m else leg (0 - 1) (m + 1) u (Zl u (m + 1)) (u ^ 2 * (↑(2 * m + 5) * Zl u (m + 1) - ↑(m + 2) * Zl u m) / ↑(m + 3))) = Zl u (0 + m) -/ simp
  --> ih : ∀ (m : ℕ), leg n m u (Zl u m) (Zl u (m + 1)) = Zl u (n + m)
  --> ⊢ leg (n + 1) m u (Zl u m) (Zl u (m + 1)) = Zl u (n + 1 + m)
  | succ n ih => rw [leg, if_neg (by omega), show n + 1 + m = n + (m + 1) by ring, ← ih, Zl]; push_cast; /-> ⊢ leg n (m + 1) u (Zl u (m + 1)) (u ^ 2 * ((2 * ↑m + 5) * Zl u (m + 1) - (↑m + 2) * Zl u m) / (↑m + 3)) = leg n (m + 1) u (Zl u (m + 1)) (u ^ 2 * ((2 * ↑m + 5) * Zl u (m + 1) - (↑m + 2) * Zl u m) / (↑m + 3)) -/ rfl
theorem zsum_eq (f n j : ℕ) (u : ℝ) : zsum f n j u = ∑ m ∈ range (nk + 1), wk f m * fmom (m + n) * Zl u (m + j) := sum_congr rfl fun m _ => congrArg _ (leg_eq u _ 0)
theorem tp_Zl : ∀ n, TP (2 * n) fun x => Zl (cos x) n
  | 0 => .const _
  | 1 => by simp only [Zl]; /-> ⊢ TP (2 * 1) fun x => (3 * cos x ^ 2 - 1) / 2 -/ tpm [TP.cos]
  | n + 2 => by have := tp_Zl n; have := tp_Zl (n + 1); simp only [Zl]; /-> this✝ : TP (2 * n) fun x => Zl (cos x) n;  this : TP (2 * (n + 1)) fun x => Zl (cos x) (n + 1)  ⊢ TP (2 * (n + 2)) fun x => cos x ^ 2 * ((2 * ↑n + 5) * Zl (cos x) (n + 1) - (↑n + 2) * Zl (cos x) n) / (↑n + 3) -/ tpm [TP.cos]
section
variable (b0 : 0 < decay) (f : ℕ)
include b0
theorem wgt_int (n : ℕ) {F : ℂ → ℝ} (I : ∀ {β : ℝ → ℝ}, Wt β → Integrable fun k => β ‖k‖ * F k) : Integrable (fun k => wgt f ‖k‖ * ‖k‖ ^ n * F k) ∧
    ∫ k, wgt f ‖k‖ * ‖k‖ ^ n * F k = ∑ m ∈ range (nk + 1), wk f m * ∫ k, ‖k‖ ^ (m + n) * exp (-(decay * ‖k‖)) * F k := by
  have e : ∀ k, wgt f ‖k‖ * ‖k‖ ^ n * F k = ∑ m ∈ range (nk + 1), wk f m * (‖k‖ ^ (m + n) * exp (-(decay * ‖k‖)) * F k) := fun k => by
    --> k : ℂ
    --> ⊢ wgt f ‖k‖ * ‖k‖ ^ n * F k = ∑ m ∈ range (nk + 1), wk f m * (‖k‖ ^ (m + n) * rexp (-(decay * ‖k‖)) * F k)
    simp only [wgt, sum_mul]; /-> ⊢ ∑ i ∈ range (nk + 1), wk f i * (‖k‖ ^ i * rexp (-(decay * ‖k‖))) * ‖k‖ ^ n * F k = … -/ exact sum_congr rfl fun m _ => by ring
  have i := fun m (_ : m ∈ range (nk + 1)) => (I (β := fun t => t ^ (m + n) * exp (-(decay * t))) fun j => (int_wt b0 (m + n + j)).congr (.of_forall fun k => by ring)).const_mul (wk f m)
  --> i : ∀ m ∈ range (nk + 1), Integrable (fun x => wk f m * (‖x‖ ^ (m + n) * rexp (-(decay * ‖x‖)) * F x)) volume
  simp only [e, ← integral_const_mul]; /-> ⊢ Integrable (fun k => ∑ m ∈ range (nk + 1), wk f m * (… * F k)) volume ∧ ∫ (k : ℂ), ∑ m ∈ range (nk + 1), wk f m * (‖k‖ ^ (m + n) * rexp (-(decay * ‖k‖)) * F k) = ∑ x ∈ range (nk + 1), ∫ (a : ℂ), wk f x * (‖a‖ ^ (x + n) * rexp (-(decay * ‖a‖)) * F a) -/ exact ⟨integrable_finset_sum _ i, integral_finset_sum _ i⟩
theorem wgt_wt : Wt (wgt f) := fun n => by simpa using (wgt_int b0 f n (F := fun _ => 1) fun w => w.zero.mul_const 1).1
theorem wgt_mom (n : ℕ) : mom (wgt f) n = moment f n := by
  have := (wgt_int b0 f n (F := fun _ => 1) fun w => w.zero.mul_const 1).2
  --> this : ∫ (k : ℂ), wgt f ‖k‖ * ‖k‖ ^ n * 1 = ∑ m ∈ range (nk + 1), wk f m * ∫ (k : ℂ), ‖k‖ ^ (m + n) * rexp (-(decay * ‖k‖)) * 1
  simp only [mul_one, ft_mom b0] at this; /-> this : ∫ (k : ℂ), wgt f ‖k‖ * ‖k‖ ^ n = ∑ x ∈ range (nk + 1), wk f x * (2 * π * ↑(x + n + 1).factorial / decay ^ (x + n + 2)) -/ exact this
theorem wgt_ft {y : ℂ} {u : ℝ} (u0 : 0 < u) (hu : u ^ 2 * (decay ^ 2 + ‖y‖ ^ 2) = decay ^ 2) : ft (wgt f) y = u ^ 3 * zsum f 0 0 u ∧ I0 (wgt f) y = moment f 2 - u ^ 3 * zsum f 2 2 u ∧
    J2 (wgt f) y = ‖y‖ ^ 2 / 2 * moment f 2 + decay ^ 2 * u ^ 3 * (zsum f 2 2 u - 2 * zsum f 2 1 u + zsum f 2 0 u) := by
  have w := wgt_wt b0 f
  --> w : Wt (wgt f)
  have a : ∀ n, ∫ k, wgt f ‖k‖ * ‖k‖ ^ n * cos (dot k y) = u ^ 3 * zsum f n n u := fun n => by
    --> n : ℕ  ⊢ ∫ (k : ℂ), wgt f ‖k‖ * ‖k‖ ^ n * cos (dot k y) = u ^ 3 * zsum f n n u
    rw [(wgt_int b0 f n fun w => int_cos w.zero y).2, zsum_eq, mul_sum]; /-> ⊢ ∑ m ∈ range (nk + 1), wk f m * ∫ (k : ℂ), ‖k‖ ^ (m + n) * rexp (-(decay * ‖k‖)) * cos (dot k y) = ∑ i ∈ range (nk + 1), u ^ 3 * (wk f i * fmom (i + n) * Zl u (i + n)) -/ exact sum_congr rfl fun m _ => by rw [ft0 b0 y u0 hu, fmom]; /-> m : ℕ;  x✝ : m ∈ range (nk + 1)  ⊢ wk f m * (2 * π * ↑(m + n + 1).factorial / decay ^ (m + n + 2) * (u ^ 3 * Zl u (m + n))) = u ^ 3 * (wk f m * (2 * π * ↑(m + n + 1).factorial / decay ^ (m + n + 2)) * Zl u (m + n)) -/ ring
  refine ⟨by simpa [ft] using a 0, ?_, ?_⟩ <;> simp only [I0, J2, mul_one_sub]
  --> ⊢ ∫ (k : ℂ), wgt f ‖k‖ * ‖k‖ ^ 2 - wgt f ‖k‖ * ‖k‖ ^ 2 * cos (dot k y) = moment f 2 - u ^ 3 * zsum f 2 2 u
  · rw [integral_sub (w 2) (int_cos (w 2) y), a, ← mom, wgt_mom b0]
  --> ⊢ ∫ (k : ℂ), wgt f ‖k‖ * dot k y ^ 2 - wgt f ‖k‖ * dot k y ^ 2 * cos (dot k y) = …
  have := (wgt_int b0 f 0 (F := fun k => dot k y ^ 2 * cos (dot k y)) fun w => by simpa only [mul_assoc] using int_cos (w.dot2 y) y).2
  --> this : ∫ (k : ℂ), wgt f ‖k‖ * ‖k‖ ^ 0 * (dot k y ^ 2 * cos (dot k y)) = ∑ m ∈ range (nk + 1), wk f m * ∫ (k : ℂ), ‖k‖ ^ (m + 0) * rexp (-(decay * ‖k‖)) * (dot k y ^ 2 * cos (dot k y))
  simp only [pow_zero, mul_one, ft2 b0 y u0 hu] at this
  --> this : ∫ (k : ℂ), wgt f ‖k‖ * (dot k y ^ 2 * cos (dot k y)) = ∑ x ∈ range (nk + 1), wk f x * (2 * π * ↑(x + 0 + 2 + 1).factorial / decay ^ (x + 0 + 2 + 2) * (-decay ^ 2 * u ^ 3 * (Zl u (x + 0 + 2) - 2 * Zl u (x + 0 + 1) + Zl u (x + 0))))
  rw [integral_sub (w.dot2 y) (int_cos (w.dot2 y) y), w.iso, ← mom, wgt_mom b0, sub_eq_add_neg]; congr 1
  --> ⊢ -∫ (a : ℂ), wgt f ‖a‖ * dot a y ^ 2 * cos (dot a y) = …
  simp only [mul_assoc (wgt _ _), this, zsum_eq, mul_sum, ← sum_sub_distrib, ← sum_add_distrib, ← sum_neg_distrib]
  --> ⊢ ∑ x ∈ range (nk + 1), -(wk f x * (2 * π * ↑(x + 0 + 2 + 1).factorial / decay ^ (x + 0 + 2 + 2) * (-decay ^ 2 * u ^ 3 * (Zl u (x + 0 + 2) - 2 * Zl u (x + 0 + 1) + Zl u (x + 0))))) = ∑ i ∈ range (nk + 1), decay ^ 2 * u ^ 3 * (wk f i * fmom (i + 2) * Zl u (i + 2) - 2 * (wk f i * fmom (i + 2) * Zl u (i + 1)) + wk f i * fmom (i + 2) * Zl u (i + 0))
  exact sum_congr rfl fun m _ => by simp only [fmom, add_zero]; ring
end

theorem cone_ok (h : Facts) {j : ℕ} (hj : j < jend + 1) {t : ℝ} (t0 : 0 ≤ t) : Cone (wgt (5 * j) t) (wgt (5 * j + 2) t - 2 * wgt (5 * j + 3) t) (wgt (5 * j + 4) t) := by
  obtain ⟨-, -, -, -, -, -, -, k0, o0, -⟩ := F_signs h; obtain ⟨n, a, b, c, d⟩ := F_cone h
  --> k0 : 0 < kmid;  o0 : 0 < omeg;  n : nk ≤ conenx;  a : conexs 0 0 = 0;  b : conexs 0 conecx = 1
  --> c : coneys 0 = 0;  d : coneys conecy = 0
  have cs : cos (arccos ((kmid - t) / (kmid + t))) = (kmid - t) / (kmid + t) := cos_arccos (by rw [le_div_iff₀ (by positivity)]; linarith) (by rw [div_le_one (by positivity)]; /-> ⊢ kmid - t ≤ kmid + t -/ linarith)
  obtain ⟨C, C0, e⟩ : ∃ C > 0, ∀ f, kval f (arccos ((kmid - t) / (kmid + t))) = C * wgt f t := ⟨(kmid / (kmid + t)) ^ nk / exp (-(decay * t)), by positivity, fun f => by
    --> f : ℕ
    --> ⊢ kval f (arccos ((kmid - t) / (kmid + t))) = (kmid / (kmid + t)) ^ nk / rexp (-(decay * t)) * wgt f t
    rw [kval, wgt, mul_sum, cs, show (1 + (kmid - t) / (kmid + t)) / 2 = kmid / (kmid + t) by field_simp; ring, show kmid * ((1 - (kmid - t) / (kmid + t)) / 2) = t * (kmid / (kmid + t)) by field_simp; /-> ⊢ kmid + t - (kmid - t) = t * 2 -/ ring]
    --> ⊢ ∑ m ∈ range (nk + 1), wk f m * ((t * (kmid / (kmid + t))) ^ m * (kmid / (kmid + t)) ^ (nk - m)) = ∑ i ∈ range (nk + 1), … * (wk f i * (t ^ i * rexp (-(decay * t))))
    generalize kmid / (kmid + t) = z
    --> z : ℝ
    --> ⊢ ∑ m ∈ range (nk + 1), wk f m * ((t * z) ^ m * z ^ (nk - m)) = ∑ i ∈ range (nk + 1), z ^ nk / rexp (-(decay * t)) * …
    exact sum_congr rfl fun m k => by rw [← pow_mul_pow_sub z (mem_range_succ_iff.1 k), mul_pow]; /-> m : ℕ;  k : m ∈ range (nk + 1)  ⊢ wk f m * (t ^ m * z ^ m * z ^ (nk - m)) = z ^ m * z ^ (nk - m) / rexp (-(decay * t)) * (wk f m * (t ^ m * rexp (-(decay * t)))) -/ field_simp⟩
  have T : ∀ f, TP nk fun x => kval f x := fun f => .sum fun m _ => by tpm [TP.cos]
  have k := fun k (hk : k < 2) (x y : ℝ) => conecheck h (k := 2 * j + k) (by omega) (x := arccos ((kmid - t) / (kmid + t))) (y := 0) (fun _ _ _ _ => ⟨fun _ => by unfold coneF; tpm [T _], fun _ => .const' _⟩)
    (by simp [a, b, arccos_nonneg, arccos_le_pi]) (by simp [c, d]) (fun p => if p = 0 then x / omeg else y) (bil_zero ..)
  --> k : ∀ k < 2, ∀ (x y : ℝ), 0 ≤ bil 2 (fun p q => coneF (2 * j + k) p q (arccos ((kmid - t) / (kmid + t))) 0) (fun p => if p = 0 then x / omeg else y) fun p => if p = 0 then x / omeg else y
  refine ⟨wgt (5 * j + 1) t, _, _, rfl, fun x y => nonneg_of_mul_nonneg_right ((k 0 two_pos x y).trans_eq ?_) C0, fun x y => nonneg_of_mul_nonneg_right ((k 1 one_lt_two x y).trans_eq ?_) C0⟩ <;>
    simp [bil, sum_range_succ, coneF, e, show (2 * j + 1) / 2 = j by omega] <;> field_simp <;> ring

def leftover (j : ℕ) (y : ℂ) : ℝ := vg j 0 / 2 * Xp (wgt (5 * j)) ‖y‖⁻¹ y - ft (wgt (5 * j + 4)) y + Xs (wgt (5 * j)) nv (vg j) (decay ^ 2) y
def before : ℕ → ℂ → ℝ
  | 0 => crt.R
  | j + 1 => fun y => mass (j + 1) * Vh nv (vg j) (decay ^ 2) y
theorem pair_ok (h : Facts) {y : ℂ} (y0 : y ≠ 0) : ∀ j < jend + 1, before j y ≤ mass (j + 1) * leftover j y := by
  obtain ⟨r0, -, -, -, nt, -, b0, -, -, g0⟩ := F_signs h; obtain ⟨n, c, d, e1, e2⟩ := F_pair h
  --> r0 : 0 < rmax;  nt : dr + 1 ≤ ntau;  b0 : 0 < decay;  g0 : 0 < cpl
  --> n : 2 * nk + ntau + nv + 20 ≤ pairnx;  c : pairys 0 = 0;  d : pairys paircy = 0
  --> e1 : arctan (2 * rmax / decay) ≤ π * pairxs 2 paircx
  --> e2 : ∀ j < jend + 2, pairxs (2 * j + 1) 0 = 0 ∧ pairxs (2 * j + 1) paircx = pairxs (2 * j) 0 ∧ (j = 1 ∨ pairxs (2 * j) paircx = 1 / 2)
  obtain ⟨x, hx⟩ : ∃ x, x = arctan (‖y‖ / decay) := ⟨_, rfl⟩
  have u0 : 0 < cos x := hx ▸ cos_arctan_pos _
  have s : sin x = ‖y‖ / decay * cos x := by rw [hx, sin_arctan, cos_arctan]; /-> ⊢ ‖y‖ / decay / √(1 + (‖y‖ / decay) ^ 2) = ‖y‖ / decay * (1 / √(1 + (‖y‖ / decay) ^ 2)) -/ ring
  have hu : cos x ^ 2 * (decay ^ 2 + ‖y‖ ^ 2) = decay ^ 2 := by have := sin_sq_add_cos_sq x; rw [s] at this; field_simp at this; /-> this : cos x ^ 2 * (‖y‖ ^ 2 + decay ^ 2) = decay ^ 2 -/ linarith
  have Z : ∀ f n, ∀ j ≤ 2, TP (2 * nk + 4) fun x => zsum f n j (cos x) := fun f n j _ => by simp only [zsum_eq]; /-> f n j : ℕ;  x✝ : j ≤ 2  ⊢ TP (2 * nk + 4) fun x => ∑ m ∈ range (nk + 1), wk f m * fmom (m + n) * Zl (cos x) (m + j) -/ exact .sum fun m _ => by tpm [tp_Zl _]
  have T : ∀ j c, TP (2 * nk + nv + 18) fun x => rest j c (cos x) (sin x) := fun j c => by
    --> j c : ℕ  ⊢ TP (2 * nk + nv + 18) fun x => rest j c (cos x) (sin x)
    have z0 := fun f n => Z f n 0 (by omega); have z1 := fun f n => Z f n 1 (by omega); have z2 := fun f n => Z f n 2 le_rfl
    --> z0 : ∀ (f n : ℕ), TP (2 * nk + 4) fun x => zsum f n 0 (cos x)
    --> z1 : ∀ (f n : ℕ), TP (2 * nk + 4) fun x => zsum f n 1 (cos x)
    --> z2 : ∀ (f n : ℕ), TP (2 * nk + 4) fun x => zsum f n 2 (cos x)
    simp only [rest]
    exact .plus (by tpm [z0 _ _, z1 _ _, z2 _ _]) ((TP.mul (n := 7) (by tpm [TP.cos]) (TP.sub (n := 2 * nk + nv + 11) (.sum fun n _ => by tpm [z0 _ _, z1 _ _, z2 _ _]) ((z0 _ _).cmul _))).mono (by omega))
  have S : ∀ p, TP (ntau - 1) fun x => Bh p (cos x) (sin x) := fun p => .sum fun i _ => by tpm [TP.cos]
  have K : ∀ j < jend + 2, ∀ k < 2, π * pairxs (2 * j + k) 0 ≤ x → x ≤ π * pairxs (2 * j + k) paircx → 0 ≤ pairG j k (cos x) (sin x) := fun j hj k hk a b => by
    --> j : ℕ;  hj : j < jend + 2;  k : ℕ;  hk : k < 2;  a : π * pairxs (2 * j + k) 0 ≤ x
    --> b : x ≤ π * pairxs (2 * j + k) paircx  ⊢ 0 ≤ pairG j k (cos x) (sin x)
    have V : ∀ j, TP nv fun x => ∑ n ∈ range nv, vg j (n + 1) / 2 * (cos x / decay) ^ n := fun j => .sum fun n _ => by tpm [TP.cos]
    have e : (2 * j + k) / 2 = j ∧ (2 * j + k) % 2 = k := by omega
    simpa only [pairF, e] using (paircheck h (k := 2 * j + k) (y := 0) (by omega) (fun _ _ _ _ => ⟨fun _ => by unfold pairF pairG short; tpm [T _ _, S _, V _], fun _ => .const' _⟩) ⟨a, b⟩ (by simp [c, d]) 1 (bil_zero ..)).trans_eq (bil_unit _)
  have K2 : ∀ j < jend + 2, (j = 1 → ‖y‖ / 2 ≤ rmax) → ∃ k, 0 ≤ pairG j k (cos x) (sin x) := fun j hj near => by
    --> j : ℕ;  hj : j < jend + 2;  near : j = 1 → ‖y‖ / 2 ≤ rmax  ⊢ ∃ k, 0 ≤ pairG j k (cos x) (sin x)
    obtain ⟨u, v, w⟩ := e2 j hj
    --> u : pairxs (2 * j + 1) 0 = 0;  v : pairxs (2 * j + 1) paircx = pairxs (2 * j) 0
    --> w : j = 1 ∨ pairxs (2 * j) paircx = 1 / 2
    refine (le_total (π * pairxs (2 * j) 0) x).elim (fun a => ⟨0, K j hj 0 two_pos a ?_⟩) fun a => ⟨1, K j hj 1 one_lt_two (by rw [u, mul_zero, hx, arctan_nonneg]; positivity) (by rwa [v])⟩
    --> a : π * pairxs (2 * j) 0 ≤ x  ⊢ x ≤ π * pairxs (2 * j + 0) paircx
    rcases w with rfl | w
    --> hj : 1 < jend + 2;  near : 1 = 1 → ‖y‖ / 2 ≤ rmax;  u : pairxs (2 * 1 + 1) 0 = 0
    --> v : pairxs (2 * 1 + 1) paircx = pairxs (2 * 1) 0;  a : π * pairxs (2 * 1) 0 ≤ x
    --> ⊢ x ≤ π * pairxs (2 * 1 + 0) paircx
    · exact le_trans (by rw [hx]; gcongr; linarith [near rfl]) e1
    --> w : pairxs (2 * j) paircx = 1 / 2
    · rw [add_zero, w, hx]; /-> ⊢ arctan (‖y‖ / decay) ≤ π * (1 / 2) -/ linarith [arctan_lt_pi_div_two (‖y‖ / decay)]
  have σ : sg (decay ^ 2) y = cos x / decay := by
    rw [sg, ← inv_div, inv_inj, sqrt_eq_iff_eq_sq (by positivity) (by positivity)]; field_simp; /-> ⊢ (‖y‖ ^ 2 + decay ^ 2) * cos x ^ 2 = decay ^ 2 -/ linarith
  have R : ∀ j < jend + 1, ∀ k, rest j k (cos x) (sin x) ≤ (if k = 0 then sin x ^ 4 else 1) * ‖y‖ ^ 3 * leftover j y := fun j hj k => by
    --> j : ℕ;  hj : j < jend + 1;  k : ℕ
    --> ⊢ rest j k (cos x) (sin x) ≤ (if k = 0 then sin x ^ 4 else 1) * ‖y‖ ^ 3 * leftover j y
    obtain ⟨-, a, b⟩ := wgt_ft b0 (5 * j) u0 hu
    --> a : I0 (wgt (5 * j)) y = moment (5 * j) 2 - cos x ^ 3 * zsum (5 * j) 2 2 (cos x)
    --> b : J2 (wgt (5 * j)) y = ‖y‖ ^ 2 / 2 * moment (5 * j) 2 + decay ^ 2 * cos x ^ 3 * (zsum (5 * j) 2 2 (cos x) - 2 * zsum (5 * j) 2 1 (cos x) + zsum (5 * j) 2 0 (cos x))
    rw [leftover, sub_add_eq_add_sub, add_sub_assoc, mul_add, (wgt_ft b0 _ u0 hu).1]
    --> ⊢ rest j k (cos x) (sin x) ≤ … * (vg j 0 / 2 * Xp (wgt (5 * j)) ‖y‖⁻¹ y) + (if k = 0 then sin x ^ 4 else 1) * ‖y‖ ^ 3 * (Xs (wgt (5 * j)) nv (vg j) (decay ^ 2) y - cos x ^ 3 * zsum (5 * j + 4) 0 0 (cos x))
    refine add_le_add ?_ (le_of_eq ?_)
    --> ⊢ (vg j 0 / 2 * if k = 0 then sin x ^ 4 - 15 * (((cos x * sin x) ^ 2 / 2 * moment (5 * j) 2 + cos x ^ 7 * (zsum (5 * j) 2 2 (cos x) - 2 * zsum (5 * j) 2 1 (cos x) + zsum (5 * j) 2 0 (cos x))) / decay ^ 2) + 3 * sin x ^ 2 * (cos x ^ 2 * (moment (5 * j) 2 - cos x ^ 3 * zsum (5 * j) 2 2 (cos x)) / decay ^ 2) else 1 - 15 / 4 * moment (5 * j) 4) ≤ …
    · rw [mul_left_comm, s]; refine mul_le_mul_of_nonneg_left ?_ (half_pos (F_steps h j hj).2.1).le; split_ifs
      --> h✝ : k = 0
      --> ⊢ (‖y‖ / decay * cos x) ^ 4 - 15 * (((cos x * (‖y‖ / decay * cos x)) ^ 2 / 2 * moment (5 * j) 2 + …) / decay ^ 2) + 3 * (‖y‖ / decay * cos x) ^ 2 * … ≤ (‖y‖ / decay * cos x) ^ 4 * ‖y‖ ^ 3 * Xp (wgt (5 * j)) ‖y‖⁻¹ y
      · rw [Xp, a, b]; apply le_of_eq; /-> ⊢ … = (‖y‖ / decay * cos x) ^ 4 * ‖y‖ ^ 3 * (‖y‖⁻¹ ^ 3 - 15 * ‖y‖⁻¹ ^ 7 * (‖y‖ ^ 2 / 2 * moment (5 * j) 2 + decay ^ 2 * cos x ^ 3 * (zsum (5 * j) 2 2 (cos x) - 2 * zsum (5 * j) 2 1 (cos x) + zsum (5 * j) 2 0 (cos x))) + 3 * ‖y‖⁻¹ ^ 5 * (moment (5 * j) 2 - cos x ^ 3 * zsum (5 * j) 2 2 (cos x))) -/ field_simp
      --> h✝ : ¬k = 0  ⊢ 1 - 15 / 4 * moment (5 * j) 4 ≤ 1 * ‖y‖ ^ 3 * Xp (wgt (5 * j)) ‖y‖⁻¹ y
      grw [← Xp_ge (wgt_wt b0 _) (fun k => let ⟨_, _, _, _, h, _⟩ := cone_ok h hj (norm_nonneg k); by simpa using h 1 0) (σ := ‖y‖⁻¹) (y := y) (by positivity) (le_of_eq (by field_simp))]
      --> ⊢ 1 - 15 / 4 * moment (5 * j) 4 ≤ 1 * ‖y‖ ^ 3 * (‖y‖⁻¹ ^ 3 * (1 - 15 / 4 * mom (wgt (5 * j)) 4))
      rw [wgt_mom b0]; apply le_of_eq; /-> ⊢ 1 - 15 / 4 * moment (5 * j) 4 = 1 * ‖y‖ ^ 3 * (‖y‖⁻¹ ^ 3 * (1 - 15 / 4 * moment (5 * j) 4)) -/ field_simp
    generalize (if k = 0 then sin x ^ 4 else 1) = w
    --> w : ℝ
    --> ⊢ w * sin x ^ 3 * (∑ n ∈ range nv, vg j (n + 1) / 2 * (cos x / decay) ^ n * (1 - ↑((n + 3) * (n + 5)) * (((cos x * sin x) ^ 2 / 2 * moment (5 * j) 2 + cos x ^ 7 * (zsum (5 * j) 2 2 (cos x) - 2 * zsum (5 * j) 2 1 (cos x) + zsum (5 * j) 2 0 (cos x))) / decay ^ 2) + ↑(n + 3) * (cos x ^ 2 * (moment (5 * j) 2 - cos x ^ 3 * zsum (5 * j) 2 2 (cos x)) / decay ^ 2)) - decay ^ 3 * zsum (5 * j + 4) 0 0 (cos x)) = w * ‖y‖ ^ 3 * …
    rw [mul_sub (w * _), mul_sub (w * _), Xs, mul_sum, mul_sum, s]; congr 1; swap; /-> ⊢ w * (‖y‖ / decay * cos x) ^ 3 * (decay ^ 3 * zsum (5 * j + 4) 0 0 (cos x)) = w * ‖y‖ ^ 3 * (cos x ^ 3 * zsum (5 * j + 4) 0 0 (cos x)) -/ field_simp
    --> ⊢ ∑ i ∈ range nv, w * (‖y‖ / decay * cos x) ^ 3 * (vg j (i + 1) / 2 * (cos x / decay) ^ i * (1 - ↑((i + 3) * (i + 5)) * (((cos x * (‖y‖ / decay * cos x)) ^ 2 / 2 * moment (5 * j) 2 + …) / decay ^ 2) + ↑(i + 3) * …)) = ∑ i ∈ range nv, w * ‖y‖ ^ 3 * (vg j (i + 1) / 2 * Xq (wgt (5 * j)) i (sg (decay ^ 2) y) y)
    exact sum_congr rfl fun n _ => by simp only [Xq, σ, a, b, pow_add _ n]; generalize (cos x / decay) ^ n = z; push_cast; /-> n : ℕ;  x✝ : n ∈ range nv;  z : ℝ  ⊢ (long) -/ field_simp
  have P : ∀ k, 0 < (if k = 0 then sin x ^ 4 else 1) * ‖y‖ ^ 3 := fun k => by rw [s]; /-> k : ℕ  ⊢ 0 < (if k = 0 then (‖y‖ / decay * cos x) ^ 4 else 1) * ‖y‖ ^ 3 -/ positivity
  intro j hj
  --> j : ℕ;  hj : j < jend + 1
  have m0 := (F_steps h j hj).2.2.2.2.2
  --> m0 : 0 < mass (j + 1)
  obtain _ | j := j; swap
  --> hj : j + 1 < jend + 1;  m0 : 0 < mass (j + 1 + 1)
  --> ⊢ before (j + 1) y ≤ mass (j + 1 + 1) * leftover (j + 1) y
  · obtain ⟨k, b⟩ := K2 (j + 2) (by omega) (by omega)
    --> k : ℕ;  b : 0 ≤ pairG (j + 2) k (cos x) (sin x)
    rw [pairG, if_neg (by omega), if_neg (by omega), sub_nonneg, Nat.add_sub_cancel, show j + 2 - 1 = j + 1 from rfl] at b
    --> b : (if k = 0 then sin x ^ 4 else 1) * mass (j + 1) * (vg j 0 / 2 + sin x ^ 3 * ∑ n ∈ range nv, vg j (n + 1) / 2 * (cos x / decay) ^ n) ≤ mass (j + 2) * rest (j + 1) k (cos x) (sin x)
    refine le_of_mul_le_mul_left (le_trans (le_of_eq ?_) ((b.trans (mul_le_mul_of_nonneg_left (R _ hj k) m0.le)).trans_eq (by ring))) (P k)
    --> ⊢ (if k = 0 then sin x ^ 4 else 1) * ‖y‖ ^ 3 * before (j + 1) y = (if k = 0 then sin x ^ 4 else 1) * mass (j + 1) * (vg j 0 / 2 + sin x ^ 3 * ∑ n ∈ range nv, vg j (n + 1) / 2 * (cos x / decay) ^ n)
    generalize (if k = 0 then sin x ^ 4 else 1) = w
    --> w : ℝ  ⊢ w * ‖y‖ ^ 3 * before (j + 1) y = w * mass (j + 1) * …
    simp only [before, Vh, σ, pow_add, ← mul_assoc, ← sum_mul, s]; generalize (∑ n ∈ range nv, _ : ℝ) = z; /-> z : ℝ  ⊢ w * ‖y‖ ^ 3 * mass (j + 1) * (vg j 0 / 2 * ‖y‖⁻¹ ^ 3 + z * (cos x / decay) ^ 3) = w * mass (j + 1) * (vg j 0 / 2 + (‖y‖ / decay * cos x) ^ 3 * z) -/ field_simp
  --> hj : 0 < jend + 1;  m0 : 0 < mass (0 + 1)  ⊢ before 0 y ≤ mass (0 + 1) * leftover 0 y
  obtain ⟨k, b⟩ := K2 0 (by omega) (by omega)
  --> k : ℕ;  b : 0 ≤ pairG 0 k (cos x) (sin x)
  have z := mul_nonneg m0.le (nonneg_of_mul_nonneg_right (b.trans (R 0 hj k)) (P k))
  --> z : 0 ≤ mass (0 + 1) * leftover 0 y
  simp only [before, Cert.R, crt_rm, crt_Rr]; split_ifs with near; swap; /-> near : ¬‖y‖ / 2 ≤ rmax  ⊢ 0 ≤ mass (0 + 1) * leftover 0 y -/ exact z
  --> near : ‖y‖ / 2 ≤ rmax
  --> ⊢ max 0 (Bf nd (‖y‖ / 2) + 2 * rmax * (dot2 crt.d (fun x => crt.B' x (‖y‖ / 2)) crt.Z / (‖y‖ / 2)) + crt.exc (‖y‖ / 2)) ≤ mass (0 + 1) * leftover 0 y
  obtain ⟨k, b⟩ := K2 1 (by omega) fun _ => near
  --> b✝ : 0 ≤ pairG 0 k✝ (cos x) (sin x);  b : 0 ≤ pairG 1 k (cos x) (sin x)
  have B : ∀ p, Bh p (cos x) (sin x) = cos x ^ (ntau - 1) * Bf p (‖y‖ / 2) := fun p => by
    --> p : ℕ  ⊢ Bh p (cos x) (sin x) = cos x ^ (ntau - 1) * Bf p (‖y‖ / 2)
    rw [Bh, Bf, mul_sum]; refine sum_congr rfl fun i k => ?_
    --> b✝ : 0 ≤ pairG 0 k✝¹ (cos x) (sin x);  b : 0 ≤ pairG 1 k✝ (cos x) (sin x);  i : ℕ
    --> k : i ∈ range (dr + 1)
    --> ⊢ rc p i * ((decay * sin x / rmax - cos x) ^ i * cos x ^ (ntau - 1 - i)) = cos x ^ (ntau - 1) * (rc p i * (2 * (‖y‖ / 2) / rmax - 1) ^ i)
    rw [← pow_mul_pow_sub (cos x) (show i ≤ ntau - 1 by rw [mem_range] at k; omega), show decay * sin x / rmax - cos x = (2 * (‖y‖ / 2) / rmax - 1) * cos x by rw [s]; field_simp, mul_pow]; /-> ⊢ rc p i * ((2 * (‖y‖ / 2) / rmax - 1) ^ i * cos x ^ i * cos x ^ (ntau - 1 - i)) = cos x ^ i * cos x ^ (ntau - 1 - i) * … -/ ring
  rw [pairG, if_neg (by omega), if_pos rfl, sub_nonneg, short, show cos x - decay * sin x / 2 / rmax = (1 - ‖y‖ / 2 / rmax) * cos x by rw [s]; field_simp, mul_pow _ _ ntau] at b
  --> b : (if k = 0 then sin x ^ 4 else 1) * (2 * (decay * sin x) ^ 2 * (decay * sin x / 2 * Bh nd (cos x) (sin x) + 2 * rmax * cos x * ∑ l ∈ range nd, Bh (nd + 1 + l) (cos x) (sin x) * zmax l ^ 2 + cflux * ((1 - ‖y‖ / 2 / rmax) ^ ntau * cos x ^ ntau))) ≤ mass 1 * cos x ^ (ntau + 2) * rest 0 k (cos x) (sin x)
  refine max_le z (le_of_mul_le_mul_left (le_trans (le_of_eq ?_) ((b.trans (mul_le_mul_of_nonneg_left (R _ hj k) (by positivity))).trans_eq (by ring))) (mul_pos (P k) (pow_pos u0 (ntau + 2))))
  --> ⊢ (if k = 0 then sin x ^ 4 else 1) * ‖y‖ ^ 3 * cos x ^ (ntau + 2) * … = (if k = 0 then sin x ^ 4 else 1) * (2 * (decay * sin x) ^ 2 * (decay * sin x / 2 * Bh nd (cos x) (sin x) + 2 * rmax * cos x * ∑ l ∈ range nd, Bh (nd + 1 + l) (cos x) (sin x) * zmax l ^ 2 + cflux * ((1 - ‖y‖ / 2 / rmax) ^ ntau * cos x ^ ntau)))
  simp only [B, mul_assoc (cos x ^ (ntau - 1)), ← mul_sum, Cert.exc, dot2, crt_rm, crt_nt, crt_d, crt_B', crt_Z, show crt.Cf = cflux from rfl]
  --> ⊢ … * (Bf nd (‖y‖ / 2) + 2 * rmax * ((∑ x ∈ range nd, Bf (nd + 1 + x) (‖y‖ / 2) * zmax x ^ 2) / (‖y‖ / 2)) + cflux * (1 - ‖y‖ / 2 / rmax) ^ ntau / (‖y‖ / 2)) = (if k = 0 then sin x ^ 4 else 1) * (2 * (decay * sin x) ^ 2 * (decay * sin x / 2 * (cos x ^ (ntau - 1) * Bf nd (‖y‖ / 2)) + 2 * rmax * cos x * (cos x ^ (ntau - 1) * ∑ i ∈ range nd, Bf (nd + 1 + i) (‖y‖ / 2) * zmax i ^ 2) + …))
  rw [pow_add, ← pow_sub_one_mul (show ntau ≠ 0 by omega) (cos x)]
  --> ⊢ … * (cos x ^ (ntau - 1) * cos x * cos x ^ 2) * … = (if k = 0 then sin x ^ 4 else 1) * (2 * (decay * sin x) ^ 2 * (… + cflux * ((1 - ‖y‖ / 2 / rmax) ^ ntau * (cos x ^ (ntau - 1) * cos x))))
  generalize (if k = 0 then sin x ^ 4 else 1) = w; generalize (1 - ‖y‖ / 2 / rmax) ^ ntau = q; rw [s]; /-> w q : ℝ  ⊢ w * ‖y‖ ^ 3 * … * (… + cflux * q / (‖y‖ / 2)) = w * (2 * (decay * (‖y‖ / decay * cos x)) ^ 2 * (decay * (‖y‖ / decay * cos x) / 2 * … + … + cflux * (q * (cos x ^ (ntau - 1) * cos x)))) -/ field_simp

theorem final (h : Facts) {b : ℝ} (g : strength = cpl) (e : b = goal) : Claim b := by
  obtain ⟨-, -, -, P0, -, -, b0, -⟩ := F_signs h; obtain ⟨m0, m1, hb⟩ := F_bound h
  --> P0 : 0 ≤ press;  b0 : 0 < decay;  m0 : mass 0 = kin;  m1 : mass (jend + 1) = 1
  --> hb : goal < enth - press + ∑ j ∈ range (jend + 1), mass (j + 1) * gain j
  have w := wgt_wt b0
  --> w : ∀ (f : ℕ), Wt (wgt f)
  have step : ∀ j < jend + 1, ∀ e, Low (mass j) (before j) e → LowQ (Vh nv (vg j) (decay ^ 2)) (1 / mass (j + 1) * e + gain j) := fun j hj e L => by
    --> j : ℕ;  hj : j < jend + 1;  e : ℝ;  L : Low (mass j) (before j) e
    --> ⊢ LowQ (Vh nv (vg j) (decay ^ 2)) (1 / mass (j + 1) * e + gain j)
    obtain ⟨a0, g0, H0, b4, α1, a1⟩ := F_steps h j hj
    --> a0 : 0 < mass j;  g0 : 0 < vg j 0;  H0 : 0 < wk (5 * j + 4) 0;  b4 : moment (5 * j) 4 ≤ 1 / 5
    --> α1 : 1 / mass (j + 1) * mass j < 1 - 3 / 2 * moment (5 * j) 4;  a1 : 0 < mass (j + 1)
    have z : wgt (5 * j + 4) 0 = wk (5 * j + 4) 0 := by simp [wgt, sum_range_succ']
    have q : mom (fun t => wgt (5 * j + 2) t - 2 * wgt (5 * j + 3) t) 2 = mom (wgt (5 * j + 2)) 2 - 2 * mom (wgt (5 * j + 3)) 2 := by
      simp only [mom, sub_mul, mul_assoc]; /-> ⊢ ∫ (k : ℂ), wgt (5 * j + 2) ‖k‖ * ‖k‖ ^ 2 - 2 * (wgt (5 * j + 3) ‖k‖ * ‖k‖ ^ 2) = (∫ (k : ℂ), wgt (5 * j + 2) ‖k‖ * ‖k‖ ^ 2) - 2 * ∫ (k : ℂ), wgt (5 * j + 3) ‖k‖ * ‖k‖ ^ 2 -/ rw [integral_sub (w _ 2) ((w _ 2).const_mul 2), integral_const_mul]
    simp only [gain, ← wgt_mom b0, ← z, ← q] at H0 b4 α1 ⊢
    --> H0 : 0 < wgt (5 * j + 4) 0;  b4 : mom (wgt (5 * j)) 4 ≤ 1 / 5
    --> α1 : 1 / mass (j + 1) * mass j < 1 - 3 / 2 * mom (wgt (5 * j)) 4
    --> ⊢ LowQ (Vh nv (vg j) (decay ^ 2)) (1 / mass (j + 1) * e + ((2 * π) ^ 2 * wgt (5 * j + 4) 0 - mom (wgt (5 * j + 4)) 0 - mom (wgt (5 * j)) 6 / 8 - mom (fun t => wgt (5 * j + 2) t - 2 * wgt (5 * j + 3) t) 2 / 2))
    exact (L.scale (one_div_pos.2 a1)).step (q := fun t => wgt (5 * j + 2) t - 2 * wgt (5 * j + 3) t) (by positivity) (w _) (fun n => by simpa only [sub_mul, mul_assoc] using (w _ n).sub' ((w _ n).const_mul 2)) (w _)
      (by unfold wgt; fun_prop) H0 (fun k => cone_ok h hj (norm_nonneg k)) b4 g0 (by positivity) α1 fun y y0 => by rw [one_div, inv_mul_le_iff₀ a1]; /-> y : ℂ;  y0 : y ≠ 0  ⊢ before j y ≤ mass (j + 1) * (vg j 0 / 2 * Xp (wgt (5 * j)) ‖y‖⁻¹ y - ft (wgt (5 * j + 4)) y + Xs (wgt (5 * j)) nv (vg j) (decay ^ 2) y) -/ exact pair_ok h y0 j hj
  have all : ∀ j < jend + 1, Low (mass j) (before j) (enth - press + ∑ j ∈ range j, mass (j + 1) * gain j) := fun j hj => by
    --> j : ℕ;  hj : j < jend + 1
    --> ⊢ Low (mass j) (before j) (enth - press + ∑ j ∈ range j, mass (j + 1) * gain j)
    induction j with
    --> hj : 0 < jend + 1  ⊢ Low (mass 0) (before 0) (enth - press + ∑ j ∈ range 0, mass (j + 1) * gain j)
    | zero => rw [m0, sum_range_zero, add_zero]; /-> ⊢ Low kin (before 0) (enth - press) -/ exact (ok h).static.low P0
    | succ j ih =>
      --> ih : j < jend + 1 → Low (mass j) (before j) (enth - press + ∑ j ∈ range j, mass (j + 1) * gain j)
      --> hj : j + 1 < jend + 1
      --> ⊢ Low (mass (j + 1)) (before (j + 1)) (enth - press + ∑ j ∈ range (j + 1), mass (j + 1) * gain j)
      have a := (F_steps h _ hj).1
      --> a : 0 < mass (j + 1)
      have := (step j (by omega) _ (ih (by omega))).low.scale a
      --> this : Low (mass (j + 1) * 1) (fun y => mass (j + 1) * Vh nv (vg j) (decay ^ 2) y) (mass (j + 1) * (1 / mass (j + 1) * (enth - press + ∑ j ∈ range j, mass (j + 1) * gain j) + gain j))
      rwa [mul_one, mul_add, one_div, mul_inv_cancel_left₀ a.ne', add_assoc, ← sum_range_succ fun j => mass (j + 1) * gain j] at this
  have := step jend (by omega) _ (all _ (by omega))
  --> this : LowQ (Vh nv (vg jend) (decay ^ 2)) (1 / mass (jend + 1) * (enth - press + ∑ j ∈ range jend, mass (j + 1) * gain j) + gain jend)
  rw [show Vh nv (vg jend) (decay ^ 2) = fun y => pair ‖y‖ / 2 by ext y; simp [Vh, vg, pair, g]; ring] at this
  --> this : LowQ (fun y => pair ‖y‖ / 2) …
  exact this.claim (by rw [sum_range_succ] at hb; rw [m1] at hb ⊢; /-> hb : goal < enth - press + (∑ x ∈ range jend, mass (x + 1) * gain x + 1 * gain jend)  ⊢ b < 1 / 1 * (enth - press + ∑ j ∈ range jend, mass (j + 1) * gain j) + gain jend -/ linarith)
end Dip
end

theorem main : Facts → Claim (45.6897) := fun h =>
  Dip.final h (by norm_num [strength, Numerics.cpl]) (by norm_num [Numerics.goal])
```
